# CH₂Be⁻ with a positron: bounds proved in Lean

## Problem

I want rigorous lower and upper bounds on the lowest energy, in hartree, of one positron together with the cluster CH₂Be⁻. The lowest energy is the infimum of the spectrum, whether or not the particles stay together. The nuclei are fixed. The Hamiltonian is the nonrelativistic Coulomb one for point charges, with no other interaction. Energies include the repulsion of the fixed nuclei. The Lean file below gives their positions in bohr, and the masses in electron masses. Any total spin is allowed: the file shares identical particles evenly among their spin projections, which loses no energy level.

## Result

The exact value is between -57.9804 and -53.6798. The bounds differ by 7.4% of the size of the lower one.

## The claim in Lean 4

```lean
import Mathlib

open MeasureTheory

abbrev Space := EuclideanSpace ℝ (Fin 3)

/-- `N` quantum particles: their masses, their potential energy, and a condition on their wave function. -/
structure Particles (N : ℕ) where
  mass : Fin N → ℝ
  potential : (Fin N → Space) → ℝ
  Allowed : ((Fin N → Space) → ℝ) → Prop

def Particles.IsState {N : ℕ} (S : Particles N) (ψ : (Fin N → Space) → ℝ) : Prop :=
  ContDiff ℝ (⊤ : ℕ∞) ψ ∧ HasCompactSupport ψ ∧ S.Allowed ψ ∧ ∫ x, ψ x ^ 2 = 1

noncomputable def kinetic {N : ℕ} (mass : Fin N → ℝ) (ψ : (Fin N → Space) → ℝ)
    (x : Fin N → Space) : ℝ :=
  ∑ i, ∑ k, fderiv ℝ ψ x (Pi.single i (EuclideanSpace.single k 1)) ^ 2 / (2 * mass i)

noncomputable def Particles.energy {N : ℕ} (S : Particles N) (ψ : (Fin N → Space) → ℝ) : ℝ :=
  ∫ x, (kinetic S.mass ψ x + S.potential x * ψ x ^ 2)

noncomputable def Particles.groundEnergy {N : ℕ} (S : Particles N) : ℝ :=
  sInf (S.energy '' {ψ | S.IsState ψ})

/-- The Pauli principle for electrons, of which the first `up` have spin up and the rest spin down. -/
def Pauli {N : ℕ} (up : ℕ) (ψ : (Fin N → Space) → ℝ) : Prop :=
  ∀ i j : Fin N, i ≠ j → (i.val < up ↔ j.val < up) → ∀ x, ψ (x ∘ Equiv.swap i j) = -ψ x

/-- The Coulomb energy of electrons at `x`, among nuclei given as (charge, position). -/
noncomputable def coulomb {N : ℕ} (nuclei : List (ℝ × Space)) (x : Fin N → Space) : ℝ :=
  ∑ i, ((∑ j ∈ Finset.Iio i, 1 / ‖x i - x j‖) - (nuclei.map fun n => n.1 / ‖x i - n.2‖).sum)

/-- The Coulomb repulsion of the nuclei, with each pair counted once. -/
noncomputable def nuclearRepulsion : List (ℝ × Space) → ℝ
  | [] => 0
  | n :: rest => (rest.map fun m => n.1 * m.1 / ‖n.2 - m.2‖).sum + nuclearRepulsion rest

/-- `N` electrons, `up` of them with spin up, among fixed nuclei. -/
noncomputable def molecule (N up : ℕ) (nuclei : List (ℝ × Space)) : Particles N where
  mass _ := 1
  potential x := coulomb nuclei x + nuclearRepulsion nuclei
  Allowed := Pauli up

/-- The same particles, with a further condition on their wave function. -/
def Particles.restrict {N : ℕ} (S : Particles N) (P : ((Fin N → Space) → ℝ) → Prop) : Particles N :=
  { S with Allowed := fun ψ => S.Allowed ψ ∧ P ψ }

/-- The same particles, with `V` added to their potential energy. -/
def Particles.perturb {N : ℕ} (S : Particles N) (V : (Fin N → Space) → ℝ) : Particles N :=
  { S with potential := fun x => S.potential x + V x }

/-- The energy levels, by the min-max principle. They are counted from 0, with multiplicity. -/
noncomputable def Particles.level {N : ℕ} (S : Particles N) (k : ℕ) : ℝ :=
  sInf {E | ∃ ψ : Fin (k + 1) → (Fin N → Space) → ℝ, ∀ c : Fin (k + 1) → ℝ, ∑ a, c a ^ 2 = 1 →
    S.IsState (∑ a, c a • ψ a) ∧ S.energy (∑ a, c a • ψ a) ≤ E}

noncomputable def mean {N : ℕ} (f ψ : (Fin N → Space) → ℝ) : ℝ :=
  ∫ x, f x * ψ x ^ 2

/-- The value of `A` in the ground state, or its least value if there are several: the lower limit of
`A ψ` as the energy of `ψ` tends to the lowest. -/
noncomputable def Particles.groundValue {N : ℕ} (S : Particles N) (A : ((Fin N → Space) → ℝ) → ℝ) : ℝ :=
  sSup {a | ∃ ε > 0, ∀ ψ, S.IsState ψ → S.energy ψ ≤ S.groundEnergy + ε → a ≤ A ψ}

/-- Moving point charges, among any fixed nuclei. Particles with the same label are identical and have
the same spin projection. They are bosons if that label is in `bosons`, and otherwise fermions. -/
noncomputable def moving (N : ℕ) (mass charge : Fin N → ℝ) (label : Fin N → ℕ) (bosons : List ℕ)
    (fixed : List (ℝ × Space)) : Particles N where
  mass := mass
  potential x := (∑ i, ((∑ j ∈ Finset.Iio i, charge i * charge j / ‖x i - x j‖) +
    (fixed.map fun n => charge i * n.1 / ‖x i - n.2‖).sum)) + nuclearRepulsion fixed
  Allowed ψ := ∀ i j, i ≠ j → label i = label j →
    ∀ x, ψ (x ∘ Equiv.swap i j) = if label i ∈ bosons then ψ x else -ψ x

noncomputable def nuclei : List (ℝ × Space) :=
  [(6, !₂[0, 0, 1.261]), (4, !₂[0, 0, -1.659]), (1, !₂[0, 0, 3.326]),
   (1, !₂[0, 0, -4.256])]

noncomputable def particles : Particles 14 :=
  moving 14
    (mass := ![1, 1, 1, 1, 1, 1, 1, 1, 1, 1, 1, 1, 1, 1])
    (charge := ![-1, -1, -1, -1, -1, -1, -1, -1, -1, -1, -1, -1, -1, 1])
    (label := ![0, 0, 0, 0, 0, 0, 0, 1, 1, 1, 1, 1, 1, 2])
    (bosons := []) (fixed := nuclei)

noncomputable def quantity : ℝ :=
  particles.groundEnergy

def Claim (bound : ℝ) : Prop :=
  bound ≤ quantity
```

## Numerical facts

These assertions were checked in ball arithmetic. The proof assumes them, as the proposition `Facts` about exact real numbers, with their definitions in the namespace `Numerics`. A body of `...` stands for an array in the certificate.

```python
bits = 128
def low(c: Real, t: Real, s: Real, m: Real, w: Real) -> Real:
    return max(c,0)*(exp(-t*m)*(1-t*(s-m))) + min(c,0)*exp(t*(w-s))
def linf(c: Real, t: Real, s: Real) -> Real:
    return c if t == 0 else min(c,0)*exp(-t*s)
@table(42502)
def rg(k: Nat) -> Real:
    return 0 if k == 0 else exp(real(k)/1000-16-0.00075*min(max(real(k)-14500,0),22000)+0.009*max(real(k)-41500,0))
def rterm(k: Nat, e: Nat, c: Real, t: Real) -> Real:
    return linf(c,t,rg(k)**2) if k == 42500 else low(c,t,rg(k+e)**2,rg(k)*rg(k+1),0)
def rsg(p: Real, q: Real, s: Real, a: Real, b: Real) -> Real:
    return a*((2*q**2-s)/q**4) + max(b,0)*((3*q**2-s)/(2*q**3)) + min(b,0)*((p**2+p*q+q**2-s)/(p*q*(p+q)))
def rsing(k: Nat, e: Nat, a: Real, b: Real) -> Real:
    return min(b,0)/rg(k) if k == 42500 else a/rg(1)**2+b/rg(1) if k == 0 else rsg(rg(k),rg(k+1),rg(k+e)**2,a,b)
def rok(a: Real, b: Real) -> Nat:
    return 1 if 0 <= a and 0 <= 2*a+b*rg(1) else 0
def cterm(x: Real, z: Real, h: Real, e: Nat, c: Real, t: Real, w: Real) -> Real:
    return low(c,t,(x+h*real(e%2))**2+(z+h*real(e//2)-w)**2,(x+h/2)**2+(z+h/2-w)**2+h**2/2,h**2/2)
def gn(a: Nat) -> Nat: ...
def gc(a: Nat, i: Nat) -> Real: ...
def gtd(a: Nat, i: Nat) -> Real: ...
def gt(a: Nat, i: Nat) -> Real:
    return abs(gtd(a,i))
def rsum(k: Nat, e: Nat, c: Real, a: Nat) -> Real:
    return sum(rterm(k,e,c*gc(a,i),gt(a,i)) for i in range(gn(a)))
def ZN(a: Nat) -> Real:
    return 6 if a == 0 else 4 if a == 1 else 1
def RN(a: Nat) -> Real:
    return 1.261 if a == 0 else -1.659 if a == 1 else 3.326 if a == 2 else -4.256
def dim(i: Nat) -> Nat: ...
def par(i: Nat) -> Real: ...
def tn(i: Nat) -> Nat:
    return i*(i+1)//2
def tslow(p: Nat) -> Nat:
    return 0 if p == 0 else tslow(p-1)+1 if tn(tslow(p-1)+1) <= p else tslow(p-1)
def tfast(p: Nat, i: Nat, s: Nat, k: Nat) -> Nat:
    return i if k == 0 else tfast(p, i+s if tn(i+s) <= p else i, s//2, k-1)
def tchk(p: Nat, i: Nat) -> Nat:
    return i if tn(i) <= p and p < tn(i+1) else tslow(p)
def ta(p: Nat) -> Nat:
    return tchk(p,tfast(p,0,8192,14))
def tb(p: Nat) -> Nat:
    return p-tn(ta(p))
def tri(i: Nat, j: Nat) -> Nat:
    return tn(max(i,j))+min(i,j)
def ef(p: Real, u: Real, v: Real, i: Nat, n: Nat, a: Nat) -> Real:
    return 0 if a > n else 1 if n == 0 else (0 if a == 0 else ef(p,u,v,i,n-1,a-1)/(2*p)) + (u if n <= i else v)*ef(p,u,v,i,n-1,a) + real(a+1)*ef(p,u,v,i,n-1,a+1)
def eg(a: Real, A: Real, i: Nat, b: Real, B: Real, j: Nat, t: Real, C: Real, n: Nat) -> Real:
    p = a+b+t
    P = (a*A+b*B+t*C)/p
    return exp(-(a*b*(A-B)**2+t*(a*(A-C)**2+b*(B-C)**2))/p)*ef(p,P-A,P-B,i,i+j,n)
def i1(a: Real, A: Real, i: Nat, b: Real, B: Real, j: Nat, t: Real, C: Real) -> Real:
    return eg(a,A,i,b,B,j,t,C,0)*sqrt(pi/(a+b+t))
def k1(a: Real, A: Real, i: Nat, b: Real, B: Real, j: Nat) -> Real:
    return real(i)*(real(j)*i1(a,A,i-1,b,B,j-1,0,0)-2*b*i1(a,A,i-1,b,B,j+1,0,0))-2*a*(real(j)*i1(a,A,i+1,b,B,j-1,0,0)-2*b*i1(a,A,i+1,b,B,j+1,0,0))
def hs(n: Nat, j: Nat) -> Real:
    return 0 if 2*j < n else real(1 if j == 0 else 0) if n == 0 else 2*(hs(n-1,j-1)-real(n-1)*hs(n-2,j-1))
@table(13,13)
def hst(n: Nat, j: Nat) -> Real:
    return hs(n,j)
def sed(s: Nat) -> Real: ...
def sat(s: Nat) -> Nat: ...
def slv(v: Nat, s: Nat) -> Nat: ...
def czd(a: Nat) -> Real: ...
def csh(c: Nat) -> Nat: ...
def cn(c: Nat, k: Nat) -> Nat: ...
def CZ(a: Nat) -> Real:
    return RN(a) if a < 4 else 0 if a == 4 else czd(a)
@table(dim(0))
def se(s: Nat) -> Real:
    return exp(sed(s))
@table(dim(0))
def sz(s: Nat) -> Real:
    return CZ(sat(s))
def ax(z: Real, k: Nat) -> Real:
    return z if k == 2 else 0
@table(tn(dim(1)))
def pe(P: Nat) -> Real:
    return se(ta(P))+se(tb(P))
@table(tn(dim(1)))
def pz(P: Nat) -> Real:
    return (se(ta(P))*sz(ta(P))+se(tb(P))*sz(tb(P)))/(se(ta(P))+se(tb(P)))
@table(2,tn(dim(1)))
def pL(v: Nat, P: Nat) -> Nat:
    return slv(v,ta(P))+slv(v,tb(P))
@table(tn(dim(21)))
def ps(p: Nat) -> Nat:
    return tri(csh(ta(p)),csh(tb(p)))
@table(tn(dim(21)),3)
def pn(p: Nat, k: Nat) -> Nat:
    return cn(ta(p),k)+cn(tb(p),k)
@table(tn(dim(21)),3,7)
def pE(p: Nat, k: Nat, n: Nat) -> Real:
    return eg(se(csh(ta(p))),ax(sz(csh(ta(p))),k),cn(ta(p),k),se(csh(tb(p))),ax(sz(csh(tb(p))),k),cn(tb(p),k),0,0,n)
@table(tn(dim(21)),3,7)
def pF(p: Nat, k: Nat, n: Nat) -> Real:
    return (-1)**n*pE(p,k,n)
def rtg(m: Real, w: Real, d: Real, n: Nat) -> Real:
    u = m/w
    return u**n*exp(-u*d)/sqrt(w)**3
def rtf(v: Nat, m: Real, s: Real, d: Real, n: Nat) -> Real:
    return pi**3*sum(gc(v,i)*rtg(m*gt(v,i),m+s*gt(v,i),d,n) for i in range(gn(v)))
def rt0(v: Nat, P: Nat, Q: Nat, n: Nat) -> Real:
    return rtf(v,pe(P)*pe(Q),pe(P)+pe(Q),(pz(P)-pz(Q))**2,n)
def rt1(v: Nat, P: Nat, Q: Nat, n: Nat) -> Real:
    return rt0(v,P,Q,n) if n+200 <= pL(v,P)+pL(v,Q) else 0
@table(2,tn(tn(dim(1))),9)
def rt2(v: Nat, R: Nat, n: Nat) -> Real:
    return rt1(v,ta(R),tb(R),n)
def rt(v: Nat, P: Nat, Q: Nat, n: Nat) -> Real:
    return rt2(v,tri(P,Q),n) if n+200 <= pL(v,P)+pL(v,Q) and n < 9 else rt0(v,P,Q,n)
def pl(p: Nat, q: Nat, k: Nat, d: Real, j: Nat) -> Real:
    return sum(pF(p,k,a)*sum(pE(q,k,b)*(hst(a+b,j)*d**(2*j-(a+b))) for b in range(pn(q,k)+1)) for a in range(pn(p,k)+1))
def aoz(v: Nat, p: Nat, q: Nat, n: Nat, c: Real) -> Real:
    return 0 if c == 0 else c*sum(pl(p,q,2,pz(ps(p))-pz(ps(q)),j)*rt(v,ps(p),ps(q),n+j) for j in range(pn(p,2)+pn(q,2)+1))
def aoy(v: Nat, p: Nat, q: Nat, n: Nat, c: Real) -> Real:
    return 0 if c == 0 else c*sum(aoz(v,p,q,n+j,pl(p,q,1,0,j)) for j in range(pn(p,1)+pn(q,1)+1))
def ao(v: Nat, p: Nat, q: Nat) -> Real:
    return sum(aoy(v,p,q,j,pl(p,q,0,0,j)) for j in range(pn(p,0)+pn(q,0)+1))
ENN = sum(sum(ZN(a)*ZN(b)/abs(RN(a)-RN(b)) for b in range(a)) for a in range(4))
def c1(c: Nat, d: Nat, k: Nat, t: Real, C: Real) -> Real:
    return i1(se(csh(c)),ax(sz(csh(c)),k),cn(c,k),se(csh(d)),ax(sz(csh(d)),k),cn(d,k),t,C)
def cS(c: Nat, d: Nat) -> Real:
    return prod(c1(c,d,k,0,0) for k in range(3))
def cT(c: Nat, d: Nat) -> Real:
    return sum(prod(k1(se(csh(c)),ax(sz(csh(c)),l),cn(c,l),se(csh(d)),ax(sz(csh(d)),l),cn(d,l)) if k == l else c1(c,d,l,0,0) for l in range(3)) for k in range(3))/2
def cV(v: Nat, c: Nat, d: Nat) -> Real:
    return sum(ZN(a)*sum(gc(v,i)*prod(c1(c,d,k,gt(v,i),ax(RN(a),k)) for k in range(3)) for i in range(gn(v))) for a in range(4))
def ui(c: Nat) -> Nat: ...
def ur(b: Nat, i: Nat, c: Nat) -> Real: ...
@table(dim(3),dim(3))
def uS(c: Nat, d: Nat) -> Real:
    return cS(ui(c),ui(d))
@table(3,dim(3),dim(3))
def uH(b: Nat, c: Nat, d: Nat) -> Real:
    return 1.00002*cT(ui(c),ui(d))+(cV(1,ui(c),ui(d)) if b == 2 else -cV(2,ui(c),ui(d)))
@table(3,7,7)
def uG(b: Nat, i: Nat, j: Nat) -> Real:
    return sum(ur(b,i,c)*sum(ur(b,j,d)*uS(c,d) for d in range(dim(3))) for c in range(dim(3)))
@table(3,7,7)
def uU(b: Nat, i: Nat, j: Nat) -> Real:
    return real(1 if i == j else 0)-sum(sum(uU(b,k,l)*uG(b,l,i) for l in range(7))/sum(uU(b,k,l)*uG(b,l,k) for l in range(7))*uU(b,k,j) if k < i else 0 for k in range(i))
def uD(b: Nat, k: Nat) -> Real:
    return sum(uU(b,k,l)*uG(b,l,k) for l in range(7))
def lab(a: Nat) -> Nat:
    return 0 if a < 7 else 1 if a < 13 else 2
@table(14,dim(3))
def uC(a: Nat, c: Nat) -> Real:
    return sum(uU(lab(a),a%13%7,l)/sqrt(uD(lab(a),a%13%7))*ur(lab(a),l,c) for l in range(7))
@table(tn(dim(3)))
def up(p: Nat) -> Nat:
    return tri(ui(ta(p)),ui(tb(p)))
@table(tn(tn(dim(3))))
def uA(r: Nat) -> Real:
    return ao(1,up(ta(r)),up(tb(r)))
@table(tn(dim(3)),dim(3),14)
def u1(q: Nat, c: Nat, b: Nat) -> Real:
    return sum(uC(b,d)*uA(tri(q,tri(c,d))) for d in range(dim(3)))
@table(tn(dim(3)),14,14)
def u2(q: Nat, a: Nat, b: Nat) -> Real:
    return sum(uC(a,c)*u1(q,c,b) for c in range(dim(3)))
def u4(a: Nat, b: Nat, e: Nat, f: Nat) -> Real:
    return sum(uC(a,c)*sum(uC(b,d)*u2(tri(c,d),e,f) for d in range(dim(3))) for c in range(dim(3)))
def uw(a: Nat, b: Nat) -> Real:
    return -par(0) if a == 2 or b == 2 else 1
EUP = sum(sum(uC(a,c)*sum(uC(a,d)*uH(lab(a),c,d) for d in range(dim(3))) for c in range(dim(3)))+sum(uw(lab(a),lab(b))*(u4(a,a,b,b)-(u4(a,b,b,a) if lab(a) == lab(b) else 0)) for b in range(14))/2 for a in range(14))+(13*par(1)+ENN)
UOK1 = 1 if all(all(0 < uD(b,k) for k in range(7)) for b in range(3)) and rok(0.0000001,-1) == 1 and rok(0,1) == 1 else 0
UOK2 = 1 if all(all(0 <= rsing(k,e,0.0000001,-1)+rsum(k,e,1,1) and 0 <= rsing(k,e,0,1)+rsum(k,e,-par(0),1)+rterm(k,e,par(1),0) and 0 <= rsing(k,e,0,1)+rsum(k,e,-1,2) for e in range(2)) for k in range(42501)) else 0
def sa(q: Nat, j: Nat) -> Real: ...
def sbd(q: Nat, j: Nat) -> Real: ...
def nu(a: Nat, q: Nat) -> Real: ...
@table(6,11)
def sb(q: Nat, j: Nat) -> Real:
    return exp(sbd(q,j))
@table(5,5,6)
def oc(q: Nat, p: Nat, j: Nat) -> Real:
    return sa(q,j)*sa(p,j)*sqrt(pi/(sb(q,j)+sb(p,j)))**3
@table(5,5,6)
def ot(q: Nat, p: Nat, j: Nat) -> Real:
    return sb(q,j)*sb(p,j)/(sb(q,j)+sb(p,j))
def od(q: Nat, j: Nat) -> Real:
    return oc(4,q,j)*sb(q,j)/(sb(4,j)+sb(q,j))
def OV(q: Nat, p: Nat, s: Real) -> Real:
    return sum(oc(q,p,j)*exp(-ot(q,p,j)*s) for j in range(6))
def sterm(k: Nat, e: Nat, c: Real, t: Real) -> Real:
    M = (1000*abs(c)+1e-9)/t
    return rterm(k,e,M,t)+rterm(k,e,-M,t+c/M)
def dterm(k: Nat, e: Nat, c: Real, t: Real) -> Real:
    return rterm(k,e,3*c,t)+sterm(k,e,-2*t*c,t)
@table(42501,2,4,4,2)
def rovt(k: Nat, e: Nat, q: Nat, p: Nat, s: Nat) -> Real:
    return sum(rterm(k,e,(1-2*real(s))*oc(q,p,j),ot(q,p,j)) for j in range(6))
def rov(k: Nat, e: Nat, c: Real, q: Nat, p: Nat) -> Real:
    return max(c,0)*rovt(k,e,q,p,0)+max(-c,0)*rovt(k,e,q,p,1)
@table(42501,2,4,2)
def rdvt(k: Nat, e: Nat, q: Nat, s: Nat) -> Real:
    return sum(dterm(k,e,(1-2*real(s))*od(q,j),ot(4,q,j)) for j in range(6))
def rdv(k: Nat, e: Nat, c: Real, q: Nat) -> Real:
    return max(c,0)*rdvt(k,e,q,0)+max(-c,0)*rdvt(k,e,q,1)
@table(42501,2)
def rgr(k: Nat, e: Nat) -> Real:
    return sum(dterm(k,e,sa(5,j),sb(5,j))+sum(sterm(k,e,-sa(5,j)*sa(5,l),sb(5,j)+sb(5,l)) for l in range(11)) for j in range(11))
AL = 1-sum(par(8+a) for a in range(4))
@table(2)
def PC(m: Nat) -> Real:
    return ENN-78*par(5)-13*par(6+m)-(13*OV(0,0,0)+sum(sum(nu(a,q)*sum(sum(nu(b,p)*OV(p,q,(RN(b)-RN(a))**2) for p in range(4)) for b in range(4)) for q in range(4)) for a in range(4))+sum(nu(4+m,q)*sum(nu(4+m,p)*OV(p,q,0) for p in range(4)) for q in range(4)))/2
POK1 = 1 if 0 <= par(2) and 0 <= par(3) and par(2)+13*(par(3)+par(4)) <= 1 and par(2)*sum(oc(4,4,j)/(4*sb(4,j)) for j in range(6)) <= 1 and rok(par(4)/8,-1) == 1 and all(rok(par(8+a)/8,-ZN(a)) == 1 for a in range(4)) else 0
POK2 = 1 if all(all(0 <= rsing(k,e,0,1)+rsum(k,e,-1,3)+rov(k,e,-1,0,0)+par(5) for e in range(2)) for k in range(42501)) else 0
POK3 = 1 if all(all(all(0 <= rsing(k,e,par(8+a)/8,-ZN(a))+rsum(k,e,-1,8+a)+sum(rov(k,e,nu(a,q),0,q) for q in range(4)) for a in range(4)) for e in range(2)) for k in range(42501)) else 0
POK4 = 1 if all(all(all(0 <= rsing(k,e,par(4)/8,-1)+rsum(k,e,1,4+m)+par(6+m)+sum(rov(k,e,nu(4+m,q),0,q) for q in range(4))+rdv(k,e,par(2)/2,0)+par(3)/2*rgr(k,e) for m in range(2)) for e in range(2)) for k in range(42501)) else 0
POK5 = 1 if all(all(all(all(0 <= rsing(k,e,0,ZN(a))+rsum(k,e,-1,12+4*m+a)+sum(sum(rov(k,e,-(nu(a,q)*nu(4+m,p)),p,q) for p in range(4))+rdv(k,e,-(par(2)/2*nu(a,q)),q) for q in range(4)) for a in range(4)) for m in range(2)) for e in range(2)) for k in range(42501)) else 0
def oR(o: Nat, c: Nat) -> Real: ...
def oO(a: Nat) -> Nat: ...
def oN(a: Nat) -> Nat: ...
@table(dim(2),dim(2))
def oS(c: Nat, d: Nat) -> Real:
    return cS(c,d)
@table(dim(4),dim(2))
def oH(j: Nat, c: Nat) -> Real:
    return sum(oR(j,d)*oS(c,d) for d in range(dim(2)))
@table(dim(4),dim(4))
def oG(i: Nat, j: Nat) -> Real:
    return sum(oR(i,c)*oH(j,c) for c in range(dim(2)))
@table(dim(4),dim(4))
def oU(i: Nat, j: Nat) -> Real:
    return real(1 if i == j else 0)-sum(sum(oU(k,l)*oG(l,i) for l in range(dim(4)))/sum(oU(k,l)*oG(l,k) for l in range(dim(4)))*oU(k,j) if k < i else 0 for k in range(i))
@table(dim(4))
def oD(k: Nat) -> Real:
    return sum(oU(k,l)*oG(l,k) for l in range(dim(4)))
@table(dim(4),dim(4))
def oV(a: Nat, l: Nat) -> Real:
    return oU(a,l)/sqrt(oD(a))
@table(dim(4),dim(2))
def oC(a: Nat, c: Nat) -> Real:
    return sum(oV(a,l)*oR(l,c) for l in range(dim(4)))
SOK1 = 1 if 0 < dim(4) and all(0 < oD(a) and oO(a)+oN(a) <= dim(2) and all((oO(a) <= c and c < oO(a)+oN(a)) or oC(a,c) == 0 for c in range(dim(2))) for a in range(dim(4))) else 0
def oA(r: Nat) -> Real:
    return ao(0,ta(r),tb(r))
@table(tn(dim(2)))
def oqc(q: Nat) -> Nat:
    return (cn(ta(q),0)+cn(tb(q),0))%2+2*((cn(ta(q),1)+cn(tb(q),1))%2)
@table(tn(dim(2)))
def oqi(q: Nat) -> Nat:
    return sum(1 if oqc(s) == oqc(q) else 0 for s in range(q))
@table(4)
def oqn(k: Nat) -> Nat:
    return sum(1 if oqc(s) == k else 0 for s in range(tn(dim(2))))
@table(4,oqn(0))
def oql(k: Nat, i: Nat) -> Nat:
    return sum(s if oqi(s) == i and oqc(s) == k else 0 for s in range(tn(dim(2))))
@table(5)
def oof(k: Nat) -> Nat:
    return sum(tn(oqn(j)) for j in range(k))
def oAj(c: Nat, k: Nat) -> Nat:
    return tri(oql(c,ta(k-oof(c))),oql(c,tb(k-oof(c))))
@table(oof(4))
def oAk(k: Nat) -> Nat:
    return oAj(sum(1 if oof(j+1) <= k else 0 for j in range(3)),k)
@table(oof(4))
def oAt(k: Nat) -> Real:
    return oA(oAk(k))
def oAr(r: Nat, k: Nat) -> Real:
    return oAt(k) if oAk(k) == r else oA(r)
def o1f(q: Nat, c: Nat, b: Nat) -> Real:
    return sum(oC(b,oO(b)+d)*oAr(tri(q,tri(c,oO(b)+d)),oof(oqc(q))+tri(oqi(q),oqi(tri(c,oO(b)+d)))) for d in range(oN(b)))
@table(dim(2)*dim(4))
def oec(u: Nat) -> Nat:
    return oqc(tri(u//dim(4),oO(u%dim(4))))
@table(dim(2)*dim(4))
def oei(u: Nat) -> Nat:
    return sum(1 if oec(s) == oec(u) else 0 for s in range(u))
@table(4)
def oen(k: Nat) -> Nat:
    return sum(1 if oec(s) == k else 0 for s in range(dim(2)*dim(4)))
@table(4,oen(0),2)
def oel(k: Nat, i: Nat, t: Nat) -> Nat:
    return sum((s//dim(4) if t == 0 else s%dim(4)) if oei(s) == i and oec(s) == k else 0 for s in range(dim(2)*dim(4)))
@table(tn(dim(2)),oen(0))
def o1t(q: Nat, e: Nat) -> Real:
    return o1f(q,oel(oqc(q),e,0),oel(oqc(q),e,1)) if e < oen(oqc(q)) else 0
def o1r(q: Nat, c: Nat, b: Nat, e: Nat) -> Real:
    return o1t(q,e) if e < oen(oqc(q)) and oel(oqc(q),e,0) == c and oel(oqc(q),e,1) == b else o1f(q,c,b)
def o1(q: Nat, c: Nat, b: Nat) -> Real:
    return o1r(q,c,b,oei(c*dim(4)+b))
oZZ = 1 if all(all(oqc(q) == oqc(s) or oA(tri(q,s)) == 0 for s in range(q+1)) for q in range(tn(dim(2)))) else 0
@table(4,dim(4),dim(4))
def oZ(k: Nat, a: Nat, b: Nat) -> Nat:
    return sum(sum((1 if k == oqc(tri(oO(a)+c,oO(b)+d)) else 0) if tri(oO(a)+c,oO(b)+d) < tn(dim(2)) else 1 for d in range(oN(b))) for c in range(oN(a)))
def o2f(q: Nat, a: Nat, b: Nat) -> Real:
    return sum(oC(a,oO(a)+c)*o1(q,oO(a)+c,b) for c in range(oN(a)))
@table(tn(dim(2)),tn(dim(4)))
def o2(q: Nat, r: Nat) -> Real:
    return 0 if oZZ == 1 and q < tn(dim(2)) and oZ(oqc(q),ta(r),tb(r)) == 0 else o2f(q,ta(r),tb(r))
@table(tn(dim(4)),dim(2),dim(4))
def o3(r: Nat, c: Nat, b: Nat) -> Real:
    return sum(oC(b,oO(b)+d)*o2(tri(c,oO(b)+d),r) for d in range(oN(b)))
def o4f(r: Nat, a: Nat, b: Nat) -> Real:
    return sum(oC(a,oO(a)+c)*o3(r,oO(a)+c,b) for c in range(oN(a)))
@table(tn(dim(4)),tn(dim(4)))
def o4(s: Nat, r: Nat) -> Real:
    return o4f(r,ta(s),tb(s))
def ld(i: Nat) -> Real: ...
def lpd(r: Nat) -> Nat: ...
def lkd(r: Nat) -> Nat: ...
def rbd(r: Nat) -> Nat: ...
def lsc(r: Nat) -> Real: ...
def lL(r: Nat, k: Nat) -> Real:
    return ld(lpd(r)+k) if k < lkd(r) else 0
@table(dim(6),dim(7))
def lB(r: Nat, d: Nat) -> Real:
    return lsc(r)*lsc(r+d)*sum(lL(r,k)*lL(r+d,k) for k in range(min(lkd(r),2000))) if rbd(r)%64 == rbd(r+d)%64 else 0
def wn(t: Nat, a: Nat, b: Nat) -> Nat: ...
def wr(t: Nat, a: Nat, b: Nat, e: Nat) -> Nat: ...
def ws(t: Nat, a: Nat, b: Nat, e: Nat) -> Nat: ...
def wc(t: Nat, a: Nat, b: Nat, e: Nat) -> Real: ...
@table(4,dim(4)+1,dim(4)+1,4)
def wt(t: Nat, a: Nat, b: Nat, e: Nat) -> Nat:
    return 2*(rbd(wr(t,a,b,e))%64)+ws(t,a,b,e)%2
def lG(r: Nat, s: Nat) -> Real:
    return lB(r,s-r) if r <= s else lB(s,r-s)
def zZ(t: Nat, a: Nat, b: Nat, c: Nat, d: Nat) -> Real:
    return sum(sum(wc(t,a,b,e)*wc(t,c,d,f)*lG(wr(t,a,b,e),wr(t,c,d,f)) if wt(t,a,b,e) == wt(t,c,d,f) else 0 for f in range(wn(t,c,d))) for e in range(wn(t,a,b)))
def zX(i: Nat, j: Nat, k: Nat, l: Nat) -> Real:
    return zZ(0,k,i,j,l)-2*zZ(1,l,i,j,k)-zZ(1,k,i,j,l)+zZ(2,k,l,i,j)-(zZ(3,i,0,k,0) if j == l else 0)
@table(dim(4),dim(4),dim(4),dim(4))
def zXX(i: Nat, j: Nat, k: Nat, l: Nat) -> Real:
    return zX(i,j,k,l)+zX(j,i,l,k)
@table(dim(4),dim(4))
def zY(b: Nat, d: Nat) -> Real:
    return sum(zZ(0,a,b,a,d)+3*zZ(1,a,b,a,d)-2*zZ(2,a,b,a,d)-2*zZ(2,b,a,d,a)+zZ(2,a,b,d,a)+zZ(2,b,a,a,d) for a in range(dim(4)))+zZ(0,dim(4),dim(4),b,d)+zZ(0,b,d,dim(4),dim(4))+12*zZ(3,b,0,d,0)
zC = zZ(0,dim(4),dim(4),dim(4),dim(4))+sum(sum(4*zZ(2,a,b,a,b)-2*zZ(2,a,b,b,a) for b in range(dim(4))) for a in range(dim(4)))
@table(dim(4),dim(4))
def oY(i: Nat, j: Nat) -> Real:
    return sum(oV(a,i)*sum(oV(b,j)*zY(a,b) for b in range(dim(4))) for a in range(dim(4)))
def bn(b: Nat) -> Nat: ...
def be(b: Nat, i: Nat) -> Nat: ...
def bw(b: Nat, i: Nat) -> Real: ...
def bc(b: Nat, i: Nat, e: Nat) -> Real: ...
def bad(b: Nat, i: Nat, e: Nat, k: Nat) -> Nat: ...
def ba(b: Nat, i: Nat, e: Nat, k: Nat) -> Nat:
    return min(bad(b,i,e,k),dim(4)-1)
def bR(b: Nat, i: Nat, c: Nat, j: Nat) -> Real:
    return sum(bc(b,i,e)*sum(bc(c,j,f)*o4(tri(ba(b,i,e,0),ba(c,j,f,0)),tri(ba(b,i,e,1),ba(c,j,f,1))) for f in range(be(c,j))) for e in range(be(b,i)))
def bX(b: Nat, i: Nat, c: Nat, j: Nat) -> Real:
    return bw(b,i)*bw(c,j)*sum(bc(b,i,e)*sum(bc(c,j,f)*zXX(ba(b,i,e,0),ba(b,i,e,1),ba(c,j,f,0),ba(c,j,f,1)) for f in range(be(c,j))) for e in range(be(b,i)))
def bU(b: Nat, i: Nat, p: Nat, q: Nat) -> Real:
    return sum(bc(b,i,e) if ba(b,i,e,0) == p and ba(b,i,e,1) == q else 0 for e in range(be(b,i)))
def bI(b: Nat, i: Nat, c: Nat, j: Nat) -> Real:
    return bw(c,j)*sum(bc(b,i,e)*bU(c,j,ba(b,i,e,0),ba(b,i,e,1)) for e in range(be(b,i)))
@table(dim(5),dim(8),dim(8))
def bQ(b: Nat, j: Nat, i: Nat) -> Real:
    return bR(b,i,b,j)+(par(12) if i == j else 0)
@table(dim(5),dim(8),dim(8))
def bY(b: Nat, i: Nat, j: Nat) -> Real:
    return bX(b,i,b,j)+(par(12) if i == j else 0)
def bTf(b: Nat, j: Nat, k: Nat) -> Real:
    return sum(bQ(b,j,l)*bY(b,k,l) for l in range(bn(b)))
@table(dim(5),dim(8),dim(8))
def bTt(b: Nat, j: Nat, k: Nat) -> Real:
    return bTf(b,j,k) if j < bn(b) and k < bn(b) else 0
def bT(b: Nat, j: Nat, k: Nat) -> Real:
    return bTt(b,j,k) if j < bn(b) and k < bn(b) else bTf(b,j,k)
def bM(b: Nat, i: Nat, j: Nat) -> Real:
    return bQ(b,j,i)-sum(bQ(b,i,k)*bT(b,j,k) for k in range(bn(b)))
SOK2 = 1 if sum(bn(b) for b in range(dim(5))) == dim(4)*dim(4) and all(all(all(all(bI(b,i,c,j) == real(1 if b == c and i == j else 0) for j in range(bn(c))) for c in range(dim(5))) for i in range(bn(b))) for b in range(dim(5))) else 0
SOK3 = 1 if 0 < par(12) and sum(sum(sum(sum(0 if b == c else bR(b,i,c,j)**2 for j in range(bn(c))) for c in range(dim(5))) for i in range(bn(b))) for b in range(dim(5))) <= par(12)**2 and sum(sum(sum(sum(0 if b == c else bX(b,i,c,j)**2 for j in range(bn(c))) for c in range(dim(5))) for i in range(bn(b))) for b in range(dim(5))) <= par(12)**2 else 0
SOK4 = 1 if all(all(0 < rsum(k,e,1,0) and all(2 <= rsum(k,e,1,0)*rsum(k,f,1,3)+rsum(k,f,1,0)*rsum(k,e,1,3) for f in range(2)) for e in range(2)) for k in range(42501)) else 0
def kd(i: Nat, j: Nat) -> Real:
    return 1 if i == j else 0
@table(7)
def kk1(y: Nat) -> Real:
    return 0 if y == 0 else 1 if y == 1 else par(14+y)
@table(7)
def kk0(y: Nat) -> Real:
    return 1 if y == 0 else kk1(y)*par(13)+(par(14) if y == 2 else 0)
@table(7)
def kk2(y: Nat) -> Real:
    return 0 if y < 2 else 1 if y%2 == 0 else -1
def vg(I: Nat) -> Nat:
    return 8 if I == 0 else 16 if I == 4 else 5 if I == 3 else 6
def vn(I: Nat) -> Nat:
    return (4 if I%4 == 0 else 1)*gn(vg(I))
@table(5,dim(20))
def vc(I: Nat, e: Nat) -> Real:
    return gc(vg(I)+e//gn(vg(I)),e%gn(vg(I)))
@table(5,dim(20))
def vt(I: Nat, e: Nat) -> Real:
    return gt(vg(I)+e//gn(vg(I)),e%gn(vg(I)))
@table(5,dim(20))
def vz(I: Nat, e: Nat) -> Real:
    return RN(e//gn(vg(I))) if I%4 == 0 else 0
@table(5,dim(20))
def vB(I: Nat, e: Nat) -> Real:
    return vt(I,e)*vz(I,e)
@table(5,dim(20))
def vC(I: Nat, e: Nat) -> Real:
    return vt(I,e)*vz(I,e)**2
def mrec(n: Nat, k: Nat, u: Real, v: Real, x: Real, y: Real) -> Real:
    return x if n == 0 else mrec(n-1,k+1,u,v,u*x+real(k)*v*y,x)
def mF(A: Real, B: Real, C: Real, z: Real, K: Nat, n: Nat) -> Real:
    w = 1/A
    u = B*w
    return w**(K+1)*(sqrt(w)*exp(B*u-C))*mrec(n,0,u-z,w/2,1,1)
def mG1(I: Nat, m: Nat, A: Real, B: Real, C: Real, z: Real, K: Nat, n: Nat) -> Real:
    return sum(0 if vc(I,e) == 0 else vc(I,e)*mF(A+vt(I,e),B+vB(I,e),C+vC(I,e),z,K,n) for e in range(m))
def mG2(I: Nat, A: Real, B: Real, C: Real, z: Real, K: Nat, n: Nat) -> Real:
    return sum(0 if vc(I,e) == 0 else vc(I,e)*(2*mG1(I,e,A+vt(I,e),B+vB(I,e),C+vC(I,e),z,K,n)+vc(I,e)*mF(A+vt(I,e)+vt(I,e),B+vB(I,e)+vB(I,e),C+vC(I,e)+vC(I,e),z,K,n)) for e in range(vn(I)))
def mG(I: Nat, v: Nat, A: Real, B: Real, C: Real, z: Real, K: Nat, n: Nat) -> Real:
    return mF(A,B,C,z,K,n) if v == 0 else mG1(I,vn(I),A,B,C,z,K,n) if v == 1 else mG2(I,A,B,C,z,K,n)
def mM(I: Nat, v: Nat, s: Nat, t: Nat, K: Nat, n: Nat) -> Real:
    return real(factorial(K))*sqrt(pi)*mG(I,v,se(s)+se(t),se(s)*sz(s)+se(t)*sz(t),se(s)*sz(s)**2+se(t)*sz(t)**2,sz(s),K,n)
def mky(c: Nat, e: Nat) -> Nat: ...
def mof(I: Nat, v: Nat, s: Nat, t: Nat) -> Nat: ...
def mx(k: Nat, l: Nat) -> Nat:
    return (2*k+l+1)*(2*k+l+1)//4+k
def mdk(j: Nat) -> Nat: ...
def mdl(j: Nat) -> Nat: ...
@table(dim(19))
def mT(e: Nat) -> Real:
    return mM(mky(0,e),mky(1,e),mky(2,e),mky(3,e),mky(4,e),mky(5,e))
def mom0(e: Nat, I: Nat, v: Nat, s: Nat, t: Nat, K: Nat, n: Nat) -> Real:
    return mT(e) if mky(0,e) == I and mky(1,e) == v and mky(2,e) == s and mky(3,e) == t and mky(4,e) == K and mky(5,e) == n else mM(I,v,s,t,K,n)
def eP0(I: Nat, v: Nat, m: Nat, s: Nat, k: Nat, l: Nat, t: Nat, K: Nat, L: Nat) -> Real:
    return (pi if m == 0 else pi/2)*sum(real(choose(L,j))*(sz(s)-sz(t))**(L-j)*mom0(mof(I,v,s,t)+mx(m+(k+K),l+j),I,v,s,t,m+(k+K),l+j) for j in range(L+1))
def eP(I: Nat, v: Nat, m: Nat, s: Nat, k: Nat, l: Nat, t: Nat, K: Nat, L: Nat) -> Real:
    return eP0(I,v,m,t,K,L,s,k,l) if sed(s) < sed(t) else eP0(I,v,m,s,k,l,t,K,L)
def eQ(I: Nat, v: Nat, y: Nat, m: Nat, s: Nat, k: Nat, l: Nat, t: Nat, K: Nat, L: Nat) -> Real:
    return eP(I,v,m,s,k,l,t,K,L) if y == 0 else kk0(y)*eP(I,v,m,s,k,l,t,K,L)-kk1(y)/2*(4*real(k)*(real(k)+real(m))*eP(I,v,m,s,k-1,l,t,K,L)+real(l)*(real(l)-1)*eP(I,v,m,s,k,l-2,t,K,L)-2*se(s)*(2*(real(m)+2*real(k)+real(l))+3)*eP(I,v,m,s,k,l,t,K,L)+4*se(s)**2*(eP(I,v,m,s,k+1,l,t,K,L)+eP(I,v,m,s,k,l+2,t,K,L)))+(0 if y == 1 else kk2(y)*eP(I,v+1,m,s,k,l,t,K,L))
def eQ2(I: Nat, y: Nat, Y: Nat, m: Nat, s: Nat, k: Nat, l: Nat, t: Nat, K: Nat, L: Nat) -> Real:
    return eQ(I,0,y,m,s,k,l,t,K,L) if Y == 0 else kk0(Y)*eQ(I,0,y,m,s,k,l,t,K,L)-kk1(Y)/2*(4*real(K)*(real(K)+real(m))*eQ(I,0,y,m,s,k,l,t,K-1,L)+real(L)*(real(L)-1)*eQ(I,0,y,m,s,k,l,t,K,L-2)-2*se(t)*(2*(real(m)+2*real(K)+real(L))+3)*eQ(I,0,y,m,s,k,l,t,K,L)+4*se(t)**2*(eQ(I,0,y,m,s,k,l,t,K+1,L)+eQ(I,0,y,m,s,k,l,t,K,L+2)))+(0 if Y == 1 else kk2(Y)*eQ(I,1,y,m,s,k,l,t,K,L))
def xn(I: Nat) -> Nat: ...
def xs(I: Nat, w: Nat, c: Nat) -> Nat: ...
def xa(I: Nat, w: Nat) -> Real: ...
def xz(I: Nat, w: Nat) -> Real:
    return sz(xs(I,w,0))
@table(5,64)
def xt(I: Nat, w: Nat) -> Real:
    return abs(se(xs(I,w,1))-se(xs(I,w,0)))
@table(5,64)
def xc(I: Nat, w: Nat) -> Real:
    return xa(I,w)*(se(xs(I,w,0))*(2*real(xs(I,w,2))+3)-3*xt(I,w))
@table(5,64)
def xb(I: Nat, w: Nat) -> Real:
    return xa(I,w)*(2*(se(xs(I,w,0))**2-xt(I,w)**2))
def xk(I: Nat, w: Nat) -> Real:
    return xa(I,w)*(2*se(xs(I,w,0))*real(xs(I,w,2)))
def fv(j: Nat, k: Nat) -> Real: ...
def fR(j: Nat) -> Real: ...
def qz(r: Nat) -> Real: ...
def qk(B: Real, t: Real) -> Real:
    return 2*(abs(B)+0.000001)/t
def qterm(x: Real, z: Real, h: Real, e: Nat, c: Real, B: Real, t: Real, d: Real) -> Real:
    s = (x+h/2)**2+(z+h/2-d)**2
    k = qk(B,t)
    return cterm(x,z,h,e,c-B*s+k,t,d)+cterm(x,z,h,e,-k*exp(-(B*s/k)),t-B/k,d)
def qF(I: Nat, x: Real, z: Real, h: Real, e: Nat) -> Real:
    return sum(qterm(x,z,h,e,xc(I,w),xb(I,w),2*xt(I,w),xz(I,w)) for w in range(xn(I)))+sum(cterm(x,z,h,e,kk2(I+2)*vc(I,i),vt(I,i),vz(I,i)) for i in range(vn(I)))
def qG(I: Nat, x: Real, z: Real, h: Real, e: Nat) -> Real:
    return sum(cterm(x,z,h,e,-xa(I,w),2*xt(I,w),xz(I,w)) for w in range(xn(I)))
def fdot(j: Nat, x: Real, z: Real, h: Real, e: Nat) -> Real:
    return fv(j,0)*(x+h*real(e%2))+fv(j,2)*(z+h*real(e//2))
def qc(I: Nat, x: Real, z: Real, h: Real, e: Nat) -> Nat:
    return 1 if -kk1(I+2) <= qG(I,x,z,h,e) and par(21+I)-kk0(I+2) <= qF(I,x,z,h,e) else 0
def qok(I: Nat, r: Nat, x: Real, z: Real, h: Real) -> Nat:
    return 1 if z+h < qz(r) or qz(r+1) < z or (I == 4 and sum(sum(0 if fdot(j,x,z,h,e) <= fR(j) else 1 for e in range(4)) for j in range(dim(16))) == 0) or (qc(I,x,z,h,0) == 1 and qc(I,x,z,h,3) == 1 and qc(I,x,z,h,1) == 1 and qc(I,x,z,h,2) == 1) else 0
def qt(I: Nat, r: Nat, d: Nat, x: Real, z: Real, h: Real) -> Nat:
    return 1 if qok(I,r,x,z,h) == 1 else 0 if d == 0 else qt(I,r,d-1,x,z,h/2)*qt(I,r,d-1,x+h/2,z,h/2)*qt(I,r,d-1,x,z+h/2,h/2)*qt(I,r,d-1,x+h/2,z+h/2,h/2)
XOK = 1 if all(all(0 <= xa(I,w) and se(xs(I,w,0)) < se(xs(I,w,1)) and sat(xs(I,w,1)) == sat(xs(I,w,0)) and xs(I,w,2) <= 12 and abs(xz(I,w)) <= 12 for w in range(xn(I))) for I in range(5)) else 0
def qout(c: Real, B: Real, t: Real) -> Real:
    return linf(c+qk(B,t),t,250000)+linf(-qk(B,t),t-B/qk(B,t),250000)
QOK = 1 if qz(0) <= -512 and 512 < qz(16) and all(all(qt(I,r,40,0,-512,1024) == 1 for r in range(16)) and all(abs(vz(I,i)) <= 12 for i in range(vn(I))) and -kk1(I+2) <= sum(linf(-xa(I,w),2*xt(I,w),250000) for w in range(xn(I))) and par(21+I)-kk0(I+2) <= sum(qout(xc(I,w),xb(I,w),2*xt(I,w)) for w in range(xn(I)))+sum(linf(kk2(I+2)*vc(I,i),vt(I,i),250000) for i in range(vn(I))) for I in range(5)) else 0
def yo(y: Nat, b: Nat) -> Nat: ...
def yw(y: Nat, b: Nat) -> Nat: ...
def yr(y: Nat, b: Nat) -> Nat: ...
def yb(y: Nat, e: Nat) -> Nat: ...
def yn(y: Nat) -> Nat: ...
def yI(y: Nat, e: Nat) -> Nat:
    return (e-yo(y,yb(y,e//64)))//yw(y,yb(y,e//64))
def yJ(y: Nat, e: Nat) -> Nat:
    return (e-yo(y,yb(y,e//64)))%yw(y,yb(y,e//64))
def yE(y: Nat, b: Nat, i: Nat, j: Nat) -> Nat:
    return yo(y,b)+(j+i*yw(y,b))
def yK(y: Nat, b: Nat, i: Nat, j: Nat) -> Nat:
    return 1 if i < yr(y,b) and j < yw(y,b) and yb(y,yE(y,b,i,j)//64) == b else 0
def ep(b: Nat, j: Nat, c: Nat) -> Nat: ...
def eb(b: Nat, c: Nat) -> Nat: ...
def eu(b: Nat, i: Nat, c: Nat) -> Nat: ...
def ecd(e: Nat) -> Real: ...
def eqd(e: Nat) -> Real: ...
def eyd(e: Nat) -> Real: ...
def ezd(e: Nat) -> Real: ...
def eC(b: Nat, i: Nat, j: Nat) -> Real:
    return ecd(eu(b,i,2)+j)
def eZ(b: Nat, i: Nat, j: Nat) -> Real:
    return ezd(eb(b,5)+tri(i,j))
def eYf(b: Nat, i: Nat, j: Nat) -> Real:
    return sum(eqd(eb(b,3)+i*eb(b,1)+k)*eyd(eb(b,4)+j*eb(b,1)+k) for k in range(eb(b,1)))
@table(yn(3))
def eYt(e: Nat) -> Real:
    return eYf(yb(3,e//64),yI(3,e),yJ(3,e)) if yI(3,e) < yr(3,yb(3,e//64)) else 0
def eY(b: Nat, i: Nat, j: Nat) -> Real:
    return eYt(yE(3,b,i,j)) if yK(3,b,i,j) == 1 else eYf(b,i,j)
def eT(b: Nat, l: Nat, i: Nat) -> Real:
    return eY(b,i,eb(b,0)+l)
def eGf(b: Nat, j: Nat, i: Nat) -> Real:
    return eQ2(b//12,ep(b,i,0),ep(b,j,0),b%12,ep(b,i,1),ep(b,i,2),ep(b,i,3),ep(b,j,1),ep(b,j,2),ep(b,j,3))
@table(yn(0))
def eGt(e: Nat) -> Real:
    return eGf(yb(0,e//64),yI(0,e),yJ(0,e)) if yI(0,e) < yr(0,yb(0,e//64)) else 0
def eG(b: Nat, i: Nat, j: Nat) -> Real:
    return eGt(yE(0,b,i,j)) if yK(0,b,i,j) == 1 else eGf(b,i,j)
def eFGf(b: Nat, j: Nat, l: Nat) -> Real:
    return sum(eC(b,l,k)*eG(b,j,eu(b,l,0)+k) for k in range(eu(b,l,1)))
@table(yn(1))
def eFGt(e: Nat) -> Real:
    return eFGf(yb(1,e//64),yI(1,e),yJ(1,e)) if yI(1,e) < yr(1,yb(1,e//64)) else 0
def eFG(b: Nat, i: Nat, j: Nat) -> Real:
    return eFGt(yE(1,b,i,j)) if yK(1,b,i,j) == 1 else eFGf(b,i,j)
def eRGf(b: Nat, j: Nat, i: Nat) -> Real:
    return sum(eY(b,i,k)*eG(b,j,eb(b,0)+k) for k in range(eb(b,0)))-sum(eT(b,l,i)*eFG(b,j,l) for l in range(eb(b,1)))
@table(yn(1))
def eRGt(e: Nat) -> Real:
    return eRGf(yb(1,e//64),yI(1,e),yJ(1,e)) if yI(1,e) < yr(1,yb(1,e//64)) else 0
def eRG(b: Nat, i: Nat, j: Nat) -> Real:
    return eRGt(yE(1,b,i,j)) if yK(1,b,i,j) == 1 else eRGf(b,i,j)
def eRFf(b: Nat, i: Nat, l: Nat) -> Real:
    return sum(eC(b,l,k)*eRG(b,eu(b,l,0)+k,i) for k in range(eu(b,l,1)))
@table(yn(2))
def eRFt(e: Nat) -> Real:
    return eRFf(yb(2,e//64),yI(2,e),yJ(2,e)) if yI(2,e) < yr(2,yb(2,e//64)) else 0
def eRF(b: Nat, i: Nat, j: Nat) -> Real:
    return eRFt(yE(2,b,i,j)) if yK(2,b,i,j) == 1 else eRFf(b,i,j)
def eEf(b: Nat, i: Nat, l: Nat) -> Real:
    return kd(i,l)-sum(eY(b,i,j)*eFG(b,j,l) for j in range(eb(b,0)))
@table(yn(2))
def eEt(e: Nat) -> Real:
    return eEf(yb(2,e//64),yI(2,e),yJ(2,e)) if yI(2,e) < yr(2,yb(2,e//64)) else 0
def eE(b: Nat, i: Nat, j: Nat) -> Real:
    return eEt(yE(2,b,i,j)) if yK(2,b,i,j) == 1 else eEf(b,i,j)
def eLf(b: Nat, i: Nat, k: Nat) -> Real:
    return sum(eY(b,k,j)*eRG(b,j,i) for j in range(eb(b,0)))-1/par(21+b//12)*(sum(eY(b,k,j)*eRG(b,eb(b,0)+j,i) for j in range(eb(b,0)))-sum(eT(b,l,k)*eRF(b,i,l) for l in range(eb(b,1))))+eT(b,k,i)+sum((eT(b,l,i)-eE(b,i,l))*eE(b,k,l) for l in range(eb(b,1)))
@table(yn(2))
def eLt(e: Nat) -> Real:
    return eLf(yb(2,e//64),yI(2,e),yJ(2,e)) if yI(2,e) < yr(2,yb(2,e//64)) else 0
def eL(b: Nat, i: Nat, j: Nat) -> Real:
    return eLt(yE(2,b,i,j)) if yK(2,b,i,j) == 1 else eLf(b,i,j)
def eM(b: Nat, i: Nat, j: Nat) -> Real:
    return eL(b,i,j)-(eZ(b,i,j) if i < eb(b,2) and j < eb(b,2) else 0)
def bk(I: Nat, u: Nat) -> Nat:
    return 12*I+(u+1)//2
def xq(b: Nat, w: Nat) -> Nat:
    return mx(0,xs(b//12,w,2)-b%12)
def xo(b: Nat, w: Nat) -> Nat:
    return eb(b,2)+sum(xq(b,v) for v in range(w))
def xG(b: Nat, w: Nat, i: Nat, j: Nat) -> Real:
    return eP(b//12,0,b%12,xs(b//12,w,0),mdk(i),mdl(i),xs(b//12,w,0),mdk(j),mdl(j))
def xM(b: Nat, w: Nat, i: Nat, j: Nat) -> Real:
    return (xk(b//12,w)*xG(b,w,i,j) if j < xq(b,w) else -2*xk(b//12,w)*kd(i,j-xq(b,w))) if i < xq(b,w) else (0 if j < xq(b,w) else sum(eC(b,xo(b,w)+l,i-xq(b,w))*eC(b,xo(b,w)+l,j-xq(b,w)) for l in range(xq(b,w))))
def epk(b: Nat, j: Nat, y: Nat, s: Nat, k: Nat, l: Nat) -> Nat:
    return 1 if ep(b,j,0) == y and ep(b,j,1) == s and ep(b,j,2) == k and ep(b,j,3) == l else 0
MOK = 1 if all(all(all(n <= 2*k+l or (mx(k,l) < mx(0,n) and mdk(mx(k,l)) == k and mdl(mx(k,l)) == l) for l in range(13)) for k in range(13)) for n in range(13)) else 0
WOK = 1 if all(0 < par(21+b//12) and xo(b,xn(b//12)) == eb(b,1) and all(ep(b,j,0) == 0 and epk(b,eb(b,0)+j,b//12+2,ep(b,j,1),ep(b,j,2),ep(b,j,3)) == 1 for j in range(eb(b,0))) and all(all(eu(b,xo(b,w)+i,1) == xq(b,w) and all(epk(b,eu(b,xo(b,w)+i,0)+j,0,xs(b//12,w,1),mdk(j),mdl(j)) == 1 for j in range(xq(b,w))) for i in range(xq(b,w))) for w in range(xn(b//12))) for b in range(48)) else 0
def cl(s: Nat, i: Nat, j: Nat, k: Nat) -> Nat: ...
def csg(u: Nat, n: Nat) -> Real:
    return 1 if n%4 == u%2 else -1 if n%4 == u%2+2 else 0
def cok(o: Nat, q: Nat, m: Nat, s: Nat, k: Nat, l: Nat) -> Nat:
    return 1 if all(all(cl(s,e+2*f,m-e+2*(k-f),l) < q and csh(o+cl(s,e+2*f,m-e+2*(k-f),l)) == s and cn(o+cl(s,e+2*f,m-e+2*(k-f),l),0) == e+2*f and cn(o+cl(s,e+2*f,m-e+2*(k-f),l),1) == m-e+2*(k-f) and cn(o+cl(s,e+2*f,m-e+2*(k-f),l),2) == l for f in range(k+1)) for e in range(m+1)) else 0
def cvt(u: Nat, m: Nat, s: Nat, k: Nat, l: Nat, c: Nat) -> Real:
    return sum(sum(csg(u,m-e)*real(choose(m,e))*real(choose(k,f)) if cl(s,e+2*f,m-e+2*(k-f),l) == c else 0 for f in range(k+1)) for e in range(m+1))
def tR(a: Nat, c: Nat) -> Real: ...
def xR(a: Nat, c: Nat) -> Real: ...
def mR(a: Nat, c: Nat) -> Real: ...
def zi(I: Nat, u: Nat, i: Nat) -> Nat: ...
def zn(I: Nat) -> Nat:
    return dim(4)+dim(4)+dim(9) if I == 0 else dim(12) if I < 3 else 0
def zb(I: Nat) -> Nat:
    return 0 if I == 0 else dim(10)
def zt(I: Nat, a: Nat) -> Nat:
    return 0 if I == 0 and a < dim(4) else 1
def zq(I: Nat, a: Nat) -> Nat:
    return (dim(2) if a < dim(4)+dim(4) else dim(10)) if I == 0 else dim(11)
def zco(I: Nat, a: Nat, c: Nat) -> Real:
    return (oR(a,c) if a < dim(4) else tR(a-dim(4),c) if a < dim(4)+dim(4) else xR(a-(dim(4)+dim(4)),c)) if I == 0 else mR(a,c)
def zok(I: Nat, u: Nat, i: Nat) -> Nat:
    return 1 if zi(I,u,i) < zn(I) and all(ep(bk(I,u),eu(bk(I,u),i,0)+j,0) == zt(I,zi(I,u,i)) and cok(zb(I),zq(I,zi(I,u,i)),(u+1)//2,ep(bk(I,u),eu(bk(I,u),i,0)+j,1),ep(bk(I,u),eu(bk(I,u),i,0)+j,2),ep(bk(I,u),eu(bk(I,u),i,0)+j,3)) == 1 for j in range(eu(bk(I,u),i,1))) and all(zco(I,zi(I,u,i),c) == sum(eC(bk(I,u),i,j)*cvt(u,(u+1)//2,ep(bk(I,u),eu(bk(I,u),i,0)+j,1),ep(bk(I,u),eu(bk(I,u),i,0)+j,2),ep(bk(I,u),eu(bk(I,u),i,0)+j,3),c) for j in range(eu(bk(I,u),i,1))) for c in range(zq(I,zi(I,u,i)))) else 0
ZOK = 1 if all(all(all(zok(I,u,i) == 1 for i in range(eb(bk(I,u),2))) for u in range(23)) for I in range(4)) else 0
@table(3,zn(0),zn(0))
def zL(I: Nat, a: Nat, c: Nat) -> Real:
    return sum(sum(sum(eZ(bk(I,u),i,j) if zi(I,u,j) == c else 0 for j in range(eb(bk(I,u),2))) if zi(I,u,i) == a else 0 for i in range(eb(bk(I,u),2))) for u in range(23))
@table(dim(10)+dim(11),dim(10)+dim(11))
def cB(c: Nat, d: Nat) -> Real:
    return par(13)*cS(c,d)+cT(c,d)
@table(dim(4),dim(2))
def tH(a: Nat, c: Nat) -> Real:
    return sum(tR(a,d)*cB(c,d) for d in range(dim(2)))
def tG(a: Nat, b: Nat) -> Real:
    return sum(tR(a,c)*tH(b,c) for c in range(dim(2)))
@table(dim(9),dim(10))
def xH(a: Nat, c: Nat) -> Real:
    return sum(xR(a,d)*cB(c,d) for d in range(dim(10)))
def xGr(a: Nat, b: Nat) -> Real:
    return sum(xR(a,c)*xH(b,c) for c in range(dim(10)))
def mGr(q: Nat, r: Nat) -> Real:
    return sum(mR(q,c)*sum(mR(r,d)*cB(dim(10)+c,dim(10)+d) for d in range(dim(11))) for c in range(dim(11)))
@table(2)
def nbe(t: Nat) -> Real:
    return 1+1/par(15+11*t)
def ng(t: Nat, k: Nat) -> Real:
    return (1+par(15))*par(17)+par(15)*par(18)*nbe(0)**k if t == 0 else (1+par(26))*par(19)
@table(2)
def nap(t: Nat) -> Real:
    return AL-par(16)-ng(t,0)
def nK(t: Nat, i: Nat, j: Nat) -> Real: ...
def nC(k: Nat, i: Nat) -> Real: ...
def nr(k: Nat) -> Real: ...
@table(dim(9))
def nw(k: Nat) -> Real:
    return 1-nap(0)/nr(k)
@table(dim(9),zn(0))
def nY(k: Nat, i: Nat) -> Real:
    return kd(i,dim(4)+dim(4)+k)-(nC(k,i) if i < dim(4) else 0)
@table(2,zn(0),zn(0))
def nM(t: Nat, i: Nat, j: Nat) -> Real:
    return zL(0,i,j)+2*ng(t,1)*sum(kd(i,a)*kd(j,dim(4)+a) for a in range(dim(4)))-(ng(t,2)*tG(i,j)+nK(t,i,j) if i < dim(4) and j < dim(4) else 0)+nap(t)*sum(kd(i,dim(4)+dim(4)+k)*kd(j,dim(4)+dim(4)+k) for k in range(dim(9)))-sum(nr(k)*(nY(k,i)*nY(k,j)) for k in range(dim(9)*(1-t)))
def gk(g: Nat) -> Nat: ...
def gi(g: Nat) -> Nat: ...
def pg(p: Nat, k: Nat) -> Nat: ...
def gv(g: Nat) -> Real:
    return par(27)*real(gi(g))+(par(28) if gk(g) == 2 else 0)
@table(dim(14),tn(dim(2)),gn(6))
def n1(g: Nat, e: Nat, i: Nat) -> Real:
    return c1(ta(e),tb(e),gk(g),gt(6,i),gv(g))
@table(dim(14),dim(10),dim(11))
def n2(g: Nat, c: Nat, d: Nat) -> Real:
    return i1(se(csh(c)),ax(sz(csh(c)),gk(g)),cn(c,gk(g)),se(csh(dim(10)+d)),ax(sz(csh(dim(10)+d)),gk(g))+gv(g),cn(dim(10)+d,gk(g)),0,0)
@table(dim(14),dim(10),dim(11))
def n3(g: Nat, c: Nat, d: Nat) -> Real:
    return k1(se(csh(c)),ax(sz(csh(c)),gk(g)),cn(c,gk(g)),se(csh(dim(10)+d)),ax(sz(csh(dim(10)+d)),gk(g))+gv(g),cn(dim(10)+d,gk(g)))
def nB(p: Nat, c: Nat, d: Nat) -> Real:
    return par(13)*prod(n2(pg(p,k),c,d) for k in range(3))+sum(prod(n3(pg(p,l),c,d) if k == l else n2(pg(p,l),c,d) for l in range(3)) for k in range(3))/2
@table(dim(13),dim(12),dim(10))
def nBM(p: Nat, q: Nat, c: Nat) -> Real:
    return sum(0 if mR(q,d) == 0 else mR(q,d)*nB(p,c,d) for d in range(dim(11)))
@table(dim(13),dim(12),dim(9))
def nO(p: Nat, q: Nat, k: Nat) -> Real:
    return sum(xR(k,c)*nBM(p,q,c) for c in range(dim(10)))
@table(dim(13),dim(12),dim(4))
def nD(p: Nat, q: Nat, a: Nat) -> Real:
    return sum(tR(a,c)*nBM(p,q,c) for c in range(dim(2)))
@table(dim(13),dim(12),dim(4)+dim(12))
def nE(p: Nat, q: Nat, i: Nat) -> Real:
    return sum(nC(k,i)*nO(p,q,k) for k in range(dim(9))) if i < dim(4) else kd(q,i-dim(4))-sum(nw(k)*(nO(p,q,k)*nO(p,i-dim(4),k)) for k in range(dim(9)))
def nZ(p: Nat, t: Nat, q: Nat, i: Nat) -> Real:
    return nE(p,q,i)-(nbe(0)**t*nD(p,q,i) if i < dim(4) else 0)
@table(dim(13),2,dim(4)+dim(12),dim(12))
def nLZ(p: Nat, t: Nat, j: Nat, q: Nat) -> Real:
    return sum(nZ(p,t,r,j)*zL(1+t,q,r) for r in range(dim(12)))
def fi1(a: Real, A: Real, i: Nat, b: Real, B: Real, j: Nat, v: Real) -> Real:
    return exp(v*A+v**2/(2*a))*i1(a/2,A,i,b,B,j,a/2,A+v/a)
def fOd(j: Nat) -> Real: ...
def fO(j: Nat) -> Real:
    return fR(j)+fOd(j)**2
def blc(b: Nat, k: Nat) -> Real: ...
def blr(b: Nat) -> Real: ...
def blt(b: Nat, i: Nat) -> Real: ...
@table(dim(22),gn(5))
def bls(b: Nat, i: Nat) -> Real:
    return gt(5,i)*exp(blt(b,i))/(gt(5,i)+exp(blt(b,i)))
@table(dim(22),gn(5))
def blC(b: Nat, i: Nat) -> Real:
    return gc(5,i)*exp(exp(blt(b,i))*blr(b))
def blS(b: Nat, c: Nat, d: Nat) -> Real:
    return sum(blC(b,i)*prod(i1(se(csh(c)),ax(sz(csh(c)),k),cn(c,k),se(csh(d)),ax(sz(csh(d)),k),cn(d,k),bls(b,i),blc(b,k)) for k in range(3)) for i in range(gn(5)))
def bldd(b: Nat, k: Nat, x: Real) -> Real:
    return (abs(x+par(27)/2-blc(b,k))+par(27)/2)**2
@table(dim(16))
def fC(j: Nat) -> Real:
    return sum(gc(5,i)*exp((fv(j,0)**2+fv(j,1)**2+fv(j,2)**2)/(4*gt(5,i))-fO(j)) for i in range(gn(5)))
def fS(j: Nat, c: Nat, d: Nat) -> Real:
    return fC(j)*prod(fi1(se(csh(c)),ax(sz(csh(c)),k),cn(c,k),se(csh(d)),ax(sz(csh(d)),k),cn(d,k),fv(j,k)) for k in range(3))
@table(dim(13)+dim(16)+dim(22),tn(dim(2)))
def nS(p: Nat, e: Nat) -> Real:
    return sum(gc(6,i)*prod(n1(pg(p,k),e,i) for k in range(3)) for i in range(gn(6))) if p < dim(13) else (fS(p-dim(13),ta(e),tb(e)) if p-dim(13) < dim(16) else blS(p-dim(13)-dim(16),ta(e),tb(e)))
@table(dim(13)+dim(16)+dim(22),dim(4),dim(2))
def nH(p: Nat, a: Nat, c: Nat) -> Real:
    return sum(tR(a,d)*nS(p,tri(c,d)) for d in range(dim(2)))
def nld(r: Nat, a: Nat) -> Real: ...
def nlq(r: Nat) -> Real: ...
def nlo(p: Nat) -> Nat: ...
def nln(p: Nat) -> Nat: ...
def nl(r: Nat, a: Nat) -> Real:
    return nlq(r)*nld(r,a)
@table(dim(15),dim(4))
def nV(r: Nat, b: Nat) -> Real:
    return sum(nl(r,a)*oV(a,b) for a in range(dim(4)))
def nA(t: Nat, p: Nat, i: Nat, j: Nat) -> Real:
    return nK(t,i,j)-oY(i,j)-nbe(t)*sum(tR(i,c)*nH(p,j,c) for c in range(dim(2)))+sum(nV(nlo(p)+k,i)*nV(nlo(p)+k,j) for k in range(nln(p)))
def nF0(p: Nat, i: Nat, j: Nat) -> Real:
    return (nA(0,p,i,j) if j < dim(4) else 0) if i < dim(4) else (0 if j < dim(4) else nap(0)*nE(p,i-dim(4),j))
def nF1(p: Nat, t: Nat, i: Nat, j: Nat) -> Real:
    return sum(nZ(p,t,q,i)*nLZ(p,t,j,q) for q in range(dim(12)))
def nF(p: Nat, i: Nat, j: Nat) -> Real:
    return nF0(p,i,j)+(1+par(15))*nF1(p,0,i,j)+par(15)*nF1(p,1,i,j)
def nEP(p: Nat) -> Real:
    return -zC-2*sum(sum(nl(nlo(p)+k,a)**2 for a in range(dim(4))) for k in range(nln(p)))-13*(AL*par(13)+par(14))
NOK1 = 1 if 0 < par(13) and 0 < par(15) and 0 < par(26) and 0 < par(30) and 0 <= nap(0) and 0 <= nap(1) and all(0 < nr(k) for k in range(dim(9))) and all(gn(8+a) == gn(8) and gn(16+a) == gn(16) for a in range(4)) and all(0 <= gc(5,i) and 0 < gt(5,i) for i in range(gn(5))) and all(all(gk(pg(p,k)) == k for k in range(3)) for p in range(dim(13))) else 0
def nfar(i: Nat, j: Nat) -> Nat: ...
def nbl(i: Nat, j: Nat) -> Nat: ...
def npt(i: Nat, j: Nat) -> Nat: ...
def ncor(i: Nat, j: Nat, e: Nat, p: Nat) -> Nat:
    return 1 if p < dim(13) and gi(pg(p,0)) == i+e%2 and gi(pg(p,1)) == 0 and gi(pg(p,2)) == j+e//2 and par(29)-PC(0) <= nEP(p)+sum(sum(cterm(par(27)*real(i),par(27)*real(j)+par(28),par(27),e,gc(12+a,k),gt(12+a,k),RN(a)) for k in range(gn(12+a))) for a in range(4)) else 0
NOK2 = 1 if gn(6) == gn(4) and all(gtd(6,i) == gtd(4,i) and 0 <= gc(4,i) and gc(4,i)*exp(gt(4,i)*par(27)**2/2) <= gc(6,i) for i in range(gn(4))) and all(par(29)-PC(1)-(par(25)-kk0(6)) <= nEP(dim(13)+j) for j in range(dim(16)+dim(22))) and all(all((nbl(i,j) < dim(22) and nfar(i,j) < dim(16) and bldd(nbl(i,j),0,par(27)*real(i))+blc(nbl(i,j),1)**2+bldd(nbl(i,j),2,par(27)*real(j)+par(28)) <= blr(nbl(i,j)) and all(fR(nfar(i,j))+par(30) <= fdot(nfar(i,j),par(27)*real(i),par(27)*real(j)+par(28),par(27),e) for e in range(4))) or (nfar(i,j) < dim(16) and all(fO(nfar(i,j))+par(30) <= fdot(nfar(i,j),par(27)*real(i),par(27)*real(j)+par(28),par(27),e) for e in range(4))) or all(ncor(i,j,e,npt(i+e%2,j+e//2)) == 1 for e in range(4)) for j in range(dim(18))) for i in range(dim(17))) else 0
NOK3 = 1 if xn(4) == 0 and 2 < dim(16) and fv(0,2) == 0 and fv(1,0) == 0 and fv(2,0) == 0 and 0 < fv(0,0) and 0 < fv(1,2) and fv(2,2) < 0 and fO(0) < fv(0,0)*(par(27)*real(dim(17))) and fO(1) < fv(1,2)*(par(27)*real(dim(18))+par(28)) and fO(2) < fv(2,2)*par(28) else 0
assert XOK == 1
assert QOK == 1
assert MOK == 1
assert WOK == 1
assert ZOK == 1
assert all(all(psd(xq(b,w)+xq(b,w), lambda i, j: xM(b,w,i,j)) for w in range(xn(b//12))) for b in range(48))
assert all(psd(eb(b,1), lambda i, j: eM(b,i,j)) for b in range(48))
assert SOK1 == 1
assert SOK2 == 1
assert SOK3 == 1
assert SOK4 == 1
assert all(psd(bn(b), lambda i, j: bR(b,i,b,j)) and psd(bn(b), lambda i, j: bM(b,i,j)) for b in range(dim(5)))
assert NOK1 == 1
assert NOK2 == 1
assert NOK3 == 1
assert psd(dim(9), lambda i, j: kd(i,j)-xGr(i,j))
assert psd(dim(12), lambda i, j: kd(i,j)-mGr(i,j))
assert all(psd(zn(0), lambda i, j: nM(t,i,j)) for t in range(2))
assert all(psd(dim(12), lambda i, j: nE(p,i,dim(4)+j)-par(30)*kd(i,j)) and psd(dim(4)+dim(12), lambda i, j: nF(p,i,j)) for p in range(dim(13)))
assert all(psd(dim(4), lambda i, j: nA(1,dim(13)+p,i,j)) for p in range(dim(16)+dim(22)))
assert POK1 == 1
assert POK2 == 1
assert POK3 == 1
assert POK4 == 1
assert POK5 == 1
assert UOK1 == 1
assert UOK2 == 1
assert -57.9804 <= par(29)
assert EUP < -53.6798
```

The certificate's arrays, by value or by size: oR: 76 × 160; oO: 76; oN: 76; ld: 1332575; lpd: 10087; lkd: 10087; rbd: 10087; wn: 4 × 77 × 77; wr: 4 × 77 × 77 × 4; ws: 4 × 77 × 77 × 4; wc: 4 × 77 × 77 × 4; bn = [680, 130, 626, 152, 597, 597, 597, 597, 312, 312, 296, 296, 112, 112, 112, 112, 31, 31, 26, 26, 5, 5, 5, 5, 1, 1]; be: 26 × 680; bw: 26 × 680; bc: 26 × 680 × 4; bad: 26 × 680 × 4 × 2; sa: 6 × 11; sbd: 6 × 11; nu: 6 × 4; mky: 6 × 1699712; mof: 4 × 3 × 471 × 471; mdk: 420; mdl: 420; xn = [40, 4, 0, 4, 0]; xs: 5 × 64 × 3; xa: 5 × 64; yo: 4 × 48; yw: 4 × 48; yr: 4 × 48; yb: 4 × 199421; yn = [12762944, 2635136, 560704, 1560384]; ep: 48 × 2315 × 4; eb: 48 × 6; eu: 48 × 523 × 3; ecd: 54371; eqd: 559994; eyd: 1559751; ezd: 19380; cl: 471 × 7 × 7 × 7; zi: 4 × 23 × 163; tR: 76 × 160; xR: 351 × 417; mR: 14 × 46; nK: 2 × 76 × 76; nr: 351; nC: 351 × 76; qz = [-513.0, -6.0, -4.4, -4.256, -4.1, -2.6, -1.8, -1.659, -1.51, 0.001, 1.1, 1.261, 1.4, 2.3, 3.326, 4.51, 513.0]; gk: 169; gi: 169; pg: 4591 × 3; npt: 91 × 226; fOd: 13; blc: 138 × 3; blr: 138; blt: 138 × 4; nbl: 90 × 225; nfar: 90 × 225; fv: 13 × 3; fR: 13; nld: 25414 × 76; nlq: 25414; nln: 4742; nlo: 4742; lsc: 10087; ui: 103; ur: 3 × 7 × 103; slv: 2 × 58; dim: 24; par: 32; gn: 64; gc: 64 × 128; gtd: 64 × 128; sed: 471; sat: 471; czd = [1.261, -1.659, 3.326, -4.256, 0.0, 5.6, -6.6]; csh: 463; cn: 463 × 3.

## Proof

Comments that start with `-->` or `/->` are Lean's own output: what is new in the first goal and its hypotheses before the next tactic, apart from very long entries. In them, … is a subterm that hasn't changed since that goal or hypothesis was last shown.

```lean
noncomputable section
set_option autoImplicit false
set_option maxHeartbeats 400000
open MeasureTheory Finset Real

section MBase
-- deps: N0
section
variable {E : Type} [NormedAddCommGroup E] [NormedSpace ℝ E] {f g : E → ℝ}
@[fun_prop] def Tm (f : E → ℝ) : Prop := Continuous f ∧ ∀ a > 0, ∃ C, ∀ x, |f x| ≤ C * exp (a * ‖x‖^2)
@[fun_prop] def Dec (f : E → ℝ) : Prop := Continuous f ∧ ∃ a > 0, ∃ C, ∀ x, |f x| ≤ C * exp (-a * ‖x‖^2)
lemma Tm.bdd (h : Continuous f) (C : ℝ) (hb : ∀ x, |f x| ≤ C) : Tm f := …  -- left out, as it's much like another proof
lemma Dec.bdd (h : Dec f) : ∃ C, ∀ x, |f x| ≤ C := by
  obtain ⟨_, a, ha, C, hC⟩ := h
  --> left✝ : Continuous f;  a : ℝ;  ha : a > 0;  C : ℝ;  hC : ∀ (x : E), |f x| ≤ C * rexp (-a * ‖x‖ ^ 2)
  refine ⟨|C|, fun x => (hC x).trans ?_⟩
  --> x : E  ⊢ C * rexp (-a * ‖x‖ ^ 2) ≤ |C|
  have : exp (-a * ‖x‖^2) ≤ 1 := exp_le_one_iff.2 (by nlinarith [sq_nonneg ‖x‖])
  nlinarith [exp_pos (-a * ‖x‖^2), le_abs_self C, abs_nonneg C]
lemma Dec.tm (h : Dec f) : Tm f := h.bdd.elim (Tm.bdd h.1)
@[fun_prop] lemma Tm.const (c : ℝ) : Tm (fun _ : E => c) := Tm.bdd continuous_const |c| fun _ => le_rfl
@[fun_prop] lemma Tm.add (h : Tm f) (k : Tm g) : Tm (fun x => f x + g x) := by
  refine ⟨h.1.add k.1, fun a ha => ?_⟩
  --> a : ℝ;  ha : a > 0  ⊢ ∃ C, ∀ (x : E), |(fun x => f x + g x) x| ≤ C * rexp (a * ‖x‖ ^ 2)
  obtain ⟨C, hC⟩ := h.2 a ha; obtain ⟨D, hD⟩ := k.2 a ha
  --> C : ℝ;  hC : ∀ (x : E), |f x| ≤ C * rexp (a * ‖x‖ ^ 2);  D : ℝ
  --> hD : ∀ (x : E), |g x| ≤ D * rexp (a * ‖x‖ ^ 2)
  exact ⟨C + D, fun x => by linarith [abs_add_le (f x) (g x), hC x, hD x]⟩
lemma mulbd {u v C D a b c s : ℝ} (h : |u| ≤ C * exp (a*s)) (k : |v| ≤ D * exp (b*s)) (e : c = a + b) : |u*v| ≤ C*D*exp (c*s) := by
  rw [abs_mul, e, add_mul, exp_add]
  exact (mul_le_mul h k (abs_nonneg _) ((abs_nonneg _).trans h)).trans_eq (by ring)
@[fun_prop] lemma Tm.mul (h : Tm f) (k : Tm g) : Tm (fun x => f x * g x) := by
  refine ⟨h.1.mul k.1, fun a ha => ?_⟩
  --> a : ℝ;  ha : a > 0  ⊢ ∃ C, ∀ (x : E), |(fun x => f x * g x) x| ≤ C * rexp (a * ‖x‖ ^ 2)
  obtain ⟨C, hC⟩ := h.2 (a/2) (by positivity); obtain ⟨D, hD⟩ := k.2 (a/2) (by positivity)
  --> C : ℝ;  hC : ∀ (x : E), |f x| ≤ C * rexp (a / 2 * ‖x‖ ^ 2);  D : ℝ
  --> hD : ∀ (x : E), |g x| ≤ D * rexp (a / 2 * ‖x‖ ^ 2)
  exact ⟨C * D, fun x => mulbd (hC x) (hD x) (by ring)⟩
@[fun_prop] lemma Tm.neg (h : Tm f) : Tm (fun x => - f x) := by simpa using (Tm.const (-1)).mul h
@[fun_prop] lemma Tm.sub (h : Tm f) (k : Tm g) : Tm (fun x => f x - g x) := h.add k.neg
@[fun_prop] lemma Tm.div (h : Tm f) (c : ℝ) : Tm (fun x => f x / c) := h.mul (Tm.const c⁻¹)
@[fun_prop] lemma Tm.pow (h : Tm f) (n : ℕ) : Tm (fun x => f x ^ n) := by
  induction n with
  --> ⊢ Tm fun x => f x ^ 0
  | zero => simpa using Tm.const 1
  --> ih : Tm fun x => f x ^ n  ⊢ Tm fun x => f x ^ (n + 1)
  | succ n ih => simpa [pow_succ] using ih.mul h
@[fun_prop] lemma Tm.sum {ι : Type} (s : Finset ι) {f : ι → E → ℝ} (h : ∀ i ∈ s, Tm (f i)) : Tm (fun x => ∑ i ∈ s, f i x) := by
  rw [← Finset.sum_fn]; exact Finset.sum_induction _ Tm (fun _ _ => Tm.add) (Tm.const 0) h
lemma Tm.clm (l : E →L[ℝ] ℝ) : Tm l := by
  refine ⟨l.continuous, fun a ha => ⟨‖l‖ * (1 + 1/a), fun x => (l.le_opNorm x).trans ?_⟩⟩
  --> a : ℝ;  ha : a > 0;  x : E  ⊢ ‖l‖ * ‖x‖ ≤ ‖l‖ * (1 + 1 / a) * rexp (a * ‖x‖ ^ 2)
  rw [mul_assoc]; gcongr
  --> ⊢ ‖x‖ ≤ (1 + 1 / a) * rexp (a * ‖x‖ ^ 2)
  calc ‖x‖ ≤ (1 + 1/a) * (a * ‖x‖^2 + 1) := by
        have : (1 + 1/a) * (a * ‖x‖^2 + 1) = ‖x‖^2 + 1 + (a * ‖x‖^2 + 1/a) := by field_simp; /-> ⊢ (a + 1) * (a * ‖x‖ ^ 2 + 1) = a * (‖x‖ ^ 2 + 1) + (a ^ 2 * ‖x‖ ^ 2 + 1) -/ ring
        have h2 : 0 ≤ a * ‖x‖^2 + 1/a := by positivity
        nlinarith [sq_nonneg (‖x‖ - 1), norm_nonneg x]
    _ ≤ _ := by gcongr; /-> ⊢ a * ‖x‖ ^ 2 + 1 ≤ rexp (a * ‖x‖ ^ 2) -/ exact add_one_le_exp _
@[fun_prop] lemma Dec.tmul (h : Tm f) (k : Dec g) : Dec (fun x => f x * g x) := by
  obtain ⟨k1, a, ha, D, hD⟩ := k
  --> k1 : Continuous g;  a : ℝ;  ha : a > 0;  D : ℝ;  hD : ∀ (x : E), |g x| ≤ D * rexp (-a * ‖x‖ ^ 2)
  obtain ⟨C, hC⟩ := h.2 (a/2) (by positivity)
  --> C : ℝ;  hC : ∀ (x : E), |f x| ≤ C * rexp (a / 2 * ‖x‖ ^ 2)
  exact ⟨h.1.mul k1, a/2, by positivity, C * D, fun x => mulbd (hC x) (hD x) (by ring)⟩
@[fun_prop] lemma Dec.mult (h : Dec f) (k : Tm g) : Dec (fun x => f x * g x) := by simpa [mul_comm] using Dec.tmul k h
lemma Dec.mul (h : Dec f) (k : Dec g) : Dec (fun x => f x * g x) := h.mult k.tm
lemma Dec.smul (h : Dec f) (c : ℝ) : Dec (fun x => c * f x) := Dec.tmul (Tm.const c) h
lemma Dec.zero : Dec (fun _ : E => (0:ℝ)) := ⟨continuous_const, 1, one_pos, 0, by simp⟩
@[fun_prop] lemma Dec.add (h : Dec f) (k : Dec g) : Dec (fun x => f x + g x) := by
  obtain ⟨h1, a, ha, C, hC⟩ := h; obtain ⟨k1, b, hb, D, hD⟩ := k
  --> h1 : Continuous f;  a : ℝ;  ha : a > 0;  C : ℝ;  hC : ∀ (x : E), |f x| ≤ C * rexp (-a * ‖x‖ ^ 2)
  --> k1 : Continuous g;  b : ℝ;  hb : b > 0;  D : ℝ;  hD : ∀ (x : E), |g x| ≤ D * rexp (-b * ‖x‖ ^ 2)
  refine ⟨h1.add k1, min a b, lt_min ha hb, |C| + |D|, fun x => (abs_add_le _ _).trans ?_⟩
  --> x : E  ⊢ |f x| + |g x| ≤ (|C| + |D|) * rexp (-min a b * ‖x‖ ^ 2)
  rw [add_mul]; /-> ⊢ |f x| + |g x| ≤ |C| * rexp (-min a b * ‖x‖ ^ 2) + |D| * rexp (-min a b * ‖x‖ ^ 2) -/ refine add_le_add ((hC x).trans ?_) ((hD x).trans ?_) <;> gcongr <;> simp [le_abs_self]
@[fun_prop] lemma Dec.neg (h : Dec f) : Dec (fun x => - f x) := by simpa using h.smul (-1)
@[fun_prop] lemma Dec.sub (h : Dec f) (k : Dec g) : Dec (fun x => f x - g x) := h.add k.neg
lemma Dec.sq (h : Dec f) : Dec (fun x => f x ^ 2) := by simpa [pow_two] using h.mul h
@[fun_prop] lemma Dec.sum {ι : Type} (s : Finset ι) {f : ι → E → ℝ} (h : ∀ i ∈ s, Dec (f i)) : Dec (fun x => ∑ i ∈ s, f i x) := by
  rw [← Finset.sum_fn]; exact Finset.sum_induction _ Dec (fun _ _ => Dec.add) Dec.zero h
lemma Dec.cs (h : Continuous f) (k : HasCompactSupport f) : Dec f := by
  obtain ⟨C, hC⟩ := (show Continuous (fun x => f x * exp (‖x‖^2)) by fun_prop).bounded_above_of_compact_support k.mul_right
  --> C : ℝ;  hC : ∀ (x : E), ‖f x * rexp (‖x‖ ^ 2)‖ ≤ C
  refine ⟨h, 1, one_pos, C, fun x => ?_⟩
  --> x : E  ⊢ |f x| ≤ C * rexp (-1 * ‖x‖ ^ 2)
  rw [neg_one_mul, exp_neg, ← div_eq_mul_inv, le_div_iff₀ (exp_pos _)]; /-> ⊢ |f x| * rexp (‖x‖ ^ 2) ≤ C -/ simpa using hC x
lemma linext {M N : Type} [AddCommGroup M] [Module ℝ M] [AddCommGroup N] [Module ℝ N] (P : M → Prop) (F : M → N) (h0 : P 0)
    (ha : ∀ a b, P a → P b → P (a+b) ∧ F (a+b) = F a + F b) (hs : ∀ (c:ℝ) a, P a → P (c • a) ∧ F (c • a) = c • F a) :
    ∃ L : M →ₗ[ℝ] N, ∀ a, P a → L a = F a := by
  let S : Submodule ℝ M := ⟨⟨⟨{a | P a}, fun h k => (ha _ _ h k).1⟩, h0⟩, fun c a h => (hs c a h).1⟩
  obtain ⟨L, hL⟩ := LinearMap.exists_extend (⟨⟨fun a : S => F a, fun a b => (ha _ _ a.2 b.2).2⟩, fun c a => (hs c a a.2).2⟩ : S →ₗ[ℝ] N)
  exact ⟨L, fun a h => LinearMap.congr_fun hL ⟨a, h⟩⟩
lemma exD (v : E) : ∃ L : (E → ℝ) →ₗ[ℝ] (E → ℝ), ∀ f, Differentiable ℝ f → L f = fun x => fderiv ℝ f x v :=
  linext _ _ (differentiable_const 0) (fun a b h k => ⟨h.add k, by ext x; simp [fderiv_add (h x) (k x)]⟩)
    (fun c a h => ⟨h.const_smul c, by ext x; simp [fderiv_const_smul (h x)]⟩)
def Dv (v : E) : (E → ℝ) →ₗ[ℝ] (E → ℝ) := (exD v).choose
lemma Dv_eq (v : E) (h : Differentiable ℝ f) : Dv v f = fun x => fderiv ℝ f x v := (exD v).choose_spec f h
lemma Dv_line (h : Differentiable ℝ f) (x v : E) : HasDerivAt (fun t : ℝ => f (x + t • v)) (Dv v f x) 0 := by
  rw [Dv_eq v h]; /-> ⊢ HasDerivAt (fun t => f (x + t • v)) ((fun x => (fderiv ℝ f x) v) x) 0 -/ exact (h x).hasFDerivAt.hasLineDerivAt v
lemma Dv_mul (v : E) (h : Differentiable ℝ f) (k : Differentiable ℝ g) : Dv v (fun x => f x * g x) = fun x => Dv v f x * g x + f x * Dv v g x := by
  ext x; /-> x : E  ⊢ (Dv v) (fun x => f x * g x) x = (Dv v) f x * g x + f x * (Dv v) g x -/ simpa using (Dv_line (h.fun_mul k) x v).unique ((Dv_line h x v).fun_mul (Dv_line k x v))
structure H1 (f : E → ℝ) : Prop where
  df : Differentiable ℝ f
  d0 : Dec f
  d1 : ∀ v, Dec (Dv v f)
def H1s (E : Type) [NormedAddCommGroup E] [NormedSpace ℝ E] : Submodule ℝ (E → ℝ) where
  carrier := {f | H1 f}
  add_mem' h k := ⟨h.1.add k.1, h.2.add k.2, fun v => by rw [map_add]; /-> ⊢ Dec ((Dv v) a✝ + (Dv v) b✝) -/ exact (h.3 v).add (k.3 v)⟩
  zero_mem' := ⟨differentiable_const 0, Dec.zero, fun v => by rw [map_zero]; /-> ⊢ Dec 0 -/ exact Dec.zero⟩
  smul_mem' c f h := ⟨h.1.const_smul c, h.2.smul c, fun v => by rw [map_smul]; /-> ⊢ Dec (c • (Dv v) f) -/ exact (h.3 v).smul c⟩
lemma H1.mul (k : H1 g) (h : Differentiable ℝ f) (h0 : Tm f) (h1 : ∀ v, Tm (Dv v f)) : H1 (fun x => f x * g x) :=
  ⟨h.fun_mul k.1, Dec.tmul h0 k.2, fun v => by rw [Dv_mul v h k.1]; /-> ⊢ Dec fun x => (Dv v) f x * g x + f x * (Dv v) g x -/ exact (Dec.tmul (h1 v) k.2).add (Dec.tmul h0 (k.3 v))⟩
def Cc (f : E → ℝ) : Prop := ContDiff ℝ (⊤ : ℕ∞) f ∧ HasCompactSupport f
lemma Cc.df (h : Cc f) : Differentiable ℝ f := h.1.differentiable (by simp)
lemma smD (h : ContDiff ℝ (⊤ : ℕ∞) f) (v : E) : ContDiff ℝ (⊤ : ℕ∞) (Dv v f) := by
  rw [Dv_eq v (h.differentiable (by simp))]; /-> ⊢ ContDiff ℝ ↑⊤ fun x => (fderiv ℝ f x) v -/ exact (h.fderiv_right (by simp)).clm_apply contDiff_const
lemma Cc.D (h : Cc f) (v : E) : Cc (Dv v f) := ⟨smD h.1 v, by rw [Dv_eq v h.df]; /-> ⊢ HasCompactSupport fun x => (fderiv ℝ f x) v -/ exact h.2.fderiv_apply ℝ v⟩
lemma Cc.dec (h : Cc f) : Dec f := Dec.cs h.1.continuous h.2
lemma Cc.h1 (h : Cc f) : H1 f := ⟨h.df, h.dec, fun v => (h.D v).dec⟩
lemma Cc.cmul (h : Cc f) (k : Continuous g) : Dec (fun x => g x * f x) := Dec.cs (k.mul h.1.continuous) h.2.mul_left
lemma Cc.csq (h : Cc f) (k : Continuous g) : Dec (fun x => g x * f x ^ 2) := by simpa [pow_two, mul_assoc] using (h.cmul k).mul h.dec
end
section
variable {E : Type} [MeasureSpace E] {f g : E → ℝ}
lemma exI : ∃ L : (E → ℝ) →ₗ[ℝ] ℝ, ∀ f, Integrable f → L f = ∫ x, f x :=
  linext _ _ (integrable_zero _ _ _) (fun a b h k => ⟨h.add k, integral_add h k⟩) (fun c a h => ⟨h.smul c, integral_smul c a⟩)
def II : (E → ℝ) →ₗ[ℝ] ℝ := exI.choose
lemma II_eq (h : Integrable f) : II f = ∫ x, f x := exI.choose_spec f h
lemma II_add (f g : E → ℝ) : II (fun x => f x + g x) = II f + II g := map_add II f g
lemma II_sub (f g : E → ℝ) : II (fun x => f x - g x) = II f - II g := map_sub II f g
lemma II_neg (f : E → ℝ) : II (fun x => - f x) = - II f := map_neg II f
@[simp] lemma II_zero : II (fun x : E => (0:ℝ)) = 0 := map_zero II
lemma II_mul (c : ℝ) (f : E → ℝ) : II (fun x => c * f x) = c * II f := map_smul II c f
lemma II_mulr (c : ℝ) (f : E → ℝ) : II (fun x => f x * c) = II f * c := by simp only [mul_comm _ c, II_mul]
lemma II_sum {ι : Type} (s : Finset ι) (f : ι → E → ℝ) : II (fun x => ∑ i ∈ s, f i x) = ∑ i ∈ s, II (f i) := by rw [← Finset.sum_fn, map_sum]
lemma II_congr (h : ∀ x, f x = g x) : II f = II g := congrArg _ (funext h)
def ip : LinearMap.BilinForm ℝ (E → ℝ) := (LinearMap.mul ℝ (E → ℝ)).compr₂ II
lemma ip_def (f g : E → ℝ) : ip f g = II (fun x => f x * g x) := rfl
lemma ip_comm (f g : E → ℝ) : ip f g = ip g f := II_congr fun x => mul_comm _ _
end
section
variable {E : Type} [NormedAddCommGroup E] [NormedSpace ℝ E] [MeasureSpace E] [BorelSpace E] [FiniteDimensional ℝ E]
  [(volume : Measure E).IsAddHaarMeasure] {f g ψ U V : E → ℝ}
lemma Dec.int (h : Dec f) : Integrable f := by
  obtain ⟨h1, a, ha, C, hC⟩ := h
  --> h1 : Continuous f;  a : ℝ;  ha : a > 0;  C : ℝ;  hC : ∀ (x : E), |f x| ≤ C * rexp (-a * ‖x‖ ^ 2)
  set n : ℝ := Module.finrank ℝ E + 1
  refine ((integrable_one_add_norm (μ := volume) (r := n) (lt_add_one _)).const_mul (|C| * exp (n^2/(4*a)))).mono' h1.aestronglyMeasurable (.of_forall fun x => (hC x).trans ?_)
  --> x : E  ⊢ C * rexp (-a * ‖x‖ ^ 2) ≤ |C| * rexp (n ^ 2 / (4 * a)) * (1 + ‖x‖) ^ (-n)
  rw [rpow_def_of_pos (by positivity), mul_assoc, ← exp_add]; gcongr; /-> ⊢ C ≤ |C| -/ exact le_abs_self _
  --> ⊢ -a * ‖x‖ ^ 2 ≤ n ^ 2 / (4 * a) + log (1 + ‖x‖) * -n
  have h2 : log (1 + ‖x‖) ≤ ‖x‖ := by linarith [log_le_sub_one_of_pos (show 0 < 1 + ‖x‖ by positivity)]
  have h3 : n * ‖x‖ - a * ‖x‖^2 ≤ n^2/(4*a) := by rw [le_div_iff₀ (by positivity)]; /-> ⊢ (n * ‖x‖ - a * ‖x‖ ^ 2) * (4 * a) ≤ n ^ 2 -/ nlinarith [sq_nonneg (n - 2*a*‖x‖)]
  nlinarith [show 0 ≤ n by positivity]
lemma Dec.II (h : Dec f) : II f = ∫ x, f x := II_eq h.int
lemma Dec.pos (h : Dec f) (k : ∀ x, 0 ≤ f x) : 0 ≤ _root_.II f := h.II ▸ integral_nonneg k
lemma II_mono (h : Dec f) (k : Dec g) (l : ∀ x, f x ≤ g x) : II f ≤ II g := by rw [h.II, k.II]; /-> ⊢ ∫ (x : E), f x ≤ ∫ (x : E), g x -/ exact integral_mono h.int k.int l
lemma ip_eq (h : Dec f) (k : Dec g) : ip f g = ∫ x, f x * g x := (h.mul k).II
lemma ip_pos (h : Dec f) : 0 ≤ ip f f := (h.mul h).pos fun x => mul_self_nonneg _
lemma ibp (v : E) (h : H1 f) (k : H1 g) : ip f (Dv v g) = - ip (Dv v f) g := by
  have a := (h.2.mul (k.3 v)).int; have b := ((h.3 v).mul k.2).int
  --> a : Integrable (fun x => f x * (Dv v) g x) volume;  b : Integrable (fun x => (Dv v) f x * g x) volume
  rw [ip_eq h.2 (k.3 v), ip_eq (h.3 v) k.2]
  --> ⊢ ∫ (x : E), f x * (Dv v) g x = -∫ (x : E), (Dv v) f x * g x
  rw [Dv_eq v h.1] at b ⊢; rw [Dv_eq v k.1] at a ⊢
  --> a : Integrable (fun x => f x * (fun x => (fderiv ℝ g x) v) x) volume
  --> b : Integrable (fun x => (fun x => (fderiv ℝ f x) v) x * g x) volume
  --> ⊢ ∫ (x : E), f x * (fun x => (fderiv ℝ g x) v) x = -∫ (x : E), (fun x => (fderiv ℝ f x) v) x * g x
  exact integral_mul_fderiv_eq_neg_fderiv_mul_of_integrable b a (h.2.mul k.2).int (fun x _ => h.1 x) (fun x _ => k.1 x)
def Bd (ψ U : E → ℝ) (t : ℝ) : Prop := Integrable (fun x => U x * ψ x ^ 2) ∧ ∫ x, U x * ψ x ^ 2 ≤ t
lemma Bd.add {s t : ℝ} (h : Bd ψ U s) (k : Bd ψ V t) : Bd ψ (fun x => U x + V x) (s + t) := by
  unfold Bd; simp only [add_mul]; /-> ⊢ Integrable (fun x => U x * ψ x ^ 2 + V x * ψ x ^ 2) volume ∧ ∫ (x : E), U x * ψ x ^ 2 + V x * ψ x ^ 2 ≤ s + t -/ exact ⟨h.1.add k.1, (integral_add h.1 k.1).trans_le (add_le_add h.2 k.2)⟩
lemma Bd.mul {s c : ℝ} (h : Bd ψ U s) (k : 0 ≤ c) : Bd ψ (fun x => c * U x) (c * s) := by
  unfold Bd; simp only [mul_assoc, integral_const_mul]; /-> ⊢ Integrable (fun x => c * (U x * ψ x ^ 2)) volume ∧ c * ∫ (a : E), U a * ψ a ^ 2 ≤ c * s -/ exact ⟨h.1.const_mul c, mul_le_mul_of_nonneg_left h.2 k⟩
lemma Bd.sum {ι : Type} (s : Finset ι) {U : ι → E → ℝ} {t : ι → ℝ} (h : ∀ i ∈ s, Bd ψ (U i) (t i)) : Bd ψ (fun x => ∑ i ∈ s, U i x) (∑ i ∈ s, t i) := by
  unfold Bd; simp only [sum_mul]
  --> ⊢ Integrable (fun x => ∑ i ∈ s, U i x * ψ x ^ 2) volume ∧ ∫ (x : E), ∑ i ∈ s, U i x * ψ x ^ 2 ≤ ∑ i ∈ s, t i
  exact ⟨integrable_finset_sum _ fun i hi => (h i hi).1, (integral_finset_sum _ fun i hi => (h i hi).1).trans_le (sum_le_sum fun i hi => (h i hi).2)⟩
lemma Bd.ae {s : ℝ} (h : Bd ψ U s) (i : Integrable (fun x => V x * ψ x ^ 2)) (k : ∀ᵐ x, V x ≤ U x) : Bd ψ V s :=
  ⟨i, (integral_mono_ae i h.1 (k.mono fun x hx => mul_le_mul_of_nonneg_right hx (sq_nonneg _))).trans h.2⟩
lemma vfield (h : Cc ψ) (v : E) (k : ContDiff ℝ (⊤ : ℕ∞) f) (d : ∀ x, HasDerivAt (fun t : ℝ => f (x + t • v)) (g x) 0) :
    Bd ψ (fun x => g x - f x ^ 2) (∫ x, Dv v ψ x ^ 2) := by
  have kd := k.differentiable (by simp)
  --> kd : Differentiable ℝ f
  obtain rfl : Dv v f = g := funext fun x => (Dv_line kd x v).unique (d x)
  --> ⊢ Bd ψ (fun x => (Dv v) f x - f x ^ 2) (∫ (x : E), (Dv v) ψ x ^ 2)
  have c : Cc (fun x => f x * ψ x) := ⟨k.mul h.1, h.2.mul_left⟩
  have i := h.csq (g := fun x => Dv v f x - f x ^ 2) ((smD k v).continuous.sub (k.continuous.pow 2))
  --> i : Dec fun x => ((Dv v) f x - f x ^ 2) * ψ x ^ 2
  refine ⟨i.int, ?_⟩
  --> ⊢ ∫ (x : E), (fun x => (Dv v) f x - f x ^ 2) x * ψ x ^ 2 ≤ ∫ (x : E), (Dv v) ψ x ^ 2
  have e := ibp v c.h1 h.h1
  --> e : (ip fun x => f x * ψ x) ((Dv v) ψ) = -(ip ((Dv v) fun x => f x * ψ x)) ψ
  have p := ip_pos ((h.D v).dec.add c.dec)
  --> p : 0 ≤ (ip fun x => (Dv v) ψ x + f x * ψ x) fun x => (Dv v) ψ x + f x * ψ x
  rw [Dv_mul v kd h.df, eq_neg_iff_add_eq_zero] at e
  --> e : (ip fun x => f x * ψ x) ((Dv v) ψ) + (ip fun x => (Dv v) f x * ψ x + f x * (Dv v) ψ x) ψ = 0
  rw [← i.II, ← (h.D v).dec.sq.II, ← sub_nonneg, ← add_zero (_ - _)]
  --> ⊢ 0 ≤ ((II fun x => (Dv v) ψ x ^ 2) - II fun x => ((Dv v) f x - f x ^ 2) * ψ x ^ 2) + 0
  refine p.trans_eq ?_
  --> ⊢ ((ip fun x => (Dv v) ψ x + f x * ψ x) fun x => (Dv v) ψ x + f x * ψ x) = …
  rw [← e]; simp only [ip_def, ← II_add, ← II_sub]; /-> ⊢ (II fun x => ((Dv v) ψ x + f x * ψ x) * ((Dv v) ψ x + f x * ψ x)) = II fun x => (Dv v) ψ x ^ 2 - ((Dv v) f x - f x ^ 2) * ψ x ^ 2 + (f x * ψ x * (Dv v) ψ x + ((Dv v) f x * ψ x + f x * (Dv v) ψ x) * ψ x) -/ exact II_congr fun x => by ring
def ee (k : Fin 3) : Space := EuclideanSpace.single k 1
lemma nsq (x : Space) : ‖x‖^2 = ∑ k, x k ^ 2 := by simp [EuclideanSpace.norm_sq_eq]
lemma nsq3 (x : Space) : ‖x‖^2 = x 0 ^ 2 + x 1 ^ 2 + x 2 ^ 2 := by rw [nsq, Fin.sum_univ_three]
lemma radd {G : ℝ → ℝ} {d : ℝ} (r : Space) (k : Fin 3) (h : HasDerivAt G d (‖r‖^2)) :
    HasDerivAt (fun t : ℝ => (r + t • ee k) k * G (‖r + t • ee k‖^2)) (G (‖r‖^2) + 2 * r k ^ 2 * d) 0 := by
  have e (t : ℝ) : ‖r + t • ee k‖^2 = ‖r‖^2 + t * (2 * r k + t) := by fin_cases k <;> simp [nsq3, ee] <;> ring
  have e2 (t : ℝ) : (r + t • ee k) k = r k + t := by simp [ee]
  simp only [e, e2]
  --> ⊢ HasDerivAt (fun t => (r.ofLp k + t) * G (‖r‖ ^ 2 + t * (2 * r.ofLp k + t))) … 0
  have i := hasDerivAt_id' (0:ℝ)
  --> i : HasDerivAt (fun x => x) 1 0
  exact ((i.const_add (r k)).fun_mul (h.comp_of_eq 0 ((i.fun_mul (i.const_add (2 * r k))).const_add (‖r‖^2)) (by simp))).congr_deriv (by simp; /-> ⊢ r.ofLp k * (d * (2 * r.ofLp k)) = 2 * r.ofLp k ^ 2 * d -/ ring)
structure Rel3 (l : E → Space) (v : Fin 3 → E) : Prop where
  sm : ContDiff ℝ (⊤ : ℕ∞) l
  tr : ∀ x k (t : ℝ), l (x + t • v k) = l x + t • ee k
lemma rfield {l : E → Space} {v : Fin 3 → E} (h : Cc ψ) (hl : Rel3 l v) {G G' : ℝ → ℝ} (k : ContDiff ℝ (⊤ : ℕ∞) fun r : Space => G (‖r‖^2))
    (d : ∀ s ≥ 0, HasDerivAt G (G' s) s) :
    Bd ψ (fun x => 3 * G (‖l x‖^2) + 2 * ‖l x‖^2 * G' (‖l x‖^2) - ‖l x‖^2 * G (‖l x‖^2)^2) (∑ k, ∫ x, Dv (v k) ψ x ^ 2) := by
  have := Bd.sum univ fun j _ => vfield (f := fun x => l x j * G (‖l x‖^2)) h (v j) ((contDiff_euclidean.1 hl.1 j).mul (k.comp hl.1))
    (g := fun x => G (‖l x‖^2) + 2 * l x j ^ 2 * G' (‖l x‖^2)) fun x => by simp only [hl.2]; /-> j : Fin 3;  x✝ : j ∈ univ;  x : E  ⊢ HasDerivAt (fun t => (l x + t • ee j).ofLp j * G (‖l x + t • ee j‖ ^ 2)) (G (‖l x‖ ^ 2) + 2 * (l x).ofLp j ^ 2 * G' (‖l x‖ ^ 2)) 0 -/ exact radd _ _ (d _ (sq_nonneg _))
  --> this : Bd ψ (fun x => ∑ i, (G (‖l x‖ ^ 2) + 2 * (l x).ofLp i ^ 2 * G' (‖l x‖ ^ 2) - ((l x).ofLp i * G (‖l x‖ ^ 2)) ^ 2)) (∑ i, ∫ (x : E), (Dv (v i)) ψ x ^ 2)
  convert this using 2 with x
  --> x : E
  --> ⊢ … = ∑ i, (G (‖l x‖ ^ 2) + 2 * (l x).ofLp i ^ 2 * G' (‖l x‖ ^ 2) - ((l x).ofLp i * G (‖l x‖ ^ 2)) ^ 2)
  generalize G (‖l x‖^2) = a; generalize G' (‖l x‖^2) = b; rw [Fin.sum_univ_three, nsq3]; /-> a b : ℝ  ⊢ 3 * a + 2 * ((l x).ofLp 0 ^ 2 + (l x).ofLp 1 ^ 2 + (l x).ofLp 2 ^ 2) * b - ((l x).ofLp 0 ^ 2 + (l x).ofLp 1 ^ 2 + (l x).ofLp 2 ^ 2) * a ^ 2 = a + 2 * (l x).ofLp 0 ^ 2 * b - ((l x).ofLp 0 * a) ^ 2 + (a + 2 * (l x).ofLp 1 ^ 2 * b - ((l x).ofLp 1 * a) ^ 2) + (a + 2 * (l x).ofLp 2 ^ 2 * b - ((l x).ofLp 2 * a) ^ 2) -/ ring
lemma hardy {l : E → Space} {v : Fin 3 → E} (h : Cc ψ) (hl : Rel3 l v) : Bd ψ (fun x => 1 / ‖l x‖^2) (4 * ∑ k, ∫ x, Dv (v k) ψ x ^ 2) := by
  set T := 4 * ∑ k, ∫ x, Dv (v k) ψ x ^ 2
  --> ⊢ Bd ψ (fun x => 1 / ‖l x‖ ^ 2) T
  have lc := hl.1.continuous; have pc := h.1.continuous
  --> lc : Continuous l;  pc : Continuous ψ
  have A (e : ℝ) (he : 0 < e) : Bd ψ (fun x => ‖l x‖^2 / (‖l x‖^2 + e)^2) T := by
    refine ((rfield h hl (G := fun s => (1/2) / (s + e)) (G' := fun s => -(1/2) / (s + e)^2)
      (contDiff_const.div ((contDiff_norm_sq ℝ).add contDiff_const) fun x => by positivity)
      fun s hs => ((hasDerivAt_const s _).fun_div ((hasDerivAt_id' s).add_const e) (by positivity)).congr_deriv (by simp)).mul (c := 4) (by norm_num)).ae
      (h.csq (Continuous.div (by fun_prop) (by fun_prop) fun x => by positivity)).int (.of_forall fun x => ?_)
    --> x : E
    --> ⊢ ‖l x‖ ^ 2 / (‖l x‖ ^ 2 + e) ^ 2 ≤ 4 * (3 * (1 / 2 / (‖l x‖ ^ 2 + e)) + 2 * ‖l x‖ ^ 2 * (-(1 / 2) / (‖l x‖ ^ 2 + e) ^ 2) - ‖l x‖ ^ 2 * (1 / 2 / (‖l x‖ ^ 2 + e)) ^ 2)
    field_simp; /-> ⊢ ‖l x‖ ^ 2 * 2 ^ 2 ≤ 4 * (2 * ((‖l x‖ ^ 2 + e) * 3 + -(‖l x‖ ^ 2 * 2)) - ‖l x‖ ^ 2) -/ nlinarith
  have B (n : ℕ) := A (1/(n+1)) (by positivity)
  --> B : ∀ (n : ℕ), Bd ψ (fun x => ‖l x‖ ^ 2 / (‖l x‖ ^ 2 + 1 / (↑n + 1)) ^ 2) T
  have F : ∫⁻ x, ENNReal.ofReal (1 / ‖l x‖^2 * ψ x ^ 2) ≤ ENNReal.ofReal T := by
    have := lintegral_liminf_le (μ := volume) (u := Filter.atTop) (f := fun (n : ℕ) x => ENNReal.ofReal (‖l x‖^2 / (‖l x‖^2 + 1/(n+1))^2 * ψ x ^ 2)) (fun n => by fun_prop)
    --> this : ∫⁻ (a : E), Filter.liminf (fun i => ENNReal.ofReal (‖l a‖ ^ 2 / (‖l a‖ ^ 2 + 1 / (↑i + 1)) ^ 2 * ψ a ^ 2)) Filter.atTop ≤ Filter.liminf (fun i => ∫⁻ (a : E), ENNReal.ofReal (‖l a‖ ^ 2 / (‖l a‖ ^ 2 + 1 / (↑i + 1)) ^ 2 * ψ a ^ 2)) Filter.atTop
    refine le_trans (le_of_eq (lintegral_congr fun x => (ENNReal.tendsto_ofReal (Filter.Tendsto.mul_const _ ?_)).liminf_eq.symm)) (this.trans (Filter.liminf_le_of_frequently_le' (.of_forall fun n => ?_)))
    --> x : E
    --> ⊢ Filter.Tendsto (fun a => ‖l x‖ ^ 2 / (‖l x‖ ^ 2 + 1 / (↑a + 1)) ^ 2) Filter.atTop (nhds (1 / ‖l x‖ ^ 2))
    · by_cases z : ‖l x‖ = 0
      --> z : ‖l x‖ = 0
      · simp [z]
      --> z : ¬‖l x‖ = 0
      convert (tendsto_const_nhds (x := ‖l x‖^2)).div (((tendsto_one_div_add_atTop_nhds_zero_nat (𝕜 := ℝ)).const_add (‖l x‖^2)).pow 2) (by positivity) using 2
      --> x✝ : ℕ
      --> ⊢ ‖l x‖ ^ 2 / (‖l x‖ ^ 2 + 1 / (↑x✝ + 1)) ^ 2 = ((fun x_1 => ‖l x‖ ^ 2) / fun x_1 => (‖l x‖ ^ 2 + 1 / (↑x_1 + 1)) ^ 2) x✝
      · rfl
      --> ⊢ 1 / ‖l x‖ ^ 2 = ‖l x‖ ^ 2 / (‖l x‖ ^ 2 + 0) ^ 2
      · field_simp; /-> ⊢ (‖l x‖ ^ 2 + 0) ^ 2 = ‖l x‖ ^ 4 -/ ring
    --> n : ℕ
    --> ⊢ ∫⁻ (a : E), ENNReal.ofReal (‖l a‖ ^ 2 / (‖l a‖ ^ 2 + 1 / (↑n + 1)) ^ 2 * ψ a ^ 2) ≤ ENNReal.ofReal T
    · rw [← ofReal_integral_eq_lintegral_ofReal (B n).1 (.of_forall fun x => by positivity)]; /-> ⊢ ENNReal.ofReal (∫ (x : E), (fun x => ‖l x‖ ^ 2 / (‖l x‖ ^ 2 + 1 / (↑n + 1)) ^ 2) x * ψ x ^ 2) ≤ ENNReal.ofReal T -/ exact ENNReal.ofReal_le_ofReal (B n).2
  have p : 0 ≤ᵐ[volume] fun x => 1 / ‖l x‖^2 * ψ x ^ 2 := .of_forall fun x => by positivity
  have i : Integrable fun x => 1 / ‖l x‖^2 * ψ x ^ 2 := ⟨Measurable.aestronglyMeasurable (by fun_prop), (hasFiniteIntegral_iff_ofReal p).2 (F.trans_lt ENNReal.ofReal_lt_top)⟩
  rw [← ofReal_integral_eq_lintegral_ofReal i p, ENNReal.ofReal_le_ofReal_iff (by positivity)] at F
  --> F : ∫ (x : E), 1 / ‖l x‖ ^ 2 * ψ x ^ 2 ≤ T
  exact ⟨i, F⟩
end

end MBase

section MRad
-- deps: Base NRad
open Numerics
def Wt (n : ℕ) (w : ℕ → ℝ) : Prop := (∀ e, 0 ≤ w e) ∧ ∑ e ∈ range n, w e = 1
def Gd (n : ℕ) (w L : ℕ → ℝ) (v : ℝ) : Prop := ∑ e ∈ range n, w e * L e ≤ v
section
variable {n : ℕ} {w L M : ℕ → ℝ} {u v : ℝ}
lemma Gd.add (h : Gd n w L u) (k : Gd n w M v) : Gd n w (fun e => L e + M e) (u + v) := by
  unfold Gd at *; simp only [mul_add, sum_add_distrib]; /-> h : ∑ e ∈ range n, w e * L e ≤ u;  k : ∑ e ∈ range n, w e * M e ≤ v  ⊢ ∑ x ∈ range n, w x * L x + ∑ x ∈ range n, w x * M x ≤ u + v -/ linarith
lemma Gd.sum {m : ℕ} {L : ℕ → ℕ → ℝ} {v : ℕ → ℝ} (h : ∀ i < m, Gd n w (fun e => L e i) (v i)) : Gd n w (fun e => ∑ i ∈ range m, L e i) (∑ i ∈ range m, v i) := by
  unfold Gd at *; simp only [mul_sum]; rw [sum_comm]; /-> h : ∀ i < m, ∑ e ∈ range n, w e * (fun e => L e i) e ≤ v i  ⊢ ∑ y ∈ range m, ∑ x ∈ range n, w x * L x y ≤ ∑ i ∈ range m, v i -/ exact sum_le_sum fun i hi => h i (mem_range.1 hi)
lemma Wt.aff (h : Wt n w) (a b : ℝ) (L : ℕ → ℝ) : ∑ e ∈ range n, w e * (a + b * L e) = a + b * ∑ e ∈ range n, w e * L e := by
  simp only [mul_add, sum_add_distrib, ← sum_mul, h.2, mul_left_comm _ b, ← mul_sum, one_mul]
lemma Wt.le (h : Wt n w) (k : ∀ e < n, L e ≤ M e) : ∑ e ∈ range n, w e * L e ≤ ∑ e ∈ range n, w e * M e :=
  sum_le_sum fun e he => mul_le_mul_of_nonneg_left (k e (mem_range.1 he)) (h.1 e)
lemma Wt.const (h : Wt n w) (c : ℝ) : Gd n w (fun _ => c) c := by simp [Gd, ← sum_mul, h.2]
lemma Gd.fin (g : Gd n w L v) (h : Wt n w) (k : ∀ e < n, u ≤ L e) : u ≤ v :=
  le_trans (by simp [← sum_mul, h.2]) ((h.le k).trans g)
lemma etan (a b : ℝ) : exp a * (1 + (b - a)) ≤ exp b := by
  have := mul_le_mul_of_nonneg_left (add_one_le_exp (b - a)) (exp_pos a).le
  rwa [← exp_add, add_sub_cancel, add_comm] at this
lemma mxmn {c l x u : ℝ} (h : l ≤ x) (k : x ≤ u) : max c 0 * l + min c 0 * u ≤ c * x := by
  rcases le_total c 0 with g | g <;> simp [g] <;> nlinarith
lemma Wt.low (h : Wt n w) {s d t : ℝ} (c m : ℝ) (ht : 0 ≤ t) (a : s ≤ ∑ e ∈ range n, w e * L e) (b : ∑ e ∈ range n, w e * L e ≤ s + d) :
    Gd n w (fun e => low c t (L e) m d) (c * exp (-t * s)) := by
  simp only [Gd, Numerics.low, mul_add, sum_add_distrib, mul_left_comm _ (max c 0), mul_left_comm _ (min c 0), ← mul_sum]
  --> ⊢ max c 0 * ∑ i ∈ range n, w i * (rexp (-t * m) * (1 - t * (L i - m))) + min c 0 * ∑ i ∈ range n, w i * rexp (t * (d - L i)) ≤ c * rexp (-t * s)
  apply mxmn
  --> ⊢ ∑ i ∈ range n, w i * (rexp (-t * m) * (1 - t * (L i - m))) ≤ rexp (-t * s)
  · refine (h.le (M := fun e => exp (-t*m) * (1+t*m) + (-exp (-t*m)*t) * L e) fun e _ => le_of_eq (by ring)).trans ?_
    --> ⊢ ∑ e ∈ range n, w e * (rexp (-t * m) * (1 + t * m) + -rexp (-t * m) * t * L e) ≤ rexp (-t * s)
    rw [h.aff]; /-> ⊢ rexp (-t * m) * (1 + t * m) + -rexp (-t * m) * t * ∑ e ∈ range n, w e * L e ≤ rexp (-t * s) -/ nlinarith [etan (-t*m) (-t*s), mul_le_mul_of_nonneg_left a (mul_nonneg (exp_pos (-t*m)).le ht)]
  --> ⊢ rexp (-t * s) ≤ ∑ i ∈ range n, w i * rexp (t * (d - L i))
  · refine le_trans ?_ (h.le (L := fun e => exp (-t*s) * (1+t*(s+d)) + (-exp (-t*s)*t) * L e) fun e _ => le_trans (le_of_eq (by ring)) (etan (-t*s) _))
    --> ⊢ rexp (-t * s) ≤ ∑ e ∈ range n, w e * (rexp (-t * s) * (1 + t * (s + d)) + -rexp (-t * s) * t * L e)
    rw [h.aff]; /-> ⊢ rexp (-t * s) ≤ rexp (-t * s) * (1 + t * (s + d)) + -rexp (-t * s) * t * ∑ e ∈ range n, w e * L e -/ nlinarith [mul_le_mul_of_nonneg_left b (mul_nonneg (exp_pos (-t*s)).le ht)]
end
lemma linf_le {t a s : ℝ} (c : ℝ) (h : 0 ≤ t) (k : a ≤ s) : linf c t a ≤ c * exp (-t * s) := by
  unfold linf; split_ifs with g
  --> g : t = 0  ⊢ c ≤ c * rexp (-t * s)
  · simp [g]
  --> g : ¬t = 0  ⊢ min c 0 * rexp (-t * a) ≤ c * rexp (-t * s)
  · simpa using mxmn (c := c) (exp_pos (-t*s)).le (exp_le_exp.2 (by nlinarith : -t*s ≤ -t*a))
lemma rg0 (k : ℕ) : 0 ≤ rg k := by unfold rg; /-> ⊢ 0 ≤ if k = 0 then 0 else rexp (↑k / 1000 - 16 - 75e-5 * min (max (↑k - 14500) 0) 22000 + 9e-3 * max (↑k - 41500) 0) -/ positivity
lemma rgp {k : ℕ} (h : k ≠ 0) : 0 < rg k := by simp only [rg, h, if_false]; /-> ⊢ 0 < rexp (↑k / 1000 - 16 - 75e-5 * min (max (↑k - 14500) 0) 22000 + 9e-3 * max (↑k - 41500) 0) -/ positivity
lemma divt (f : ℕ → ℝ) (r : ℝ) (h : f 0 ≤ r) (n : ℕ) : f n ≤ r ∨ ∃ k < n, f k ≤ r ∧ r < f (k+1) := by
  induction n with
  | zero => exact .inl h
  | succ n ih =>
    rcases ih with g | ⟨k, a, b⟩
    · exact (le_or_gt (f (n+1)) r).imp id fun l => ⟨n, by omega, g, l⟩
    · exact .inr ⟨k, by omega, b⟩
lemma ite1 {p : Prop} [Decidable p] (h : (if p then 1 else 0 : ℕ) = 1) : p := by by_contra k; simp [k] at h
lemma rsg_le {p q r a : ℝ} (b : ℝ) (hp : 0 < p) (h : p ≤ r) (k : r ≤ q) (ha : 0 ≤ a) : rsg p q (r^2) a b ≤ a / r^2 + b / r := by
  have hr := hp.trans_le h; have hq := hr.trans_le k
  --> hr : 0 < r;  hq : 0 < q
  rw [rsg, add_assoc, div_eq_mul_one_div a, div_eq_mul_one_div b]
  --> ⊢ a * ((2 * q ^ 2 - r ^ 2) / q ^ 4) + (max b 0 * ((3 * q ^ 2 - r ^ 2) / (2 * q ^ 3)) + min b 0 * ((p ^ 2 + p * q + q ^ 2 - r ^ 2) / (p * q * (p + q)))) ≤ a * (1 / r ^ 2) + b * (1 / r)
  refine add_le_add (mul_le_mul_of_nonneg_left ?_ ha) (mxmn ?_ ?_) <;> rw [div_le_div_iff₀ (by positivity) (by positivity)]
  --> ⊢ (2 * q ^ 2 - r ^ 2) * r ^ 2 ≤ 1 * q ^ 4
  · nlinarith [sq_nonneg (q^2-r^2)]
  --> ⊢ (3 * q ^ 2 - r ^ 2) * r ≤ 1 * (2 * q ^ 3)
  · nlinarith [show 0 ≤ (q-r)^2*(2*q+r) by positivity]
  --> ⊢ 1 * (p * q * (p + q)) ≤ (p ^ 2 + p * q + q ^ 2 - r ^ 2) * r
  · nlinarith [mul_nonneg (mul_nonneg (sub_nonneg.2 h) (sub_nonneg.2 k)) (by positivity : 0 ≤ r+p+q)]
structure RC (r : ℝ) (k : ℕ) (w : ℕ → ℝ) : Prop where
  lt : k < 42501
  wt : Wt 2 w
  tm : ∀ c t, 0 ≤ t → Gd 2 w (fun e => rterm k e c t) (c * exp (-t * r^2))
  sg : 0 < r → ∀ {a b}, rok a b = 1 → Gd 2 w (fun e => rsing k e a b) (a / r^2 + b / r)
lemma rcell {r : ℝ} (hr : 0 ≤ r) : ∃ k w, RC r k w := by
  rcases divt rg r (by simpa [rg]) 42500 with g | ⟨k, l, g, u⟩
  --> g : rg 42500 ≤ r
  · have W : Wt 2 fun _ => 1/2 := ⟨fun _ => by norm_num, by simp⟩
    --> W : Wt 2 fun x => 1 / 2
    have p := rgp (k := 42500) (by omega)
    --> p : 0 < rg 42500
    refine ⟨42500, _, by omega, W, fun c t ht => ?_, fun h a b o => ?_⟩
    --> c t : ℝ;  ht : 0 ≤ t  ⊢ Gd 2 (fun x => 1 / 2) (fun e => rterm 42500 e c t) (c * rexp (-t * r ^ 2))
    · simp only [rterm, if_true]; /-> ⊢ Gd 2 (fun x => 1 / 2) (fun e => linf c t (rg 42500 ^ 2)) (c * rexp (-t * r ^ 2)) -/ exact le_trans (W.const _) (linf_le c ht (by gcongr))
    --> h : 0 < r;  a b : ℝ;  o : rok a b = 1
    --> ⊢ Gd 2 (fun x => 1 / 2) (fun e => rsing 42500 e a b) (a / r ^ 2 + b / r)
    · simp only [rsing, if_true]; refine le_trans (W.const _) ?_
      --> ⊢ min b 0 / rg 42500 ≤ a / r ^ 2 + b / r
      have := mxmn (c := b) (one_div_pos.2 h).le (one_div_le_one_div_of_le p g)
      --> this : max b 0 * 0 + min b 0 * (1 / rg 42500) ≤ b * (1 / r)
      simp only [mul_one_div] at this; /-> this : max b 0 * 0 + min b 0 / rg 42500 ≤ b / r -/ linarith [div_nonneg (ite1 o).1 (sq_nonneg r)]
  --> k : ℕ;  l : k < 42500;  g : rg k ≤ r;  u : r < rg (k + 1)
  · have p := rg0 k
    --> p : 0 ≤ rg k
    obtain ⟨x, y, hx, hy, s, e⟩ : r^2 ∈ segment ℝ (rg k^2) (rg (k+1)^2) := Icc_subset_segment ⟨by gcongr, by gcongr⟩
    simp only [smul_eq_mul] at e
    --> e : x * rg k ^ 2 + y * rg (k + 1) ^ 2 = r ^ 2
    have W : Wt 2 fun e => if e = 0 then x else y := ⟨fun _ => by positivity, by simpa [sum_range_succ]⟩
    refine ⟨k, _, by omega, W, fun c t ht => ?_, fun h a b o => ?_⟩
    --> c t : ℝ;  ht : 0 ≤ t
    --> ⊢ Gd 2 (fun e => if e = 0 then x else y) (fun e => rterm k e c t) (c * rexp (-t * r ^ 2))
    · simp only [rterm, l.ne, if_false]; /-> ⊢ Gd 2 (fun e => if e = 0 then x else y) (fun e => low c t (rg (k + e) ^ 2) (rg k * rg (k + 1)) 0) (c * rexp (-t * r ^ 2)) -/ apply W.low _ _ ht <;> simp [sum_range_succ, e]
    --> h : 0 < r;  a b : ℝ;  o : rok a b = 1
    --> ⊢ Gd 2 (fun e => if e = 0 then x else y) (fun e => rsing k e a b) (a / r ^ 2 + b / r)
    · obtain ⟨o, o'⟩ := ite1 o
      --> o : 0 ≤ a;  o' : 0 ≤ 2 * a + b * rg 1
      simp only [rsing, l.ne, if_false]; by_cases z : k = 0
      --> z : k = 0
      --> ⊢ Gd 2 (fun e => if e = 0 then x else y) (fun e => if k = 0 then a / rg 1 ^ 2 + b / rg 1 else rsg (rg k) (rg (k + 1)) (rg (k + e) ^ 2) a b) (a / r ^ 2 + b / r)
      · subst z; simp only [if_true]; refine le_trans (W.const _) ?_
        --> l : 0 < 42500;  g : rg 0 ≤ r;  u : r < rg (0 + 1);  p : 0 ≤ rg 0
        --> e : x * rg 0 ^ 2 + y * rg (0 + 1) ^ 2 = r ^ 2  ⊢ a / rg 1 ^ 2 + b / rg 1 ≤ a / r ^ 2 + b / r
        have q : 0 < rg 1 := h.trans u
        have d : 0 < rg 1 - r := sub_pos.2 u
        rw [← sub_nonneg, show a / r^2 + b / r - (a / rg 1^2 + b / rg 1) = (rg 1 - r) * (a * (rg 1 - r) + r * (2*a+b*rg 1)) / (r * rg 1)^2 by field_simp; /-> ⊢ (a + r * b) * rg 1 ^ 2 - r ^ 2 * (a + b * rg 1) = (rg 1 - r) * (a * (rg 1 - r) + r * (a * 2 + b * rg 1)) -/ ring]
        --> ⊢ 0 ≤ (rg 1 - r) * (a * (rg 1 - r) + r * (2 * a + b * rg 1)) / (r * rg 1) ^ 2
        positivity
      --> z : ¬k = 0
      --> ⊢ Gd 2 (fun e => if e = 0 then x else y) (fun e => if k = 0 then a / rg 1 ^ 2 + b / rg 1 else rsg (rg k) (rg (k + 1)) (rg (k + e) ^ 2) a b) (a / r ^ 2 + b / r)
      · refine le_trans (le_of_eq ?_) (rsg_le b (rgp z) g u.le o)
        --> ⊢ ∑ e ∈ range 2, (fun e => if e = 0 then x else y) e * … e = rsg (rg k) (rg (k + 1)) (r ^ 2) a b
        obtain rfl : y = 1 - x := by linarith
        --> ⊢ ∑ e ∈ range 2, (fun e => if e = 0 then x else 1 - x) e * … = rsg (rg k) (rg (k + 1)) (r ^ 2) a b
        simp [sum_range_succ, z, ← e, rsg]; ring
def GS (a : ℕ) (s : ℝ) : ℝ := ∑ i ∈ range (gn a), gc a i * exp (-gt a i * s)
lemma gt0 (a i : ℕ) : 0 ≤ gt a i := abs_nonneg _
lemma RC.gs {r k w} (h : RC r k w) (c : ℝ) (a : ℕ) : Gd 2 w (fun e => rsum k e c a) (c * GS a (r^2)) := by
  simp only [GS, mul_sum, ← mul_assoc]; /-> ⊢ Gd 2 w (fun e => rsum k e c a) (∑ x ∈ range (gn a), c * gc a x * rexp (-gt a x * r ^ 2)) -/ exact .sum fun i _ => h.tm _ _ (gt0 _ _)
lemma RC.fin {r k w v} {L : ℕ → ℕ → ℝ} (h : RC r k w) (f : ∀ k < 42501, ∀ e < 2, 0 ≤ L k e) (g : Gd 2 w (fun e => L k e) v) : 0 ≤ v := g.fin h.wt (f k h.lt)
def Inc (x z h a b : ℝ) : Prop := x ≤ a ∧ a ≤ x + h ∧ z ≤ b ∧ b ≤ z + h
structure CC (x z h a b : ℝ) (w : ℕ → ℝ) : Prop where
  wt : Wt 4 w
  ln : ∀ p q, ∑ e ∈ range 4, w e * (p * (x + h * (e % 2 : ℕ)) + q * (z + h * (e / 2 : ℕ))) = p * a + q * b
  tm : ∀ c t d, 0 ≤ t → Gd 4 w (fun e => cterm x z h e c t d) (c * exp (-t * (a^2 + (b - d)^2)))
lemma seg1 {x h a : ℝ} (p : x ≤ a) (q : a ≤ x + h) : ∃ u, 0 ≤ u ∧ 0 ≤ 1 - u ∧ a = x + h * u := by
  obtain ⟨v, u, hv, hu, s, e⟩ : a ∈ segment ℝ x (x+h) := Icc_subset_segment ⟨p, q⟩
  exact ⟨u, hu, by linarith, by simp only [smul_eq_mul] at e; /-> e : v * x + u * (x + h) = a  ⊢ a = x + h * u -/ linear_combination x * s - e⟩
lemma Inc.cc {x z h a b : ℝ} (i : Inc x z h a b) : ∃ w, CC x z h a b w := by
  obtain ⟨u, u0, u1, rfl⟩ := seg1 i.1 i.2.1
  --> u : ℝ;  u0 : 0 ≤ u;  u1 : 0 ≤ 1 - u;  i : Inc x z h (x + h * u) b  ⊢ ∃ w, CC x z h (x + h * u) b w
  obtain ⟨v, v0, v1, rfl⟩ := seg1 i.2.2.1 i.2.2.2
  --> v : ℝ;  v0 : 0 ≤ v;  v1 : 0 ≤ 1 - v;  i : Inc x z h (x + h * u) (z + h * v)
  --> ⊢ ∃ w, CC x z h (x + h * u) (z + h * v) w
  have W : Wt 4 fun e => (if e % 2 = 0 then 1-u else u) * (if e / 2 = 0 then 1-v else v) := ⟨fun _ => by positivity, by simp [sum_range_succ]; /-> ⊢ (1 - u) * (1 - v) + u * (1 - v) + (1 - u) * v + u * v = 1 -/ ring⟩
  refine ⟨_, W, fun p q => by simp [sum_range_succ]; ring, fun c t d ht => W.low _ _ ht ?_ ?_⟩ <;> simp [sum_range_succ]
  --> c t d : ℝ;  ht : 0 ≤ t
  --> ⊢ (x + h * u) ^ 2 + (z + h * v - d) ^ 2 ≤ (1 - u) * (1 - v) * (x ^ 2 + (z - d) ^ 2) + u * (1 - v) * ((x + h) ^ 2 + (z - d) ^ 2) + (1 - u) * v * (x ^ 2 + (z + h - d) ^ 2) + u * v * ((x + h) ^ 2 + (z + h - d) ^ 2)
  · linarith [show 0 ≤ h^2 * (u*(1-u)+v*(1-v)) by positivity]
  --> c t d : ℝ;  ht : 0 ≤ t
  --> ⊢ (1 - u) * (1 - v) * (x ^ 2 + (z - d) ^ 2) + u * (1 - v) * ((x + h) ^ 2 + (z - d) ^ 2) + (1 - u) * v * (x ^ 2 + (z + h - d) ^ 2) + u * v * ((x + h) ^ 2 + (z + h - d) ^ 2) ≤ (x + h * u) ^ 2 + (z + h * v - d) ^ 2 + h ^ 2 / 2
  · linarith [show 0 ≤ h^2 * ((u-1/2)^2+(v-1/2)^2) by positivity]
lemma qtree {ok : ℝ → ℝ → ℝ → ℕ} {q : ℕ → ℝ → ℝ → ℝ → ℕ}
    (e : ∀ d x z h, q d x z h = if ok x z h = 1 then 1 else if d = 0 then 0 else q (d-1) x z (h/2) * q (d-1) (x+h/2) z (h/2) * q (d-1) x (z+h/2) (h/2) * q (d-1) (x+h/2) (z+h/2) (h/2))
    {a b : ℝ} (d : ℕ) : ∀ {x z h}, q d x z h = 1 → Inc x z h a b → ∃ x z h, ok x z h = 1 ∧ Inc x z h a b := by
  induction d with
  --> ⊢ ∀ {x z h : ℝ}, q 0 x z h = 1 → Inc x z h a b → ∃ x z h, ok x z h = 1 ∧ Inc x z h a b
  | zero => intro x z h o i; rw [e] at o; /-> x z h : ℝ;  o : (if ok x z h = 1 then 1 else if 0 = 0 then 0 else q (0 - 1) x z (h / 2) * q (0 - 1) (x + h / 2) z (h / 2) * q (0 - 1) x (z + h / 2) (h / 2) * q (0 - 1) (x + h / 2) (z + h / 2) (h / 2)) = 1;  i : Inc x z h a b -/ exact ⟨x, z, h, by simpa using o, i⟩
  | succ d ih =>
    --> ih : ∀ {x z h : ℝ}, q d x z h = 1 → Inc x z h a b → ∃ x z h, ok x z h = 1 ∧ Inc x z h a b
    --> ⊢ ∀ {x z h : ℝ}, q (d + 1) x z h = 1 → Inc x z h a b → ∃ x z h, ok x z h = 1 ∧ Inc x z h a b
    intro x z h o i; by_cases k : ok x z h = 1
    --> x z h : ℝ;  o : q (d + 1) x z h = 1;  i : Inc x z h a b;  k : ok x z h = 1
    · exact ⟨x, z, h, k, i⟩
    --> x z h : ℝ;  o : q (d + 1) x z h = 1;  i : Inc x z h a b;  k : ¬ok x z h = 1
    rw [e] at o; simp [k] at o; obtain ⟨⟨⟨o1, o2⟩, o3⟩, o4⟩ := o; obtain ⟨_, _, _, _⟩ := i
    --> o4 : q d (x + h / 2) (z + h / 2) (h / 2) = 1;  o3 : q d x (z + h / 2) (h / 2) = 1
    --> o1 : q d x z (h / 2) = 1;  o2 : q d (x + h / 2) z (h / 2) = 1;  left✝² : x ≤ a;  left✝¹ : a ≤ x + h
    --> left✝ : z ≤ b;  right✝ : b ≤ z + h
    rcases le_total a (x+h/2) with _ | _ <;> rcases le_total b (z+h/2) with _ | _
    --> h✝¹ : a ≤ x + h / 2;  h✝ : b ≤ z + h / 2
    exacts [ih o1 (by refine ⟨?_,?_,?_,?_⟩ <;> linarith), ih o3 (by refine ⟨?_,?_,?_,?_⟩ <;> linarith), ih o2 (by refine ⟨?_,?_,?_,?_⟩ <;> linarith), ih o4 (by refine ⟨?_,?_,?_,?_⟩ <;> linarith)]

end MRad

section MGauss
-- deps: Base Rad NGauss
open Numerics
lemma tn_succ (i : ℕ) : tn (i+1) = tn i+(i+1) := by
  unfold tn; rw [show (i+1)*(i+1+1) = i*(i+1)+2*(i+1) by ring]; omega
lemma tn_mono : Monotone tn := monotone_nat_of_le_succ fun i => by rw [tn_succ]; omega
lemma ta_spec (p : ℕ) : tn (ta p) ≤ p ∧ p < tn (ta p+1) := by
  unfold ta tchk; split_ifs with h
  --> h : tn (tfast p 0 8192 14) ≤ p ∧ p < tn (tfast p 0 8192 14 + 1)
  --> ⊢ tn (tfast p 0 8192 14) ≤ p ∧ p < tn (tfast p 0 8192 14 + 1)
  · exact h
  --> h : ¬(tn (tfast p 0 8192 14) ≤ p ∧ p < tn (tfast p 0 8192 14 + 1))
  --> ⊢ tn (tslow p) ≤ p ∧ p < tn (tslow p + 1)
  clear h
  induction p with
  --> ⊢ tn (tslow 0) ≤ 0 ∧ 0 < tn (tslow 0 + 1)
  | zero => rw [tslow]; /-> ⊢ tn (if 0 = 0 then 0 else if tn (tslow (0 - 1) + 1) ≤ 0 then tslow (0 - 1) + 1 else tslow (0 - 1)) ≤ 0 ∧ 0 < tn ((if 0 = 0 then 0 else if tn (tslow (0 - 1) + 1) ≤ 0 then tslow (0 - 1) + 1 else tslow (0 - 1)) + 1) -/ simp [tn]
  | succ p ih =>
    --> ih : tn (tslow p) ≤ p ∧ p < tn (tslow p + 1)
    --> ⊢ tn (tslow (p + 1)) ≤ p + 1 ∧ p + 1 < tn (tslow (p + 1) + 1)
    rw [tslow]; simp only [Nat.add_sub_cancel, Nat.succ_ne_zero, if_false, dite_eq_ite]
    --> ⊢ tn (if tn (tslow p + 1) ≤ p + 1 then tslow p + 1 else tslow p) ≤ p + 1 ∧ p + 1 < tn ((if tn (tslow p + 1) ≤ p + 1 then tslow p + 1 else tslow p) + 1)
    split_ifs with h <;> simp only [tn_succ] at * <;> omega
lemma sym2 {α : Type*} (f : ℕ → ℕ → α) (h : ∀ i j, f i j = f j i) (i j : ℕ) : f (ta (tri i j)) (tb (tri i j)) = f i j := by
  have a : ta (tri i j) = max i j := by
    have s := ta_spec (tri i j)
    --> s : tn (ta (tri i j)) ≤ tri i j ∧ tri i j < tn (ta (tri i j) + 1)
    have e : tri i j = tn (max i j)+min i j := rfl
    have := tn_succ (max i j)
    --> this : tn (max i j + 1) = tn (max i j) + (max i j + 1)
    rcases lt_trichotomy (ta (tri i j)) (max i j) with l | l | l
    --> l : ta (tri i j) < max i j
    · have := tn_mono (show _+1 ≤ _ from l); /-> this : tn (ta (tri i j) + 1) ≤ tn (max i j) -/ omega
    --> l : ta (tri i j) = max i j
    · exact l
    --> l : max i j < ta (tri i j)
    · have := tn_mono (show _+1 ≤ _ from l); /-> this : tn (max i j + 1) ≤ tn (ta (tri i j)) -/ omega
  rw [tb, a, tri, Nat.add_sub_cancel_left]
  --> ⊢ f (max i j) (min i j) = f i j
  rcases le_total i j with l | l <;> simp [l, h i j]
def Lm (p : ℝ) : ℕ → ℝ → ℝ
  | 0, x => exp (-p*x^2)
  | n+1, x => 2*p*(x*Lm p n x-n*Lm p (n-1) x)
lemma ind2 {P : ℕ → Prop} (z : P 0) (s : ∀ n, P n → P (n-1) → P (n+1)) (n : ℕ) : P n := by
  induction n using Nat.strong_induction_on with
  | _ n ih => cases n with
    | zero => exact z
    | succ n => exact s n (ih _ (by omega)) (ih _ (by omega))
lemma Lm_d (p : ℝ) (n : ℕ) (x : ℝ) : HasDerivAt (fun x => Lm p n x) (-Lm p (n+1) x) x := by
  induction n using ind2 with
  --> ⊢ HasDerivAt (fun x => Lm p 0 x) (-Lm p (0 + 1) x) x
  | z => simp only [Lm]; /-> ⊢ HasDerivAt (fun x => rexp (-p * x ^ 2)) (-(2 * p * (x * rexp (-p * x ^ 2) - ↑0 * Lm p (0 - 1) x))) x -/ exact ((hasDerivAt_pow 2 x).const_mul (-p)).exp.congr_deriv (by simp; /-> ⊢ rexp (-(p * x ^ 2)) * (p * (2 * x)) = 2 * p * (x * rexp (-(p * x ^ 2))) -/ ring)
  | s n a b =>
    --> a : HasDerivAt (fun x => Lm p n x) (-Lm p (n + 1) x) x
    --> b : HasDerivAt (fun x => Lm p (n - 1) x) (-Lm p (n - 1 + 1) x) x
    --> ⊢ HasDerivAt (fun x => Lm p (n + 1) x) (-Lm p (n + 1 + 1) x) x
    rw [Lm.eq_2 p x (n+1), show (fun x => Lm p (n+1) x) = _ from funext fun x => Lm.eq_2 p x n]
    --> ⊢ HasDerivAt (fun x => 2 * p * (x * Lm p n x - ↑n * Lm p (n - 1) x)) (-(2 * p * (x * Lm p (n + 1) x - ↑(n + 1) * Lm p (n + 1 - 1) x))) x
    refine ((((hasDerivAt_id' x).fun_mul a).fun_sub (b.const_mul (n:ℝ))).const_mul (2*p)).congr_deriv ?_
    --> ⊢ 2 * p * (1 * Lm p n x + x * -Lm p (n + 1) x - ↑n * -Lm p (n - 1 + 1) x) = -…
    cases n <;> (try simp only [Nat.add_sub_cancel]) <;> push_cast <;> ring
lemma Lm_neg (p : ℝ) (n : ℕ) (x : ℝ) : Lm p n (-x) = (-1)^n*Lm p n x := by
  induction n using ind2 with
  | z => simp [Lm]
  | s n a b => rw [Lm, Lm, a, b]; cases n <;> (try simp only [Nat.add_sub_cancel]) <;> push_cast <;> ring
lemma Lm_poly (p d : ℝ) (n : ℕ) : ∀ N, n < N → Lm p n d = ∑ j ∈ range N, hs n j*d^(2*j-n)*(p^j*exp (-p*d^2)) := by
  have z : ∀ n j, 2*j < n → hs n j = 0 := fun n j h => by rw [hs]; /-> j : ℕ;  h : 2 * j < n  ⊢ (if 2 * j < n then 0 else if n = 0 then ↑(if j = 0 then 1 else 0) else 2 * (hs (n - 1) (j - 1) - ↑(n - 1) * hs (n - 2) (j - 1))) = 0 -/ simp [h]
  induction n using ind2 with
  --> ⊢ ∀ (N : ℕ), 0 < N → Lm p 0 d = ∑ j ∈ range N, hs 0 j * d ^ (2 * j - 0) * (p ^ j * rexp (-p * d ^ 2))
  | z => intro N h; unfold hs; /-> N : ℕ;  h : 0 < N  ⊢ Lm p 0 d = ∑ x ∈ range N, (if 2 * x < 0 then 0 else if 0 = 0 then ↑(if x = 0 then 1 else 0) else 2 * (hs (0 - 1) (x - 1) - ↑(0 - 1) * hs (0 - 2) (x - 1))) * d ^ (2 * x - 0) * (p ^ x * rexp (-p * d ^ 2)) -/ simp [Lm, h]
  | s n a b =>
    --> a : ∀ (N : ℕ), n < N → Lm p n d = ∑ j ∈ range N, hs n j * d ^ (2 * j - n) * (p ^ j * rexp (-p * d ^ 2))
    --> b : ∀ (N : ℕ), n - 1 < N → Lm p (n - 1) d = ∑ j ∈ range N, hs (n - 1) j * d ^ (2 * j - (n - 1)) * (p ^ j * rexp (-p * d ^ 2))
    --> ⊢ ∀ (N : ℕ), n + 1 < N → Lm p (n + 1) d = ∑ j ∈ range N, hs (n + 1) j * d ^ (2 * j - (n + 1)) * (p ^ j * rexp (-p * d ^ 2))
    rintro (_|N) h; /-> h : n + 1 < 0  ⊢ Lm p (n + 1) d = ∑ j ∈ range 0, hs (n + 1) j * d ^ (2 * j - (n + 1)) * (p ^ j * rexp (-p * d ^ 2)) -/ omega
    --> N : ℕ;  h : n + 1 < N + 1
    --> ⊢ Lm p (n + 1) d = ∑ j ∈ range (N + 1), hs (n + 1) j * d ^ (2 * j - (n + 1)) * (p ^ j * rexp (-p * d ^ 2))
    rw [Lm, a N (by omega), b N (by omega), sum_range_succ', z (n+1) 0 (by omega)]
    --> ⊢ 2 * p * (d * ∑ j ∈ range N, hs n j * d ^ (2 * j - n) * (p ^ j * rexp (-p * d ^ 2)) - ↑n * ∑ j ∈ range N, hs (n - 1) j * d ^ (2 * j - (n - 1)) * (p ^ j * rexp (-p * d ^ 2))) = ∑ k ∈ range N, hs (n + 1) (k + 1) * d ^ (2 * (k + 1) - (n + 1)) * (p ^ (k + 1) * rexp (-p * d ^ 2)) + 0 * d ^ (2 * 0 - (n + 1)) * (p ^ 0 * rexp (-p * d ^ 2))
    simp only [mul_sum, ← sum_sub_distrib, zero_mul, add_zero]
    --> ⊢ ∑ i ∈ range N, 2 * p * (d * (hs n i * d ^ (2 * i - n) * (p ^ i * rexp (-p * d ^ 2))) - ↑n * (hs (n - 1) i * d ^ (2 * i - (n - 1)) * (p ^ i * rexp (-p * d ^ 2)))) = …
    refine sum_congr rfl fun j _ => ?_
    --> j : ℕ;  x✝ : j ∈ range N
    --> ⊢ 2 * p * (d * (hs n j * d ^ (2 * j - n) * (p ^ j * rexp (-p * d ^ 2))) - ↑n * (hs (n - 1) j * d ^ (2 * j - (n - 1)) * (p ^ j * rexp (-p * d ^ 2)))) = hs (n + 1) (j + 1) * d ^ (2 * (j + 1) - (n + 1)) * (p ^ (j + 1) * rexp (-p * d ^ 2))
    have e : hs (n+1) (j+1) = 2*(hs n j-n*hs (n-1) j) := by
      by_cases l : 2*(j+1) < n+1
      --> l : 2 * (j + 1) < n + 1
      · rw [z _ _ l, z n j (by omega), z (n-1) j (by omega)]; /-> ⊢ 0 = 2 * (0 - ↑n * 0) -/ simp
      --> l : ¬2 * (j + 1) < n + 1
      · rw [hs.eq_1 (n+1)]; simp only [l]; /-> ⊢ (if False then 0 else if n + 1 = 0 then ↑(if j + 1 = 0 then 1 else 0) else 2 * (hs (n + 1 - 1) (j + 1 - 1) - ↑(n + 1 - 1) * hs (n + 1 - 2) (j + 1 - 1))) = 2 * (hs n j - ↑n * hs (n - 1) j) -/ simp
    have e1 : hs n j*d^(2*(j+1)-(n+1)) = hs n j*d^(2*j-n)*d := by
      by_cases l : 2*j < n
      --> l : 2 * j < n
      · simp [z _ _ l]
      --> l : ¬2 * j < n
      · rw [show 2*(j+1)-(n+1) = 2*j-n+1 by omega]; /-> ⊢ hs n j * d ^ (2 * j - n + 1) = hs n j * d ^ (2 * j - n) * d -/ ring
    have e2 : n*d^(2*(j+1)-(n+1)) = n*d^(2*j-(n-1)) := by
      cases n; simp; congr 2; omega
    rw [e]; /-> ⊢ … = 2 * (hs n j - ↑n * hs (n - 1) j) * d ^ (2 * (j + 1) - (n + 1)) * (p ^ (j + 1) * rexp (-p * d ^ 2)) -/ linear_combination (-2*p^(j+1)*exp (-p*d^2))*(e1-hs (n-1) j*e2)
section
variable {E : Type} [NormedAddCommGroup E] [NormedSpace ℝ E]
lemma decG {a : ℝ} (h : 0 < a) (c : E) : Dec fun x : E => exp (-a*‖x-c‖^2) := by
  refine ⟨by fun_prop, a/2, by positivity, exp (a*‖c‖^2), fun x => ?_⟩
  --> x : E  ⊢ |(fun x => rexp (-a * ‖x - c‖ ^ 2)) x| ≤ rexp (a * ‖c‖ ^ 2) * rexp (-(a / 2) * ‖x‖ ^ 2)
  rw [abs_of_pos (exp_pos _), ← exp_add, exp_le_exp]
  --> ⊢ -a * ‖x - c‖ ^ 2 ≤ a * ‖c‖ ^ 2 + -(a / 2) * ‖x‖ ^ 2
  have : ‖x‖^2 ≤ (‖x-c‖+‖c‖)^2 := by gcongr; /-> ⊢ ‖x‖ ≤ ‖x - c‖ + ‖c‖ -/ exact norm_le_norm_sub_add x c
  nlinarith [mul_nonneg h.le (sq_nonneg (‖x-c‖-‖c‖))]
lemma expb {a s : ℝ} (h : 0 ≤ a) (k : 0 ≤ s) : |exp (-a*s)| ≤ 1 := by
  rw [abs_of_pos (exp_pos _), exp_le_one_iff]; /-> ⊢ -a * s ≤ 0 -/ nlinarith
lemma tmB {f : E → ℝ} (c : Continuous f) (C : ℝ) (h : ∀ x, |f x| ≤ C) : Tm f :=
  ⟨c, fun a ha => ⟨C, fun x => (h x).trans (le_mul_of_one_le_right ((abs_nonneg _).trans (h x)) (one_le_exp (by positivity)))⟩⟩
end
@[fun_prop] lemma tmid : Tm fun x : ℝ => x := Tm.clm (ContinuousLinearMap.id ℝ ℝ)
@[fun_prop] lemma tmco (k : Fin 3) : Tm fun x : Space => x k := Tm.clm (EuclideanSpace.proj k : Space →L[ℝ] ℝ)
lemma Lm_dec {p : ℝ} (h : 0 < p) (P : ℝ) (n : ℕ) : Dec fun x => Lm p n (x-P) := by
  induction n using ind2 with
  --> ⊢ Dec fun x => Lm p 0 (x - P)
  | z => simpa [Lm] using decG h P
  --> a : Dec fun x => Lm p n (x - P);  b : Dec fun x => Lm p (n - 1) (x - P)
  --> ⊢ Dec fun x => Lm p (n + 1) (x - P)
  | s n a b => simp only [Lm]; /-> ⊢ Dec fun x => 2 * p * ((x - P) * Lm p n (x - P) - ↑n * Lm p (n - 1) (x - P)) -/ exact ((Dec.tmul (by fun_prop) a).sub (b.smul _)).smul _
lemma Lm_tm {p : ℝ} (h : 0 ≤ p) (P : ℝ) (n : ℕ) : Tm fun x => Lm p n (P-x) := by
  induction n using ind2 with
  --> ⊢ Tm fun x => Lm p 0 (P - x)
  | z => simp only [Lm]; /-> ⊢ Tm fun x => rexp (-p * (P - x) ^ 2) -/ exact tmB (by fun_prop) 1 fun x => expb h (sq_nonneg _)
  --> a : Tm fun x => Lm p n (P - x);  b : Tm fun x => Lm p (n - 1) (P - x)
  --> ⊢ Tm fun x => Lm p (n + 1) (P - x)
  | s n a b => simp only [Lm]; /-> ⊢ Tm fun x => 2 * p * ((P - x) * Lm p n (P - x) - ↑n * Lm p (n - 1) (P - x)) -/ exact (Tm.const _).mul ((Tm.mul (by fun_prop) a).sub ((Tm.const _).mul b))
lemma Lm_conv {p q : ℝ} (hp : 0 < p) (hq : 0 ≤ q) (P y : ℝ) (a b : ℕ) :
    II (fun x => Lm p a (x-P)*Lm q b (y-x)) = √(π/(p+q))*Lm (p*q/(p+q)) (a+b) (y-P) := by
  have I := fun a b => ((Lm_dec hp P a).mult (Lm_tm hq y b)).int
  --> I : ∀ (a b : ℕ), Integrable (fun x => Lm p a (x - P) * Lm q b (y - x)) volume
  have s : ∀ a b, II (fun x => Lm p a (x-P)*Lm q (b+1) (y-x)) = II (fun x => Lm p (a+1) (x-P)*Lm q b (y-x)) := by
    intro a b
    rw [II_eq (I _ _), II_eq (I _ _), ← sub_eq_zero, ← integral_sub (I _ _) (I _ _)]
    --> ⊢ ∫ (a_1 : ℝ), Lm p a (a_1 - P) * Lm q (b + 1) (y - a_1) - Lm p (a + 1) (a_1 - P) * Lm q b (y - a_1) = 0
    refine integral_eq_zero_of_hasDerivAt_of_integrable (fun x => ?_) ((I _ _).sub (I _ _)) (I a b)
    --> x : ℝ
    --> ⊢ HasDerivAt (fun x => Lm p a (x - P) * Lm q b (y - x)) (Lm p a (x - P) * Lm q (b + 1) (y - x) - Lm p (a + 1) (x - P) * Lm q b (y - x)) x
    exact (((Lm_d p a _).comp_sub_const x P).fun_mul ((Lm_d q b _).comp_const_sub y x)).congr_deriv (by ring)
  have pq : p+q ≠ 0 := by positivity
  induction b generalizing a with
  --> ih : ∀ (a : ℕ), (II fun x => Lm p a (x - P) * Lm q b (y - x)) = √(π / (p + q)) * Lm (p * q / (p + q)) (a + b) (y - P)
  --> ⊢ (II fun x => Lm p a (x - P) * Lm q (b + 1) (y - x)) = √(π / (p + q)) * Lm (p * q / (p + q)) (a + (b + 1)) (y - P)
  | succ b ih => rw [s, ih]; congr 2; /-> ⊢ a + 1 + b = a + (b + 1) -/ omega
  | zero =>
    --> ⊢ (II fun x => Lm p a (x - P) * Lm q 0 (y - x)) = √(π / (p + q)) * Lm (p * q / (p + q)) (a + 0) (y - P)
    rw [add_zero]
    --> ⊢ (II fun x => Lm p a (x - P) * Lm q 0 (y - x)) = √(π / (p + q)) * Lm (p * q / (p + q)) a (y - P)
    induction a using ind2 with
    | z =>
      --> ⊢ (II fun x => Lm p 0 (x - P) * Lm q 0 (y - x)) = √(π / (p + q)) * Lm (p * q / (p + q)) 0 (y - P)
      have : ∀ x, Lm p 0 (x-P)*Lm q 0 (y-x) = exp (-(p+q)*(x-(p*P+q*y)/(p+q))^2)*Lm (p*q/(p+q)) 0 (y-P) := by
        intro x; simp only [Lm, ← exp_add]; congr 1; field_simp; /-> x : ℝ  ⊢ (-(p * (x - P) ^ 2) + -(q * (y - x) ^ 2)) * (p + q) = -(x * (p + q) - (p * P + q * y)) ^ 2 + -(p * q * (y - P) ^ 2) -/ ring
      rw [II_eq (I _ _)]; simp only [this]
      --> ⊢ ∫ (x : ℝ), rexp (-(p + q) * (x - (p * P + q * y) / (p + q)) ^ 2) * Lm (p * q / (p + q)) 0 (y - P) = …
      rw [integral_mul_const, integral_sub_right_eq_self (fun x => exp (-(p+q)*x^2)), integral_gaussian]
    | s n A B =>
      --> n : ℕ
      --> A : (II fun x => Lm p n (x - P) * Lm q 0 (y - x)) = √(π / (p + q)) * Lm (p * q / (p + q)) n (y - P)
      --> B : (II fun x => Lm p (n - 1) (x - P) * Lm q 0 (y - x)) = √(π / (p + q)) * Lm (p * q / (p + q)) (n - 1) (y - P)
      --> ⊢ (II fun x => Lm p (n + 1) (x - P) * Lm q 0 (y - x)) = √(π / (p + q)) * Lm (p * q / (p + q)) (n + 1) (y - P)
      have : II (fun x => q*(Lm p (n+1) (x-P)*Lm q 0 (y-x))+p*(Lm p n (x-P)*Lm q (0+1) (y-x))) = II (fun x => 2*p*q*(y-P)*(Lm p n (x-P)*Lm q 0 (y-x))-2*p*q*n*(Lm p (n-1) (x-P)*Lm q 0 (y-x))) := by
        congr 1; funext x; simp only [Lm]; push_cast; /-> x : ℝ  ⊢ q * (2 * p * ((x - P) * Lm p n (x - P) - ↑n * Lm p (n - 1) (x - P)) * rexp (-q * (y - x) ^ 2)) + p * (Lm p n (x - P) * (2 * q * ((y - x) * rexp (-q * (y - x) ^ 2) - 0 * Lm q 0 (y - x)))) = 2 * p * q * (y - P) * (Lm p n (x - P) * rexp (-q * (y - x) ^ 2)) - 2 * p * q * ↑n * (Lm p (n - 1) (x - P) * rexp (-q * (y - x) ^ 2)) -/ ring
      simp only [II_add, II_sub, II_mul, s, A, B] at this
      --> this : ((q * II fun x => Lm p (n + 1) (x - P) * Lm q 0 (y - x)) + p * II fun x => Lm p (n + 1) (x - P) * Lm q 0 (y - x)) = 2 * p * q * (y - P) * (√(π / (p + q)) * Lm (p * q / (p + q)) n (y - P)) - 2 * p * q * ↑n * (√(π / (p + q)) * Lm (p * q / (p + q)) (n - 1) (y - P))
      rw [Lm.eq_2 _ (y-P)]; apply mul_left_cancel₀ pq
      --> ⊢ ((p + q) * II …) = (p + q) * (√(π / (p + q)) * (2 * (p * q / (p + q)) * ((y - P) * Lm (p * q / (p + q)) n (y - P) - ↑n * Lm (p * q / (p + q)) (n - 1) (y - P))))
      generalize Lm (p*q/(p+q)) = F at *
      --> F : ℕ → ℝ → ℝ;  A : (II fun x => Lm p n (x - P) * Lm q 0 (y - x)) = √(π / (p + q)) * F n (y - P)
      --> B : (II fun x => Lm p (n - 1) (x - P) * Lm q 0 (y - x)) = √(π / (p + q)) * F (n - 1) (y - P)
      --> this : … = 2 * p * q * (y - P) * (√(π / (p + q)) * F n (y - P)) - 2 * p * q * ↑n * (√(π / (p + q)) * F (n - 1) (y - P))
      --> ⊢ … = (p + q) * (√(π / (p + q)) * (2 * (p * q / (p + q)) * ((y - P) * F n (y - P) - ↑n * F (n - 1) (y - P))))
      rw [show (p+q)*II (fun x => Lm p (n+1) (x-P)*Lm q 0 (y-x)) = _ from Eq.trans (by ring) this]; /-> ⊢ 2 * p * q * (y - P) * (√(π / (p + q)) * F n (y - P)) - 2 * p * q * ↑n * (√(π / (p + q)) * F (n - 1) (y - P)) = … -/ field_simp
lemma ef_spec {p : ℝ} (h : p ≠ 0) (u v x : ℝ) (i n : ℕ) :
    (x+u)^(min n i)*(x+v)^(n-i)*Lm p 0 x = ∑ a ∈ range (n+1), ef p u v i n a*Lm p a x := by
  have z : ∀ n a, n < a → ef p u v i n a = 0 := fun n a h => by rw [ef]; /-> a : ℕ;  h : n < a  ⊢ (if a > n then 0 else if n = 0 then 1 else (if a = 0 then 0 else ef p u v i (n - 1) (a - 1) / (2 * p)) + (if n ≤ i then u else v) * ef p u v i (n - 1) a + ↑(a + 1) * ef p u v i (n - 1) (a + 1)) = 0 -/ simp [h]
  induction n with
  --> ⊢ (x + u) ^ min 0 i * (x + v) ^ (0 - i) * Lm p 0 x = ∑ a ∈ range (0 + 1), ef p u v i 0 a * Lm p a x
  | zero => unfold ef; /-> ⊢ … = ∑ x_1 ∈ range (0 + 1), (if x_1 > 0 then 0 else if 0 = 0 then 1 else (if x_1 = 0 then 0 else ef p u v i (0 - 1) (x_1 - 1) / (2 * p)) + (if 0 ≤ i then u else v) * ef p u v i (0 - 1) x_1 + ↑(x_1 + 1) * ef p u v i (0 - 1) (x_1 + 1)) * Lm p x_1 x -/ simp
  | succ n ih =>
    --> ih : (x + u) ^ min n i * (x + v) ^ (n - i) * Lm p 0 x = ∑ a ∈ range (n + 1), ef p u v i n a * Lm p a x
    --> ⊢ (x + u) ^ min (n + 1) i * (x + v) ^ (n + 1 - i) * Lm p 0 x = ∑ a ∈ range (n + 1 + 1), ef p u v i (n + 1) a * Lm p a x
    set s := if n+1 ≤ i then u else v with hs
    have e : (x+u)^(min (n+1) i)*(x+v)^(n+1-i)*Lm p 0 x = (x+s)*((x+u)^(min n i)*(x+v)^(n-i)*Lm p 0 x) := by
      rw [hs]; split_ifs
      --> h✝ : n + 1 ≤ i
      --> ⊢ (x + u) ^ min (n + 1) i * (x + v) ^ (n + 1 - i) * Lm p 0 x = (x + u) * ((x + u) ^ min n i * (x + v) ^ (n - i) * Lm p 0 x)
      · rw [show min (n+1) i = min n i+1 by omega, show n+1-i = n-i by omega]; /-> ⊢ (x + u) ^ (min n i + 1) * (x + v) ^ (n - i) * Lm p 0 x = … -/ ring
      --> h✝ : ¬n + 1 ≤ i
      --> ⊢ (x + u) ^ min (n + 1) i * (x + v) ^ (n + 1 - i) * Lm p 0 x = (x + v) * ((x + u) ^ min n i * (x + v) ^ (n - i) * Lm p 0 x)
      · rw [show min (n+1) i = min n i by omega, show n+1-i = n-i+1 by omega]; /-> ⊢ (x + u) ^ min n i * (x + v) ^ (n - i + 1) * Lm p 0 x = … -/ ring
    have f : ∀ a ∈ range (n+1+1), ef p u v i (n+1) a*Lm p a x = (if a = 0 then 0 else ef p u v i n (a-1)/(2*p))*Lm p a x+s*ef p u v i n a*Lm p a x+(a+1:ℕ)*ef p u v i n (a+1)*Lm p (a+1-1) x := by
      intro a l; rw [ef.eq_1 p u v i (n+1)]
      --> a : ℕ;  l : a ∈ range (n + 1 + 1)
      --> ⊢ (if a > n + 1 then 0 else if n + 1 = 0 then 1 else (if a = 0 then 0 else ef p u v i (n + 1 - 1) (a - 1) / (2 * p)) + (if n + 1 ≤ i then u else v) * ef p u v i (n + 1 - 1) a + ↑(a + 1) * ef p u v i (n + 1 - 1) (a + 1)) * Lm p a x = …
      have : ¬ a > n+1 := by simp at l; /-> l : a ≤ n + 1 -/ omega
      simp only [this, Nat.succ_ne_zero, if_false, dite_eq_ite, Nat.add_sub_cancel, ← hs]; /-> ⊢ (… + s * ef p u v i n a + ↑(a + 1) * ef p u v i n (a + 1)) * Lm p a x = (if a = 0 then 0 else ef p u v i n (a - 1) / (2 * p)) * Lm p a x + s * ef p u v i n a * Lm p a x + ↑(a + 1) * ef p u v i n (a + 1) * Lm p a x -/ ring
    have g := sum_range_succ' (fun a => (a:ℝ)*ef p u v i n a*Lm p (a-1) x) (n+1+1)
    --> g : ∑ k ∈ range (n + 1 + 1 + 1), ↑k * ef p u v i n k * Lm p (k - 1) x = ∑ k ∈ range (n + 1 + 1), ↑(k + 1) * ef p u v i n (k + 1) * Lm p (k + 1 - 1) x + ↑0 * ef p u v i n 0 * Lm p (0 - 1) x
    simp only [Nat.cast_zero, zero_mul, add_zero] at g
    --> g : ∑ k ∈ range (n + 1 + 1 + 1), ↑k * ef p u v i n k * Lm p (k - 1) x = ∑ k ∈ range (n + 1 + 1), ↑(k + 1) * ef p u v i n (k + 1) * Lm p (k + 1 - 1) x
    rw [e, ih, sum_congr rfl f, sum_add_distrib, sum_add_distrib, ← g, sum_range_succ' _ (n+1), sum_range_succ _ (n+1+1), sum_range_succ _ (n+1), sum_range_succ _ (n+1), z n (n+1) (by omega), z n (n+1+1) (by omega)]
    simp only [Nat.succ_ne_zero, if_false, if_true, Nat.add_sub_cancel, zero_mul, mul_zero, add_zero, mul_sum, ← sum_add_distrib, Lm]
    --> ⊢ ∑ i_1 ∈ range (n + 1), (x + s) * (ef p u v i n i_1 * Lm p i_1 x) = ∑ x_1 ∈ range (n + 1), (ef p u v i n x_1 / (2 * p) * (2 * p * (x * Lm p x_1 x - ↑x_1 * Lm p (x_1 - 1) x)) + s * ef p u v i n x_1 * Lm p x_1 x + ↑x_1 * ef p u v i n x_1 * Lm p (x_1 - 1) x)
    refine sum_congr rfl fun a _ => ?_
    --> a : ℕ;  x✝ : a ∈ range (n + 1)
    --> ⊢ (x + s) * (ef p u v i n a * Lm p a x) = ef p u v i n a / (2 * p) * (2 * p * (x * Lm p a x - ↑a * Lm p (a - 1) x)) + s * ef p u v i n a * Lm p a x + ↑a * ef p u v i n a * Lm p (a - 1) x
    field_simp; /-> ⊢ (x + s) * ef p u v i n a * Lm p a x = ef p u v i n a * (x * Lm p a x - ↑a * Lm p (a - 1) x + s * Lm p a x + ↑a * Lm p (a - 1) x) -/ ring
def g1 (a c : ℝ) (i : ℕ) (x : ℝ) := (x-c)^i*exp (-a*(x-c)^2)
def g1' (a c : ℝ) (i : ℕ) (x : ℝ) := i*g1 a c (i-1) x-2*a*g1 a c (i+1) x
lemma g1_d (a c : ℝ) (i : ℕ) (x : ℝ) : HasDerivAt (g1 a c i) (g1' a c i x) x := by
  have h := (hasDerivAt_id' x).sub_const c
  --> h : HasDerivAt (fun x => x - c) 1 x
  exact ((h.fun_pow i).fun_mul ((h.fun_pow 2).const_mul (-a)).exp).congr_deriv (by simp [g1', g1]; /-> ⊢ ↑i * (x - c) ^ (i - 1) * rexp (-(a * (x - c) ^ 2)) + -((x - c) ^ i * (rexp (-(a * (x - c) ^ 2)) * (a * (2 * (x - c))))) = ↑i * ((x - c) ^ (i - 1) * rexp (-(a * (x - c) ^ 2))) - 2 * a * ((x - c) ^ (i + 1) * rexp (-(a * (x - c) ^ 2))) -/ ring)
lemma g1_dec {a : ℝ} (h : 0 < a) (c : ℝ) (i : ℕ) : Dec (g1 a c i) :=
  Dec.tmul (by fun_prop) (by simpa [Lm] using Lm_dec h c 0)
lemma g1'_dec {a : ℝ} (h : 0 < a) (c : ℝ) (i : ℕ) : Dec (g1' a c i) := ((g1_dec h _ _).smul _).sub ((g1_dec h _ _).smul _)
lemma eg_spec {a b t : ℝ} (h : a+b+t ≠ 0) (A B C x : ℝ) (i j : ℕ) : exp (-t*(x-C)^2)*g1 a A i x*g1 b B j x =
    ∑ n ∈ range (i+j+1), eg a A i b B j t C n*Lm (a+b+t) n (x-(a*A+b*B+t*C)/(a+b+t)) := by
  simp only [eg, mul_assoc (exp _) (ef _ _ _ _ _ _), ← mul_sum]
  --> ⊢ … = rexp (-(a * b * (A - B) ^ 2 + t * (a * (A - C) ^ 2 + b * (B - C) ^ 2)) / (a + b + t)) * ∑ i_1 ∈ range (i + j + 1), ef (a + b + t) (… - A) ((a * A + b * B + t * C) / (a + b + t) - B) i (i + j) i_1 * Lm (a + b + t) i_1 (x - (a * A + b * B + t * C) / (a + b + t))
  rw [← ef_spec h]
  --> ⊢ … = … * ((x - … + (… - A)) ^ min (i + j) i * (x - … + ((a * A + b * B + t * C) / (a + b + t) - B)) ^ (i + j - i) * Lm (a + b + t) 0 (x - (a * A + b * B + t * C) / (a + b + t)))
  have : exp (-(a*b*(A-B)^2+t*(a*(A-C)^2+b*(B-C)^2))/(a+b+t))*Lm (a+b+t) 0 (x-(a*A+b*B+t*C)/(a+b+t)) = exp (-t*(x-C)^2)*exp (-a*(x-A)^2)*exp (-b*(x-B)^2) := by
    simp only [Lm, ← exp_add]; congr 1; field_simp; /-> ⊢ … + -((a + b + t) * x - (a * A + b * B + t * C)) ^ 2 = (a + b + t) * (-(t * (x - C) ^ 2) + -(a * (x - A) ^ 2) + -(b * (x - B) ^ 2)) -/ ring
  rw [mul_left_comm, this]; simp [g1]; /-> ⊢ rexp (-(t * (x - C) ^ 2)) * ((x - A) ^ i * rexp (-(a * (x - A) ^ 2))) * ((x - B) ^ j * rexp (-(b * (x - B) ^ 2))) = (x - A) ^ i * (x - B) ^ j * (rexp (-(t * (x - C) ^ 2)) * rexp (-(a * (x - A) ^ 2)) * rexp (-(b * (x - B) ^ 2))) -/ ring
lemma i1_spec {a b t : ℝ} (ha : 0 < a) (hb : 0 < b) (ht : 0 ≤ t) (A B C : ℝ) (i j : ℕ) :
    II (fun x => exp (-t*(x-C)^2)*g1 a A i x*g1 b B j x) = i1 a A i b B j t C := by
  have h : 0 < a+b+t := by positivity
  have c := fun P n => Lm_conv h le_rfl P 0 n 0
  --> c : ∀ (P : ℝ) (n : ℕ), (II fun x => Lm (a + b + t) n (x - P) * Lm 0 0 (0 - x)) = √(π / (a + b + t + 0)) * Lm ((a + b + t) * 0 / (a + b + t + 0)) (n + 0) (0 - P)
  simp [Lm] at c
  --> c : ∀ (P : ℝ) (n : ℕ), (II fun x => Lm (a + b + t) n (x - P)) = √(π / (a + b + t)) * Lm 0 n (-P)
  simp only [eg_spec h.ne', II_sum, II_mul, c]
  --> ⊢ ∑ x ∈ range (i + j + 1), eg a A i b B j t C x * (√(π / (a + b + t)) * Lm 0 x (-((a * A + b * B + t * C) / (a + b + t)))) = i1 a A i b B j t C
  rw [sum_range_succ']; /-> ⊢ ∑ k ∈ range (i + j), eg a A i b B j t C (k + 1) * (√(π / (a + b + t)) * Lm 0 (k + 1) …) + eg a A i b B j t C 0 * (√(π / (a + b + t)) * Lm 0 0 (-((a * A + b * B + t * C) / (a + b + t)))) = i1 a A i b B j t C -/ simp [Lm, i1]
lemma i1_zero {a b : ℝ} (ha : 0 < a) (hb : 0 < b) (A B : ℝ) (i j : ℕ) :
    II (fun x => g1 a A i x*g1 b B j x) = i1 a A i b B j 0 0 := by simpa using i1_spec ha hb le_rfl A B 0 i j
lemma k1_spec {a b : ℝ} (ha : 0 < a) (hb : 0 < b) (A B : ℝ) (i j : ℕ) :
    II (fun x => g1' a A i x*g1' b B j x) = k1 a A i b B j := by
  simp only [k1, ← i1_zero ha hb, ← II_mul, ← II_sub, g1']; congr 1; funext x; /-> x : ℝ  ⊢ (↑i * g1 a A (i - 1) x - 2 * a * g1 a A (i + 1) x) * (↑j * g1 b B (j - 1) x - 2 * b * g1 b B (j + 1) x) = ↑i * (↑j * (g1 a A (i - 1) x * g1 b B (j - 1) x) - 2 * b * (g1 a A (i - 1) x * g1 b B (j + 1) x)) - 2 * a * (↑j * (g1 a A (i + 1) x * g1 b B (j - 1) x) - 2 * b * (g1 a A (i + 1) x * g1 b B (j + 1) x)) -/ ring
def p3 (f g h : ℝ → ℝ) (x : Space) := f (x 0)*g (x 1)*h (x 2)
lemma p3_int (f g h : ℝ → ℝ) : ∫ x, p3 f g h x = (∫ x, f x)*(∫ x, g x)*∫ x, h x := by
  rw [← (PiLp.volume_preserving_toLp (Fin 3)).integral_comp (MeasurableEquiv.toLp 2 _).measurableEmbedding]
  simpa [Fin.prod_univ_three, p3] using integral_fintype_prod_volume_eq_prod (E := fun _ : Fin 3 => ℝ) ![f,g,h]
lemma p3_dec {f g h : ℝ → ℝ} (a : Dec f) (b : Dec g) (c : Dec h) : Dec (p3 f g h) := by
  obtain ⟨_, a, a0, A, ha⟩ := a; obtain ⟨_, b, b0, B, hb⟩ := b; obtain ⟨_, c, c0, C, hc⟩ := c
  --> left✝² : Continuous f;  a : ℝ;  a0 : a > 0;  A : ℝ;  ha : ∀ (x : ℝ), |f x| ≤ A * rexp (-a * ‖x‖ ^ 2)
  --> left✝¹ : Continuous g;  b : ℝ;  b0 : b > 0;  B : ℝ;  hb : ∀ (x : ℝ), |g x| ≤ B * rexp (-b * ‖x‖ ^ 2)
  --> left✝ : Continuous h;  c : ℝ;  c0 : c > 0;  C : ℝ;  hc : ∀ (x : ℝ), |h x| ≤ C * rexp (-c * ‖x‖ ^ 2)
  have k : ∀ {f : ℝ → ℝ} {d D}, (∀ x, |f x| ≤ D*exp (-d*‖x‖^2)) → min a (min b c) ≤ d → ∀ x, |f x| ≤ |D| *exp (-min a (min b c)*x^2) := by
    intro f d D h l x; refine (h x).trans ?_; rw [norm_eq_abs, sq_abs]; gcongr; /-> left✝² : Continuous f✝;  ha : ∀ (x : ℝ), |f✝ x| ≤ A * rexp (-a * ‖x‖ ^ 2);  left✝ : Continuous h✝;  hc : ∀ (x : ℝ), |h✝ x| ≤ C * rexp (-c * ‖x‖ ^ 2);  d D : ℝ;  h : ∀ (x : ℝ), |f x| ≤ D * rexp (-d * ‖x‖ ^ 2);  l : min a (min b c) ≤ d;  x : ℝ  ⊢ D ≤ |D| -/ exact le_abs_self _
  refine ⟨by unfold p3; fun_prop, min a (min b c), by positivity, |A| * |B| * |C|, fun x => ?_⟩
  --> x : Space  ⊢ |p3 f g h x| ≤ |A| * |B| * |C| * rexp (-min a (min b c) * ‖x‖ ^ 2)
  rw [p3, abs_mul, abs_mul]; grw [k ha (by simp), k hb (by simp), k hc (by simp)]
  --> ⊢ |A| * rexp (-min a (min b c) * x.ofLp 0 ^ 2) * (|B| * rexp (-min a (min b c) * x.ofLp 1 ^ 2)) * (|C| * rexp (-min a (min b c) * x.ofLp 2 ^ 2)) ≤ …
  simp only [nsq3, mul_add, exp_add]; /-> ⊢ … ≤ |A| * |B| * |C| * (rexp (-min a (min b c) * x.ofLp 0 ^ 2) * rexp (-min a (min b c) * x.ofLp 1 ^ 2) * rexp (-min a (min b c) * x.ofLp 2 ^ 2)) -/ exact le_of_eq (by ring)
lemma p3_mul (f g h f' g' h' : ℝ → ℝ) (x : Space) : p3 f g h x*p3 f' g' h' x = p3 (fun x => f x*f' x) (fun x => g x*g' x) (fun x => h x*h' x) x := by
  unfold p3; ring
lemma p3_ip {f g h f' g' h' : ℝ → ℝ} (a : Dec f) (b : Dec g) (c : Dec h) (a' : Dec f') (b' : Dec g') (c' : Dec h') :
    ip (p3 f g h) (p3 f' g' h') = II (fun x => f x*f' x)*II (fun x => g x*g' x)*II (fun x => h x*h' x) := by
  rw [ip_eq (p3_dec a b c) (p3_dec a' b' c'), II_eq (a.mul a').int, II_eq (b.mul b').int, II_eq (c.mul c').int]; /-> ⊢ ∫ (x : Space), p3 f g h x * p3 f' g' h' x = ((∫ (x : ℝ), f x * f' x) * ∫ (x : ℝ), g x * g' x) * ∫ (x : ℝ), h x * h' x -/ simp only [p3_mul, p3_int]
lemma p3_D {f g h f' g' h' : ℝ → ℝ} (a : ∀ x, HasDerivAt f (f' x) x) (b : ∀ x, HasDerivAt g (g' x) x) (c : ∀ x, HasDerivAt h (h' x) x) :
    Differentiable ℝ (p3 f g h) ∧ ∀ v, Dv v (p3 f g h) = fun x => v 0*p3 f' g h x+v 1*p3 f g' h x+v 2*p3 f g h' x := by
  have k := fun (k : Fin 3) (x : Space) => (EuclideanSpace.proj k : Space →L[ℝ] ℝ).hasFDerivAt (x := x)
  --> k : ∀ (k : Fin 3) (x : Space), HasFDerivAt (⇑(EuclideanSpace.proj k)) (EuclideanSpace.proj k) x
  have D : ∀ x, HasFDerivAt (p3 f g h) _ x := fun x => (((a _).comp_hasFDerivAt x (k 0 x)).fun_mul ((b _).comp_hasFDerivAt x (k 1 x))).fun_mul ((c _).comp_hasFDerivAt x (k 2 x))
  --> D : ∀ (x : Space), HasFDerivAt (p3 f g h) (((f ∘ ⇑(EuclideanSpace.proj 0)) x * (g ∘ ⇑(EuclideanSpace.proj 1)) x) • h' (x.ofLp 2) • EuclideanSpace.proj 2 + h (x.ofLp 2) • ((f ∘ ⇑(EuclideanSpace.proj 0)) x • g' ((EuclideanSpace.proj 1) x) • EuclideanSpace.proj 1 + (g ∘ ⇑(EuclideanSpace.proj 1)) x • f' ((EuclideanSpace.proj 0) x) • EuclideanSpace.proj 0)) x
  have d : Differentiable ℝ (p3 f g h) := fun x => (D x).differentiableAt
  refine ⟨d, fun v => ?_⟩; rw [Dv_eq v d]; funext x; rw [(D x).fderiv]; simp [p3]; /-> v x : Space  ⊢ f (x.ofLp 0) * g (x.ofLp 1) * (h' (x.ofLp 2) * v.ofLp 2) + (h (x.ofLp 2) * (f (x.ofLp 0) * (g' (x.ofLp 1) * v.ofLp 1)) + h (x.ofLp 2) * (g (x.ofLp 1) * (f' (x.ofLp 0) * v.ofLp 0))) = v.ofLp 0 * (f' (x.ofLp 0) * g (x.ofLp 1) * h (x.ofLp 2)) + v.ofLp 1 * (f (x.ofLp 0) * g' (x.ofLp 1) * h (x.ofLp 2)) + v.ofLp 2 * (f (x.ofLp 0) * g (x.ofLp 1) * h' (x.ofLp 2)) -/ ring
def cg (a : ℝ) (C : ℕ → ℝ) (n : ℕ → ℕ) := p3 (g1 a (C 0) (n 0)) (g1 a (C 1) (n 1)) (g1 a (C 2) (n 2))
def pt (C : ℕ → ℝ) : Space := !₂[C 0, C 1, C 2]
lemma cg_h1 {a : ℝ} (h : 0 < a) (C : ℕ → ℝ) (n : ℕ → ℕ) : H1 (cg a C n) := by
  have D := p3_D (g1_d a (C 0) (n 0)) (g1_d a (C 1) (n 1)) (g1_d a (C 2) (n 2))
  --> D : Differentiable ℝ (p3 (g1 a (C 0) (n 0)) (g1 a (C 1) (n 1)) (g1 a (C 2) (n 2))) ∧ ∀ (v : Space), (Dv v) (p3 (g1 a (C 0) (n 0)) (g1 a (C 1) (n 1)) (g1 a (C 2) (n 2))) = fun x => v.ofLp 0 * p3 (g1' a (C 0) (n 0)) (g1 a (C 1) (n 1)) (g1 a (C 2) (n 2)) x + v.ofLp 1 * p3 (g1 a (C 0) (n 0)) (g1' a (C 1) (n 1)) (g1 a (C 2) (n 2)) x + v.ofLp 2 * p3 (g1 a (C 0) (n 0)) (g1 a (C 1) (n 1)) (g1' a (C 2) (n 2)) x
  have u := @g1_dec a h; have w := @g1'_dec a h
  --> u : ∀ (c : ℝ) (i : ℕ), Dec (g1 a c i);  w : ∀ (c : ℝ) (i : ℕ), Dec (g1' a c i)
  refine ⟨D.1, p3_dec (u _ _) (u _ _) (u _ _), fun v => ?_⟩
  --> v : Space  ⊢ Dec ((Dv v) (cg a C n))
  rw [cg, D.2]
  --> ⊢ Dec fun x => v.ofLp 0 * p3 (g1' a (C 0) (n 0)) (g1 a (C 1) (n 1)) (g1 a (C 2) (n 2)) x + v.ofLp 1 * p3 (g1 a (C 0) (n 0)) (g1' a (C 1) (n 1)) (g1 a (C 2) (n 2)) x + v.ofLp 2 * p3 (g1 a (C 0) (n 0)) (g1 a (C 1) (n 1)) (g1' a (C 2) (n 2)) x
  exact (((p3_dec (w _ _) (u _ _) (u _ _)).smul _).add ((p3_dec (u _ _) (w _ _) (u _ _)).smul _)).add ((p3_dec (u _ _) (u _ _) (w _ _)).smul _)
abbrev Fn := Space → ℝ
abbrev BF := Fn →ₗ[ℝ] Fn →ₗ[ℝ] ℝ
def TT : BF := (1/2:ℝ) • ∑ k, ip.compl₁₂ (Dv (ee k)) (Dv (ee k))
def PV (V : Fn) : BF := ip.compl₁₂ (LinearMap.mulLeft ℝ V) LinearMap.id
lemma TT_def (f g : Fn) : TT f g = (∑ k, ip (Dv (ee k) f) (Dv (ee k) g))/2 := by simp [TT]; /-> ⊢ 2⁻¹ * ∑ c, (ip ((Dv (ee c)) f)) ((Dv (ee c)) g) = (∑ k, (ip ((Dv (ee k)) f)) ((Dv (ee k)) g)) / 2 -/ ring
lemma PV_ip (V f g : Fn) : PV V f g = ip (fun x => V x*f x) g := rfl
lemma PV_def (V f g : Fn) : PV V f g = II (fun x => V x*(f x*g x)) := by simp only [PV_ip, ip_def, mul_assoc]
lemma TT_comm (f g : Fn) : TT f g = TT g f := by simp only [TT_def, ip_comm (Dv _ f)]
lemma PV_comm (V f g : Fn) : PV V f g = PV V g f := by simp only [PV_def, mul_comm (f _)]
lemma gau3 (t : ℝ) (x y : Space) : exp (-t*‖x-y‖^2) = p3 (fun u => exp (-t*(u-y 0)^2)) (fun u => exp (-t*(u-y 1)^2)) (fun u => exp (-t*(u-y 2)^2)) x := by
  simp only [nsq3, p3, ← exp_add, PiLp.sub_apply]; congr 1; /-> ⊢ -t * ((x.ofLp 0 - y.ofLp 0) ^ 2 + (x.ofLp 1 - y.ofLp 1) ^ 2 + (x.ofLp 2 - y.ofLp 2) ^ 2) = -t * (x.ofLp 0 - y.ofLp 0) ^ 2 + -t * (x.ofLp 1 - y.ofLp 1) ^ 2 + -t * (x.ofLp 2 - y.ofLp 2) ^ 2 -/ ring
section
variable {a b : ℝ} (ha : 0 < a) (hb : 0 < b) (A B : ℕ → ℝ) (n m : ℕ → ℕ)
include ha hb
lemma cg_ip : ip (cg a A n) (cg b B m) = ∏ k ∈ range 3, i1 a (A k) (n k) b (B k) (m k) 0 0 := by
  simp [cg, p3_ip, g1_dec ha, g1_dec hb, i1_zero ha hb, prod_range_succ]
lemma cg_TT : TT (cg a A n) (cg b B m) = (∑ k ∈ range 3, ∏ l ∈ range 3, if k = l then k1 a (A l) (n l) b (B l) (m l) else i1 a (A l) (n l) b (B l) (m l) 0 0)/2 := by
  simp [TT_def, cg, (p3_D (g1_d _ _ _) (g1_d _ _ _) (g1_d _ _ _)).2, Fin.sum_univ_three, ee, prod_range_succ, sum_range_succ, p3_ip, g1_dec ha, g1_dec hb, g1'_dec ha, g1'_dec hb, i1_zero ha hb, k1_spec ha hb]
lemma cg_PV (v : ℕ) (C : ℕ → ℝ) : PV (fun x => GS v (‖x-pt C‖^2)) (cg a A n) (cg b B m) = ∑ i ∈ range (gn v), gc v i*∏ k ∈ range 3, i1 a (A k) (n k) b (B k) (m k) (gt v i) (C k) := by
  simp only [PV_def, GS, sum_mul, II_sum, mul_assoc, II_mul]
  --> ⊢ (∑ x ∈ range (gn v), gc v x * II fun x_1 => rexp (-gt v x * ‖x_1 - pt C‖ ^ 2) * (cg a A n x_1 * cg b B m x_1)) = …
  refine sum_congr rfl fun i _ => ?_
  --> i : ℕ;  x✝ : i ∈ range (gn v)
  --> ⊢ (gc v i * II fun x => rexp (-gt v i * ‖x - pt C‖ ^ 2) * (cg a A n x * cg b B m x)) = …
  have t : 0 ≤ gt v i := abs_nonneg _
  have d : ∀ c A n, Dec fun x => exp (-gt v i*(x-c)^2)*g1 a A n x := fun c A n => Dec.tmul (tmB (by fun_prop) 1 fun x => expb t (sq_nonneg _)) (g1_dec ha _ _)
  rw [← PV_def, PV_ip]; simp only [gau3, cg, p3_mul]
  --> ⊢ gc v i * (ip fun x => p3 (fun x => rexp (-gt v i * (x - (pt C).ofLp 0) ^ 2) * g1 a (A 0) (n 0) x) (fun x => rexp (-gt v i * (x - (pt C).ofLp 1) ^ 2) * g1 a (A 1) (n 1) x) (fun x => rexp (-gt v i * (x - (pt C).ofLp 2) ^ 2) * g1 a (A 2) (n 2) x) x) (p3 (g1 b (B 0) (m 0)) (g1 b (B 1) (m 1)) (g1 b (B 2) (m 2))) = …
  rw [p3_ip (d _ _ _) (d _ _ _) (d _ _ _) (g1_dec hb _ _) (g1_dec hb _ _) (g1_dec hb _ _)]
  --> ⊢ gc v i * (((II fun x => … * g1 b (B 0) (m 0) x) * II fun x => … * g1 b (B 1) (m 1) x) * II fun x => … * g1 b (B 2) (m 2) x) = …
  simp only [i1_spec ha hb t]; /-> ⊢ gc v i * (i1 a (A 0) (n 0) b (B 0) (m 0) (gt v i) ((pt C).ofLp 0) * i1 a (A 1) (n 1) b (B 1) (m 1) (gt v i) ((pt C).ofLp 1) * i1 a (A 2) (n 2) b (B 2) (m 2) (gt v i) ((pt C).ofLp 2)) = … -/ simp [prod_range_succ, pt]
end
lemma se0 (s : ℕ) : 0 < se s := exp_pos _
def ca (c : ℕ) : Fn := cg (se (csh c)) (ax (sz (csh c))) (cn c)
lemma ca_h1 (c : ℕ) : H1 (ca c) := cg_h1 (se0 _) _ _
def JJ (K : Space × Space → ℝ) : BF := LinearMap.mk₂ ℝ (fun f g => II fun x : Space × Space => K x*(f x.1*g x.2))
  (by intros; /-> m₁✝ m₂✝ n✝ : Fn  ⊢ (II fun x => K x * ((m₁✝ + m₂✝) x.1 * n✝ x.2)) = (II fun x => K x * (m₁✝ x.1 * n✝ x.2)) + II fun x => K x * (m₂✝ x.1 * n✝ x.2) -/ simp only [Pi.add_apply, add_mul, mul_add, II_add])
  (by intros; simp only [smul_eq_mul, ← II_mul, Pi.smul_apply]; congr 1; funext x; /-> c✝ : ℝ;  m✝ n✝ : Fn;  x : Space × Space  ⊢ K x * (c✝ * m✝ x.1 * n✝ x.2) = c✝ * (K x * (m✝ x.1 * n✝ x.2)) -/ ring)
  (by intros; /-> m✝ n₁✝ n₂✝ : Fn  ⊢ (II fun x => K x * (m✝ x.1 * (n₁✝ + n₂✝) x.2)) = (II fun x => K x * (m✝ x.1 * n₁✝ x.2)) + II fun x => K x * (m✝ x.1 * n₂✝ x.2) -/ simp only [Pi.add_apply, mul_add, II_add])
  (by intros; simp only [smul_eq_mul, ← II_mul, Pi.smul_apply]; congr 1; funext x; /-> c✝ : ℝ;  m✝ n✝ : Fn;  x : Space × Space  ⊢ K x * (m✝ x.1 * (c✝ * n✝ x.2)) = c✝ * (K x * (m✝ x.1 * n✝ x.2)) -/ ring)
lemma JJ_def (K : Space × Space → ℝ) (f g : Fn) : JJ K f g = II fun x : Space × Space => K x*(f x.1*g x.2) := rfl
def KG (v : ℕ) (x : Space × Space) := GS v (‖x.1-x.2‖^2)
lemma GS_bd (v : ℕ) {s : ℝ} (h : 0 ≤ s) : |GS v s| ≤ ∑ i ∈ range (gn v), |gc v i| :=
  (abs_sum_le_sum_abs _ _).trans (sum_le_sum fun i _ => by rw [abs_mul]; /-> ⊢ |gc v i| * |rexp (-gt v i * s)| ≤ |gc v i| -/ exact mul_le_of_le_one_right (abs_nonneg _) (expb (abs_nonneg _) h))
@[fun_prop] lemma GS_cont (v : ℕ) : Continuous (GS v) := by unfold GS; fun_prop
lemma KG_int (v : ℕ) {f g : Fn} (a : Integrable f) (b : Integrable g) : Integrable fun x : Space × Space => KG v x*(f x.1*g x.2) :=
  (a.mul_prod b).bdd_mul (Continuous.aestronglyMeasurable (by unfold KG; fun_prop)) (.of_forall fun x => GS_bd v (sq_nonneg _))
lemma JJ_comm (v : ℕ) {f g : Fn} (a : Integrable f) (b : Integrable g) : JJ (KG v) f g = JJ (KG v) g f := by
  rw [JJ_def, JJ_def, II_eq (KG_int v a b), II_eq (KG_int v b a), Measure.volume_eq_prod, ← integral_prod_swap]
  --> ⊢ ∫ (z : Space × Space), KG v z.swap * (f z.swap.1 * g z.swap.2) ∂volume.prod volume = ∫ (x : Space × Space), KG v x * (g x.1 * f x.2) ∂volume.prod volume
  congr 1; funext x; /-> x : Space × Space  ⊢ KG v x.swap * (f x.swap.1 * g x.swap.2) = KG v x * (g x.1 * f x.2) -/ simp [KG, norm_sub_rev x.1, mul_comm]
def pd (p k : ℕ) (x : ℝ) := ∑ a ∈ range (pn p k+1), pE p k a*Lm (pe (ps p)) a (x-ax (pz (ps p)) k)
lemma pe0 (P : ℕ) : 0 < pe P := add_pos (se0 _) (se0 _)
lemma pd_dec (p k : ℕ) : Dec (pd p k) := by unfold pd; apply Dec.sum; intros; /-> a✝ : i✝ ∈ range (pn p k + 1)  ⊢ Dec fun x => pE p k i✝ * Lm (pe (ps p)) i✝ (x - ax (pz (ps p)) k) -/ exact (Lm_dec (pe0 _) _ _).smul _
def pr (p : ℕ) : Fn := ca (ta p)*ca (tb p)
lemma pr_tri (i j : ℕ) : pr (tri i j) = ca i*ca j := sym2 (fun i j => ca i*ca j) (fun _ _ => mul_comm _ _) i j
lemma pr_int (p : ℕ) : Integrable (pr p) := ((ca_h1 _).d0.mul (ca_h1 _).d0).int
lemma pr_eq (p : ℕ) : pr p = p3 (pd p 0) (pd p 1) (pd p 2) := by
  have e : pe (ps p) = _ := sym2 (fun i j => se i+se j) (fun _ _ => add_comm _ _) _ _
  --> e : pe (ps p) = se (csh (ta p)) + se (csh (tb p))
  have z : pz (ps p) = _ := sym2 (fun i j => (se i*sz i+se j*sz j)/(se i+se j)) (fun _ _ => by ring) _ _
  --> z : pz (ps p) = (se (csh (ta p)) * sz (csh (ta p)) + se (csh (tb p)) * sz (csh (tb p))) / (se (csh (ta p)) + se (csh (tb p)))
  have : ∀ k x, g1 (se (csh (ta p))) (ax (sz (csh (ta p))) k) (cn (ta p) k) x*g1 (se (csh (tb p))) (ax (sz (csh (tb p))) k) (cn (tb p) k) x = pd p k x := by
    intro k x
    --> k : ℕ;  x : ℝ
    have := @eg_spec (se (csh (ta p))) (se (csh (tb p))) 0 (by rw [add_zero]; /-> ⊢ se (csh (ta p)) + se (csh (tb p)) ≠ 0 -/ exact (add_pos (se0 _) (se0 _)).ne')
    --> this : ∀ (A B C x : ℝ) (i j : ℕ), rexp (-0 * (x - C) ^ 2) * g1 (se (csh (ta p))) A i x * g1 (se (csh (tb p))) B j x = ∑ n ∈ range (i + j + 1), eg (se (csh (ta p))) A i (se (csh (tb p))) B j 0 C n * Lm (se (csh (ta p)) + se (csh (tb p)) + 0) n (x - (se (csh (ta p)) * A + se (csh (tb p)) * B + 0 * C) / (se (csh (ta p)) + se (csh (tb p)) + 0))
    simp only [neg_zero, zero_mul, exp_zero, one_mul, add_zero] at this
    --> this : ∀ (A B C x : ℝ) (i j : ℕ), g1 (se (csh (ta p))) A i x * g1 (se (csh (tb p))) B j x = ∑ x_1 ∈ range (i + j + 1), eg (se (csh (ta p))) A i (se (csh (tb p))) B j 0 C x_1 * Lm (se (csh (ta p)) + se (csh (tb p))) x_1 (x - (se (csh (ta p)) * A + se (csh (tb p)) * B) / (se (csh (ta p)) + se (csh (tb p))))
    rw [this _ _ 0, pd, e, z]; refine sum_congr rfl fun a _ => ?_
    --> a : ℕ;  x✝ : a ∈ range (pn p k + 1)  ⊢ (long)
    rw [pE]; congr 3; unfold ax; /-> ⊢ ((se (csh (ta p)) * if k = 2 then sz (csh (ta p)) else 0) + se (csh (tb p)) * if k = 2 then sz (csh (tb p)) else 0) / (se (csh (ta p)) + se (csh (tb p))) = if k = 2 then (se (csh (ta p)) * sz (csh (ta p)) + se (csh (tb p)) * sz (csh (tb p))) / (se (csh (ta p)) + se (csh (tb p))) else 0 -/ split_ifs <;> simp
  funext x; /-> x : Space  ⊢ pr p x = p3 (pd p 0) (pd p 1) (pd p 2) x -/ simp only [pr, Pi.mul_apply, ca, cg, p3_mul, this]
lemma eri1 (p q k : ℕ) {t : ℝ} (ht : 0 ≤ t) {d m w : ℝ} (hd : d = ax (pz (ps p)) k-ax (pz (ps q)) k)
    (hw : w = pe (ps p)*pe (ps q)+(pe (ps p)+pe (ps q))*t) (hm : m = pe (ps p)*pe (ps q)*t/w) :
    ∫ y, (∫ x, exp (-t*(x-y)^2)*pd p k x)*pd q k y = π/√w*exp (-m*d^2)*∑ j ∈ range (pn p k+pn q k+1), pl p q k d j*m^j := by
  have a0 := pe0 (ps p); have b0 := pe0 (ps q)
  --> a0 : 0 < pe (ps p);  b0 : 0 < pe (ps q)
  have u0 : 0 ≤ pe (ps p)*t/(pe (ps p)+t) := by positivity
  have A : ∀ y, ∫ x, exp (-t*(x-y)^2)*pd p k x = ∑ a ∈ range (pn p k+1), (√(π/(pe (ps p)+t))*pF p k a)*Lm (pe (ps p)*t/(pe (ps p)+t)) a (ax (pz (ps p)) k-y) := by
    intro y
    --> y : ℝ
    have : ∀ x, exp (-t*(x-y)^2)*pd p k x = pd p k x*Lm t 0 (y-x) := fun x => by rw [Lm]; /-> x : ℝ  ⊢ rexp (-t * (x - y) ^ 2) * pd p k x = pd p k x * rexp (-t * (y - x) ^ 2) -/ ring_nf
    simp only [this]; rw [← II_eq ((pd_dec p k).mult (Lm_tm ht y 0)).int]
    --> ⊢ (II fun x => pd p k x * Lm t 0 (y - x)) = …
    simp only [pd, sum_mul, II_sum, mul_assoc, II_mul, Lm_conv a0 ht]
    --> ⊢ ∑ x ∈ range (pn p k + 1), pE p k x * (√(π / (pe (ps p) + t)) * Lm (pe (ps p) * t / (pe (ps p) + t)) (x + 0) (y - ax (pz (ps p)) k)) = ∑ x ∈ range (pn p k + 1), √(π / (pe (ps p) + t)) * (pF p k x * Lm (pe (ps p) * t / (pe (ps p) + t)) x (ax (pz (ps p)) k - y))
    refine sum_congr rfl fun a _ => ?_
    --> a : ℕ;  x✝ : a ∈ range (pn p k + 1)
    --> ⊢ pE p k a * (√(π / (pe (ps p) + t)) * Lm (pe (ps p) * t / (pe (ps p) + t)) (a + 0) (y - ax (pz (ps p)) k)) = √(π / (pe (ps p) + t)) * (pF p k a * Lm (pe (ps p) * t / (pe (ps p) + t)) a (ax (pz (ps p)) k - y))
    rw [← neg_sub _ y, Lm_neg, pF, add_zero]; /-> ⊢ pE p k a * (√(π / (pe (ps p) + t)) * ((-1) ^ a * …)) = √(π / (pe (ps p) + t)) * ((-1) ^ a * pE p k a * Lm (pe (ps p) * t / (pe (ps p) + t)) a (ax (pz (ps p)) k - y)) -/ ring
  simp only [A]
  --> ⊢ ∫ (y : ℝ), (∑ a ∈ range (pn p k + 1), √(π / (pe (ps p) + t)) * pF p k a * Lm (pe (ps p) * t / (pe (ps p) + t)) a (ax (pz (ps p)) k - y)) * pd q k y = …
  rw [← II_eq (Dec.tmul (by apply Tm.sum; intros; exact (Tm.const _).mul (Lm_tm u0 _ _)) (pd_dec q k)).int]
  --> ⊢ (II fun x => (∑ a ∈ range (pn p k + 1), √(π / (pe (ps p) + t)) * pF p k a * Lm (pe (ps p) * t / (pe (ps p) + t)) a (ax (pz (ps p)) k - x)) * pd q k x) = …
  simp only [sum_mul, II_sum, pl]; rw [sum_comm, mul_sum]; refine sum_congr rfl fun a ha => ?_
  --> a : ℕ;  ha : a ∈ range (pn p k + 1)
  --> ⊢ (II fun x => … * pd q k x) = π / √w * rexp (-m * d ^ 2) * ∑ x ∈ range (pn p k + pn q k + 1), (pF p k a * ∑ b ∈ range (pn q k + 1), pE q k b * (hst (a + b) x * d ^ (2 * x - (a + b)))) * m ^ x
  simp only [pd, mul_sum, sum_mul, II_sum]; rw [sum_comm]; refine sum_congr rfl fun b hb => ?_
  --> b : ℕ;  hb : b ∈ range (pn q k + 1)
  --> ⊢ (II fun x => … * (pE q k b * Lm (pe (ps q)) b (x - ax (pz (ps q)) k))) = ∑ x ∈ range (pn p k + pn q k + 1), π / √w * rexp (-m * d ^ 2) * (pF p k a * (pE q k b * …) * m ^ x)
  have r : ∀ a b c d : ℝ, a*b*(c*d) = a*c*(d*b) := by intros; /-> ⊢ a✝ * b✝ * (c✝ * d✝) = a✝ * c✝ * (d✝ * b✝) -/ ring
  simp only [r _ (Lm _ _ _), II_mul, Lm_conv b0 u0]
  --> ⊢ √(π / (pe (ps p) + t)) * pF p k a * pE q k b * (√(π / (pe (ps q) + pe (ps p) * t / (pe (ps p) + t))) * Lm (pe (ps q) * (pe (ps p) * t / (pe (ps p) + t)) / (pe (ps q) + pe (ps p) * t / (pe (ps p) + t))) (b + a) (ax (pz (ps p)) k - ax (pz (ps q)) k)) = …
  have w0 : 0 < w := by rw [hw]; /-> ⊢ 0 < pe (ps p) * pe (ps q) + (pe (ps p) + pe (ps q)) * t -/ positivity
  have e : pe (ps q)*(pe (ps p)*t/(pe (ps p)+t))/(pe (ps q)+pe (ps p)*t/(pe (ps p)+t)) = m := by rw [hm, hw]; field_simp; /-> ⊢ t * (pe (ps q) * pe (ps p) + t * (pe (ps p) + pe (ps q))) = t * (pe (ps q) * (pe (ps p) + t) + pe (ps p) * t) -/ ring
  have f : π/√w = √(π/(pe (ps p)+t))*√(π/(pe (ps q)+pe (ps p)*t/(pe (ps p)+t))) := by
    rw [← sqrt_mul (by positivity)]; nth_rw 1 [← sqrt_sq pi_pos.le]; rw [← sqrt_div (sq_nonneg _), hw]; congr 1; field_simp; /-> ⊢ pe (ps q) * (pe (ps p) + t) + pe (ps p) * t = pe (ps p) * pe (ps q) + (pe (ps p) + pe (ps q)) * t -/ ring
  rw [e, f, ← hd, add_comm b, Lm_poly m d (a+b) (pn p k+pn q k+1) (by simp at ha hb; /-> ha : a ≤ pn p k;  hb : b ≤ pn q k  ⊢ a + b < pn p k + pn q k + 1 -/ omega)]
  --> ⊢ … * (… * ∑ j ∈ range (pn p k + pn q k + 1), hs (a + b) j * d ^ (2 * j - (a + b)) * (m ^ j * rexp (-m * d ^ 2))) = ∑ x ∈ range (pn p k + pn q k + 1), √(π / (pe (ps p) + t)) * √(π / …) * rexp (-m * d ^ 2) * …
  simp only [mul_sum, hst]; /-> ⊢ ∑ i ∈ range (pn p k + pn q k + 1), … * (… * (hs (a + b) i * d ^ (2 * i - (a + b)) * (m ^ i * rexp (-m * d ^ 2)))) = ∑ x ∈ range (pn p k + pn q k + 1), … * (pF p k a * (pE q k b * (hs (a + b) x * d ^ (2 * x - (a + b)))) * m ^ x) -/ exact sum_congr rfl fun j _ => by ring
lemma ao_spec (v p q : ℕ) : ao v p q = JJ (KG v) (pr p) (pr q) := by
  have z : ∀ c x : ℝ, (if c = 0 then 0 else c*x) = c*x := fun c x => by split_ifs with h <;> simp [h]
  simp only [JJ_def, KG, GS, sum_mul, II_sum, mul_assoc (gc _ _), II_mul, ao, aoy, aoz, z]
  --> ⊢ ∑ j ∈ range (pn p 0 + pn q 0 + 1), pl p q 0 0 j * ∑ j_1 ∈ range (pn p 1 + pn q 1 + 1), pl p q 1 0 j_1 * ∑ j_2 ∈ range (pn p 2 + pn q 2 + 1), pl p q 2 (pz (ps p) - pz (ps q)) j_2 * rt v (ps p) (ps q) (j + j_1 + j_2) = ∑ x ∈ range (gn v), gc v x * II fun x_1 => rexp (-gt v x * ‖x_1.1 - x_1.2‖ ^ 2) * (pr p x_1.1 * pr q x_1.2)
  have r : ∀ P Q n, rt v P Q n = rt0 v P Q n := by
    intro P Q n; rw [rt]; split_ifs with h
    --> P Q n : ℕ;  h : n + 200 ≤ pL v P + pL v Q ∧ n < 9  ⊢ rt2 v (tri P Q) n = rt0 v P Q n
    · rw [rt2, sym2 (fun P Q => rt1 v P Q n), rt1, if_pos h.1]
      --> ⊢ ∀ (i j : ℕ), rt1 v i j n = rt1 v j i n
      intro i j; /-> i j : ℕ -/ simp only [rt1, rt0, add_comm (pL v i), add_comm (pe i), mul_comm (pe i), sub_sq_comm (pz i)]
    --> P Q n : ℕ;  h : ¬(n + 200 ≤ pL v P + pL v Q ∧ n < 9)  ⊢ rt0 v P Q n = rt0 v P Q n
    · rfl
  simp only [r, rt0, rtf, mul_sum]; simp only [sum_comm (t := range (gn v))]
  --> ⊢ ∑ y ∈ range (gn v), ∑ x ∈ range (pn p 0 + pn q 0 + 1), ∑ x_1 ∈ range (pn p 1 + pn q 1 + 1), ∑ x_2 ∈ range (pn p 2 + pn q 2 + 1), pl p q 0 0 x * (pl p q 1 0 x_1 * (pl p q 2 (pz (ps p) - pz (ps q)) x_2 * (π ^ 3 * (gc v y * rtg (pe (ps p) * pe (ps q) * gt v y) (pe (ps p) * pe (ps q) + (pe (ps p) + pe (ps q)) * gt v y) ((pz (ps p) - pz (ps q)) ^ 2) (x + x_1 + x_2))))) = …
  refine sum_congr rfl fun i _ => ?_
  --> i : ℕ;  x✝ : i ∈ range (gn v)
  --> ⊢ ∑ x ∈ range (pn p 0 + pn q 0 + 1), ∑ x_1 ∈ range (pn p 1 + pn q 1 + 1), ∑ x_2 ∈ range (pn p 2 + pn q 2 + 1), pl p q 0 0 x * (pl p q 1 0 x_1 * (… * (π ^ 3 * (gc v i * rtg (pe (ps p) * pe (ps q) * gt v i) (pe (ps p) * pe (ps q) + (pe (ps p) + pe (ps q)) * gt v i) ((pz (ps p) - pz (ps q)) ^ 2) (x + x_1 + x_2))))) = gc v i * II fun x => rexp (-gt v i * ‖x.1 - x.2‖ ^ 2) * (pr p x.1 * pr q x.2)
  have t : 0 ≤ gt v i := abs_nonneg _
  have I : Integrable fun x : Space × Space => exp (-gt v i*‖x.1-x.2‖^2)*(pr p x.1*pr q x.2) :=
    ((pr_int p).mul_prod (pr_int q)).bdd_mul (Continuous.aestronglyMeasurable (by fun_prop)) (.of_forall fun x => expb t (sq_nonneg _))
  rw [II_eq I, Measure.volume_eq_prod, integral_prod_symm _ I]
  --> ⊢ … = gc v i * ∫ (y : Space) (x : Space), rexp (-gt v i * ‖(x, y).1 - (x, y).2‖ ^ 2) * (pr p (x, y).1 * pr q (x, y).2)
  have : ∀ y, ∫ x, exp (-gt v i*‖x-y‖^2)*(pr p x*pr q y) = p3 (fun y => (∫ x, exp (-gt v i*(x-y)^2)*pd p 0 x)*pd q 0 y) (fun y => (∫ x, exp (-gt v i*(x-y)^2)*pd p 1 x)*pd q 1 y) (fun y => (∫ x, exp (-gt v i*(x-y)^2)*pd p 2 x)*pd q 2 y) y := by
    intro y; simp only [← mul_assoc, integral_mul_const]; simp only [pr_eq, gau3, p3_mul, p3_int]; unfold p3; /-> y : Space  ⊢ (((∫ (x : ℝ), rexp (-gt v i * (x - y.ofLp 0) ^ 2) * pd p 0 x) * ∫ (x : ℝ), rexp (-gt v i * (x - y.ofLp 1) ^ 2) * pd p 1 x) * ∫ (x : ℝ), rexp (-gt v i * (x - y.ofLp 2) ^ 2) * pd p 2 x) * (pd q 0 (y.ofLp 0) * pd q 1 (y.ofLp 1) * pd q 2 (y.ofLp 2)) = … (y.ofLp 0) * … (y.ofLp 1) * … (y.ofLp 2) -/ ring
  simp only [this]
  --> ⊢ … = gc v i * ∫ (y : Space), p3 (fun y => (∫ (x : ℝ), rexp (-gt v i * (x - y) ^ 2) * pd p 0 x) * pd q 0 y) (fun y => (∫ (x : ℝ), rexp (-gt v i * (x - y) ^ 2) * pd p 1 x) * pd q 1 y) (fun y => (∫ (x : ℝ), rexp (-gt v i * (x - y) ^ 2) * pd p 2 x) * pd q 2 y) y
  rw [p3_int, eri1 p q 0 t (d := 0) (by simp [ax]) rfl rfl, eri1 p q 1 t (d := 0) (by simp [ax]) rfl rfl, eri1 p q 2 t (d := pz (ps p)-pz (ps q)) (by simp [ax]) rfl rfl]
  rw [show ∀ g a b c d e : ℝ, g*(a*b*(a*c)*(d*e)) = b*(c*(e*(g*a*a*d))) by intros; ring, sum_mul]
  refine sum_congr rfl fun j _ => ?_; rw [sum_mul, mul_sum]
  --> j : ℕ;  x✝ : j ∈ range (pn p 0 + pn q 0 + 1)  ⊢ (long)
  refine sum_congr rfl fun k _ => ?_; rw [sum_mul, mul_sum, mul_sum]
  --> k : ℕ;  x✝ : k ∈ range (pn p 1 + pn q 1 + 1)  ⊢ (long)
  refine sum_congr rfl fun l _ => ?_
  --> l : ℕ;  x✝ : l ∈ range (pn p 2 + pn q 2 + 1)  ⊢ (long)
  simp only [rtg, pow_add, zero_pow two_ne_zero, mul_zero, exp_zero]
  generalize pe (ps p)*pe (ps q)*gt v i/_ = m; /-> m : ℝ  ⊢ (long) -/ ring

end MGauss

section MCoul
-- deps: Gauss NUp
open Numerics
section
variable {E : Type} [NormedAddCommGroup E] [NormedSpace ℝ E] [FiniteDimensional ℝ E] [MeasureSpace E] [BorelSpace E] [(volume : Measure E).IsAddHaarMeasure] {ψ : E → ℝ} {l : E → Space} {v : Fin 3 → E}
lemma Rel3.ae (h : Rel3 l v) : ∀ᵐ x, l x ≠ 0 := by
  refine ae_mem_of_ae_add_linearMap_mem (LinearMap.toSpanSingleton ℝ E (v 0)) volume volume (s := {x | l x ≠ 0}) (isOpen_ne_fun h.sm.continuous continuous_const).measurableSet fun x => ?_
  --> x : E  ⊢ ∀ᵐ (x_1 : ℝ), x + (LinearMap.toSpanSingleton ℝ E (v 0)) x_1 ∈ {x | l x ≠ 0}
  filter_upwards [Measure.ae_ne volume (-l x 0)] with t ht k
  --> t : ℝ;  ht : t ≠ -(l x).ofLp 0;  k : l (x + (LinearMap.toSpanSingleton ℝ E (v 0)) t) = 0  ⊢ False
  rw [LinearMap.toSpanSingleton_apply, h.tr] at k
  --> k : l x + t • ee 0 = 0
  have := congrArg (fun y : Space => y 0) k
  --> this : (l x + t • ee 0).ofLp 0 = WithLp.ofLp 0 0
  simp [ee] at this; /-> this : (l x).ofLp 0 + t = 0 -/ exact ht (by linarith)
lemma coul (h : Cc ψ) (hl : Rel3 l v) {a b : ℝ} {f : ℝ → ℝ} (ha : 0 ≤ a) (c : Continuous f) (k : ∀ r > 0, b/r - f (r^2) ≤ a/r^2) :
    Bd ψ (fun x => b/‖l x‖ - f (‖l x‖^2)) (a*(4*∑ k, ∫ x, Dv (v k) ψ x^2)) := by
  have H := hardy h hl
  --> H : Bd ψ (fun x => 1 / ‖l x‖ ^ 2) (4 * ∑ k, ∫ (x : E), (Dv (v k)) ψ x ^ 2)
  have lc := hl.sm.continuous
  --> lc : Continuous l
  have pc := h.1.continuous
  --> pc : Continuous ψ
  refine (H.mul ha).ae ?_ (hl.ae.mono fun x hx => by simpa [div_eq_mul_inv] using k _ (norm_pos_iff.2 hx))
  --> ⊢ Integrable (fun x => (b / ‖l x‖ - f (‖l x‖ ^ 2)) * ψ x ^ 2) volume
  have : Integrable fun x => ‖l x‖⁻¹*ψ x^2 := by
    refine (H.1.add h.dec.sq.int).mono' (Measurable.aestronglyMeasurable (by fun_prop)) (.of_forall fun x => ?_)
    --> x : E  ⊢ ‖‖l x‖⁻¹ * ψ x ^ 2‖ ≤ ((fun x => (fun x => 1 / ‖l x‖ ^ 2) x * ψ x ^ 2) + fun x => ψ x ^ 2) x
    rw [norm_of_nonneg (by positivity)]; simp only [Pi.add_apply, one_div, ← inv_pow]
    --> ⊢ ‖l x‖⁻¹ * ψ x ^ 2 ≤ ‖l x‖⁻¹ ^ 2 * ψ x ^ 2 + ψ x ^ 2
    nlinarith [sq_nonneg ((‖l x‖⁻¹-1/2)*ψ x), sq_nonneg (ψ x)]
  exact ((this.const_mul b).sub (h.csq (g := fun x => f (‖l x‖^2)) (by fun_prop)).int).congr (.of_forall fun x => by simp only [Pi.sub_apply]; /-> x : E  ⊢ b * (‖l x‖⁻¹ * ψ x ^ 2) - f (‖l x‖ ^ 2) * ψ x ^ 2 = (b / ‖l x‖ - f (‖l x‖ ^ 2)) * ψ x ^ 2 -/ ring)
end
abbrev Cf (n : ℕ) := Fin n → Space
instance (n : ℕ) : (volume : Measure (Cf n)).IsAddHaarMeasure := Measure.pi.isAddHaarMeasure _
def NP (a : ℕ) : Space := pt (ax (RN a))
def qq (i : Fin 14) : ℝ := if i = Fin.last 13 then 1 else -1
def vv {n} (i : Fin n) (k : Fin 3) : Cf n := Pi.single i (ee k)
def KE {n} (i : Fin n) (ψ : Cf n → ℝ) := (∑ k, ∫ x, Dv (vv i k) ψ x^2)/2
lemma KE0 {n} (i : Fin n) (ψ) : 0 ≤ KE i ψ := by unfold KE; /-> ⊢ 0 ≤ (∑ k, ∫ (x : Cf n), (Dv (vv i k)) ψ x ^ 2) / 2 -/ positivity
def UU (f : Fin 14 → ℝ → ℝ) (g : Fin 14 → ℕ → ℝ → ℝ) (x : Cf 14) := ∑ i, (∑ j ∈ Iio i, f i (‖x i-x j‖^2) + ∑ a ∈ range 4, g i a (‖x i-NP a‖^2)) + ENN
lemma ptz (z : ℝ) : !₂[0,0,z] = pt (ax z) := by ext k; /-> k : Fin 3  ⊢ !₂[0, 0, z].ofLp k = (pt (ax z)).ofLp k -/ fin_cases k <;> simp [pt, ax]
lemma potE (x : Cf 14) : particles.potential x = ∑ i, (∑ j ∈ Iio i, -qq i/‖x i-x j‖ + ∑ a ∈ range 4, qq i*ZN a/‖x i-NP a‖) + ENN := by
  have q : (![-1, -1, -1, -1, -1, -1, -1, -1, -1, -1, -1, -1, -1, 1] : Fin 14 → ℝ) = qq := by ext i; /-> i : Fin (Nat.succ 13)  ⊢ ![-1, -1, -1, -1, -1, -1, -1, -1, -1, -1, -1, -1, -1, 1] i = qq i -/ fin_cases i <;> rfl
  have d (a b : ℝ) : ‖(!₂[0,0,a] : Space) - !₂[0,0,b]‖ = |a-b| := by simp [EuclideanSpace.norm_eq, Fin.sum_univ_three, sqrt_sq_eq_abs]
  simp only [particles, moving, q]
  --> ⊢ ∑ x_1, (∑ x_2 < x_1, qq x_1 * qq x_2 / ‖x x_1 - x x_2‖ + (List.map (fun n => qq x_1 * n.1 / ‖x x_1 - n.2‖) nuclei).sum) + nuclearRepulsion nuclei = …
  refine congrArg₂ _ (sum_congr rfl fun i _ => congrArg₂ _ (sum_congr rfl fun j hj => ?_) ?_) ?_
  --> i : Fin 14;  x✝ : i ∈ univ;  j : Fin 14;  hj : j ∈ Iio i
  --> ⊢ qq i * qq j / ‖x i - x j‖ = -qq i / ‖x i - x j‖
  · rw [show qq j = -1 from if_neg (Fin.ne_last_of_lt (mem_Iio.1 hj))]; /-> ⊢ qq i * -1 / ‖x i - x j‖ = -qq i / ‖x i - x j‖ -/ ring
  --> i : Fin 14;  x✝ : i ∈ univ
  --> ⊢ (List.map (fun n => qq i * n.1 / ‖x i - n.2‖) nuclei).sum = ∑ a ∈ range 4, qq i * ZN a / ‖x i - NP a‖
  · simp [nuclei, sum_range_succ, NP, ZN, RN, ptz, add_assoc]
  --> ⊢ nuclearRepulsion nuclei = ENN
  · simp only [nuclei, nuclearRepulsion, List.map, d]; /-> ⊢ [6 * 4 / |1.261 - -1.659|, 6 * 1 / |1.261 - 3.326|, 6 * 1 / |1.261 - -4.256|].sum + ([4 * 1 / |-1.659 - 3.326|, 4 * 1 / |-1.659 - -4.256|].sum + ([1 * 1 / |3.326 - -4.256|].sum + ([].sum + 0))) = ENN -/ norm_num [ENN, sum_range_succ, ZN, RN]
lemma relP {n} {i j : Fin n} (h : j ≠ i) : Rel3 (fun x : Cf n => x i-x j) (vv i) := ⟨by fun_prop, fun x k t => by simp [vv, h]; /-> ⊢ x i + t • ee k - x j = x i - x j + t • ee k -/ abel⟩
lemma relN {n} (i : Fin n) (c : Space) : Rel3 (fun x : Cf n => x i-c) (vv i) := ⟨by fun_prop, fun x k t => by simp [vv]; /-> ⊢ x i + t • ee k - c = x i - c + t • ee k -/ abel⟩
lemma UUc {f g} (cf : ∀ i, Continuous (f i)) (cg : ∀ i a, Continuous (g i a)) : Continuous (UU f g) := by unfold UU; /-> ⊢ Continuous fun x => ∑ i, (∑ j < i, f i (‖x i - x j‖ ^ 2) + ∑ a ∈ range 4, g i a (‖x i - NP a‖ ^ 2)) + ENN -/ fun_prop
lemma smoothed {ψ : Cf 14 → ℝ} (h : Cc ψ) {s : ℝ} (s0 : s ≠ 0) (f g) (A : Fin 14 → ℝ) (B : Fin 14 → ℕ → ℝ) (cf : ∀ i, Continuous (f i)) (cg : ∀ i a, Continuous (g i a))
    (hf : ∀ i, 0 ≤ A i ∧ ∀ r > 0, s*(-qq i/r - f i (r^2)) ≤ A i/r^2) (hg : ∀ i, ∀ a < 4, 0 ≤ B i a ∧ ∀ r > 0, s*(qq i*ZN a/r - g i a (r^2)) ≤ B i a/r^2) :
    s*(particles.energy ψ - ∑ i, KE i ψ - ∫ x, UU f g x*ψ x^2) ≤ ∑ i, 8*(A i+∑ a ∈ range 4, B i a)*KE i ψ + ∑ i : Fin 14, 8*((i:ℝ)-1)*A i*KE i ψ := by
  have H := Bd.sum univ fun i _ => (Bd.sum (Iio i) fun j hj => coul (b := s*-qq i) (f := fun t => s*f i t) h (relP (mem_Iio.1 hj).ne) (hf i).1 (by fun_prop) fun r hr => by linear_combination (hf i).2 r hr).add
    (Bd.sum (range 4) fun a ha => coul (b := s*(qq i*ZN a)) (f := fun t => s*g i a t) h (relN i (NP a)) (hg i a (mem_range.1 ha)).1 (by fun_prop) fun r hr => by linear_combination (hg i a (mem_range.1 ha)).2 r hr)
  --> H : Bd ψ (fun x => ∑ i, (∑ i_1 < i, (s * -qq i / ‖x i - x i_1‖ - s * f i (‖x i - x i_1‖ ^ 2)) + ∑ i_1 ∈ range 4, (s * (qq i * ZN i_1) / ‖x i - NP i_1‖ - s * g i i_1 (‖x i - NP i_1‖ ^ 2)))) (∑ i, (∑ i_1 < i, A i * (4 * ∑ k, ∫ (x : Cf 14), (Dv (vv i k)) ψ x ^ 2) + ∑ i_1 ∈ range 4, B i i_1 * (4 * ∑ k, ∫ (x : Cf 14), (Dv (vv i k)) ψ x ^ 2)))
  have K : Bd ψ (fun x => s*(particles.potential x - UU f g x)) (∑ i, 8*(A i+∑ a ∈ range 4, B i a)*KE i ψ + ∑ i : Fin 14, 8*((i:ℝ)-1)*A i*KE i ψ) := by
    convert H using 1
    --> ⊢ … = fun x => ∑ i, (∑ i_1 < i, (s * -qq i / ‖x i - x i_1‖ - s * f i (‖x i - x i_1‖ ^ 2)) + ∑ i_1 ∈ range 4, (s * (qq i * ZN i_1) / ‖x i - NP i_1‖ - s * g i i_1 (‖x i - NP i_1‖ ^ 2)))
    · ext x; simp only [potE, UU, mul_div_assoc s, sum_add_distrib, sum_sub_distrib, ← mul_sum]; /-> x : Cf 14  ⊢ (long) -/ ring
    --> ⊢ … + ∑ i, 8 * (↑↑i - 1) * A i * KE i ψ = ∑ i, (∑ i_1 < i, A i * (4 * ∑ k, ∫ (x : Cf 14), (Dv (vv i k)) ψ x ^ 2) + ∑ i_1 ∈ range 4, B i i_1 * (4 * ∑ k, ∫ (x : Cf 14), (Dv (vv i k)) ψ x ^ 2))
    · rw [← sum_add_distrib]; refine sum_congr rfl fun i _ => ?_
      --> i : Fin 14;  x✝ : i ∈ univ  ⊢ … + 8 * (↑↑i - 1) * A i * KE i ψ = … + …
      simp only [← sum_mul, KE, sum_const, Fin.card_Iio, nsmul_eq_mul]; /-> ⊢ 8 * (A i + ∑ a ∈ range 4, B i a) * ((∑ k, …) / 2) + 8 * (↑↑i - 1) * A i * ((∑ k, …) / 2) = ↑↑i * A i * (4 * ∑ k, ∫ (x : Cf 14), (Dv (vv i k)) ψ x ^ 2) + (∑ a ∈ range 4, B i a) * (4 * ∑ k, ∫ (x : Cf 14), (Dv (vv i k)) ψ x ^ 2) -/ ring
  have iU := (h.csq (UUc cf cg)).int
  --> iU : Integrable (fun x => UU f g x * ψ x ^ 2) volume
  have iP : Integrable fun x => particles.potential x*ψ x^2 := ((K.1.div_const s).add iU).congr (.of_forall fun x => by simp only [Pi.add_apply]; field_simp; /-> x : Cf 14  ⊢ ψ x ^ 2 * (particles.potential x - UU f g x + UU f g x) = particles.potential x * ψ x ^ 2 -/ ring)
  have ik (i k) : Integrable fun x => Dv (vv i k) ψ x^2/2 := (h.D _).dec.sq.int.div_const 2
  have ke : kinetic particles.mass ψ = fun x => ∑ i, ∑ k, Dv (vv i k) ψ x^2/2 := by
    have m (i) : particles.mass i = 1 := by fin_cases i <;> rfl
    ext x; simp only [kinetic, m, mul_one, Dv_eq _ h.df]; /-> x : Fin 14 → Space  ⊢ ∑ x_1, ∑ x_2, (fderiv ℝ ψ x) (Pi.single x_1 (EuclideanSpace.single x_2 1)) ^ 2 / 2 = ∑ x_1, ∑ x_2, (fderiv ℝ ψ x) (vv x_1 x_2) ^ 2 / 2 -/ rfl
  refine le_of_eq_of_le ?_ K.2
  --> ⊢ … = ∫ (x : Cf 14), (fun x => s * (particles.potential x - UU f g x)) x * ψ x ^ 2
  simp only [Particles.energy, ke, mul_assoc s, integral_const_mul, sub_mul]
  --> ⊢ s * ((∫ (x : Fin 14 → Space), ∑ i, ∑ k, (Dv (vv i k)) ψ x ^ 2 / 2 + particles.potential x * ψ x ^ 2) - ∑ i, KE i ψ - ∫ (x : Cf 14), UU f g x * ψ x ^ 2) = s * ∫ (a : Cf 14), particles.potential a * ψ a ^ 2 - UU f g a * ψ a ^ 2
  rw [integral_sub iP iU, integral_add (integrable_finset_sum _ fun i _ => integrable_finset_sum _ fun k _ => ik i k) iP, integral_finset_sum _ fun i _ => integrable_finset_sum _ fun k _ => ik i k]
  --> ⊢ s * (((∑ i, ∫ (a : Cf 14), ∑ i_1, (Dv (vv i i_1)) ψ a ^ 2 / 2) + ∫ (a : Cf 14), particles.potential a * ψ a ^ 2) - ∑ i, KE i ψ - ∫ (x : Cf 14), UU f g x * ψ x ^ 2) = s * ((∫ (a : Fin 14 → Space), particles.potential a * ψ a ^ 2) - ∫ (a : Fin 14 → Space), UU f g a * ψ a ^ 2)
  simp only [fun i => integral_finset_sum univ fun k _ => ik i k, integral_div, KE, sum_div]; /-> ⊢ s * ((∑ x, ∑ x_1, (∫ (a : Cf 14), (Dv (vv x x_1)) ψ a ^ 2) / 2 + …) - ∑ i, ∑ i_1, (∫ (x : Cf 14), (Dv (vv i i_1)) ψ x ^ 2) / 2 - ∫ (x : Cf 14), UU f g x * ψ x ^ 2) = … -/ ring
lemma allowed (ψ : Cf 14 → ℝ) : particles.Allowed ψ ↔ ∀ i j : Fin 14, i ≠ j → lab i = lab j → ∀ x, ψ (x ∘ Equiv.swap i j) = -ψ x := by
  have q : (![0, 0, 0, 0, 0, 0, 0, 1, 1, 1, 1, 1, 1, 2] : Fin 14 → ℕ) = fun i : Fin 14 => lab i := by ext i; /-> i : Fin (Nat.succ 13)  ⊢ ![0, 0, 0, 0, 0, 0, 0, 1, 1, 1, 1, 1, 1, 2] i = lab ↑i -/ fin_cases i <;> rfl
  simp only [particles, moving, q, List.not_mem_nil, if_false]
def lc {V : Type} [AddCommGroup V] [Module ℝ V] (n : ℕ) (c : ℕ → ℝ) (f : ℕ → V) : V := ∑ i ∈ range n, c i • f i
section
variable {V : Type} [AddCommGroup V] [Module ℝ V] (B : V →ₗ[ℝ] V →ₗ[ℝ] ℝ)
lemma lcL (n c) (f : ℕ → V) (g : V) : B (lc n c f) g = ∑ i ∈ range n, c i*B (f i) g := by simp [lc]
lemma lcR (L : V →ₗ[ℝ] ℝ) (n c) (f : ℕ → V) : L (lc n c f) = ∑ i ∈ range n, c i*L (f i) := by simp [lc]
lemma lc2 (n m c d) (f g : ℕ → V) : B (lc n c f) (lc m d g) = ∑ i ∈ range n, c i*∑ j ∈ range m, d j*B (f i) (g j) := by rw [lcL]; /-> ⊢ ∑ i ∈ range n, c i * (B (f i)) (lc m d g) = ∑ i ∈ range n, c i * ∑ j ∈ range m, d j * (B (f i)) (g j) -/ simp only [lcR]
lemma lclc (n m c) (d : ℕ → ℕ → ℝ) (f : ℕ → V) : lc n c (fun i => lc m (d i) f) = lc m (fun j => ∑ i ∈ range n, c i*d i j) f := by
  simp only [lc, smul_sum, sum_smul, smul_smul]; exact sum_comm
lemma lc_mem (S : Submodule ℝ V) (n c) {f : ℕ → V} (h : ∀ i, f i ∈ S) : lc n c f ∈ S := S.sum_mem fun i _ => S.smul_mem _ (h i)
lemma gram (sy : ∀ f g, B f g = B g f) (n : ℕ) (f : ℕ → V) (G U : ℕ → ℕ → ℝ) (hG : ∀ i j, G i j = B (f i) (f j))
    (hU : ∀ i j, U i j = ((if i = j then 1 else 0 : ℕ):ℝ) - ∑ k ∈ range i, if k < i then (∑ l ∈ range n, U k l*G l i)/(∑ l ∈ range n, U k l*G l k)*U k j else 0)
    (D : ℕ → ℝ) (hD : ∀ k, D k = ∑ l ∈ range n, U k l*G l k) (p : ∀ k < n, 0 < D k) {i j : ℕ} (hi : i < n) (hj : j < n) :
    B (lc n (fun l => U i l/√(D i)) f) (lc n (fun l => U j l/√(D j)) f) = if i = j then 1 else 0 := by
  obtain ⟨g, hg⟩ : ∃ g : ℕ → V, ∀ i, lc n (U i) f = g i := ⟨_, fun _ => rfl⟩
  simp only [← hD] at hU
  --> hU : ∀ (i j : ℕ), U i j = ↑(if i = j then 1 else 0) - ∑ x ∈ range i, if x < i then (∑ l ∈ range n, U x l * G l i) / D x * U x j else 0
  simp only [hG, ← lcL, hg] at hU hD
  --> hU : ∀ (i j : ℕ), U i j = ↑(if i = j then 1 else 0) - ∑ x ∈ range i, if x < i then (B (g x)) (f i) / D x * U x j else 0
  --> hD : ∀ (k : ℕ), D k = (B (g k)) (f k)
  have e (i) (hi : i < n) : g i = f i - lc i (fun k => B (g k) (f i)/D k) g := by
    have := lclc i n (fun k => B (g k) (f i)/D k) U f
    --> this : (lc i (fun k => (B (g k)) (f i) / D k) fun i => lc n (U i) f) = lc n (fun j => ∑ i_1 ∈ range i, (B (g i_1)) (f i) / D i_1 * U i_1 j) f
    simp only [hg] at this
    --> this : (lc i (fun k => (B (g k)) (f i) / D k) fun i => g i) = …
    rw [this, ← hg, lc, sum_congr rfl fun j _ => by rw [hU, sum_congr rfl fun k hk => if_pos (mem_range.1 hk)]]
    --> ⊢ ∑ j ∈ range n, (↑(if i = j then 1 else 0) - ∑ x ∈ range i, (B (g x)) (f i) / D x * U x j) • f j = f i - lc n (fun j => ∑ i_1 ∈ range i, (B (g i_1)) (f i) / D i_1 * U i_1 j) f
    simp [sub_smul, lc, hi]
  have o (i) : i < n → ∀ j ≤ i, B (g j) (g i) = if j = i then D j else 0 := by
    induction i using Nat.strong_induction_on with | _ i ih
    --> ih : ∀ m < i, m < n → ∀ j ≤ m, (B (g j)) (g m) = if j = m then D j else 0
    intro hi
    --> hi : i < n
    have z (j) (hj : j < i) : B (g j) (g i) = 0 := by
      rw [e i hi, map_sub, lcR, sum_eq_single_of_mem j (mem_range.2 hj), ih j hj (by omega) j le_rfl, if_pos rfl, div_mul_cancel₀ _ (p j (by omega)).ne', sub_self]
      --> ⊢ ∀ b ∈ range i, b ≠ j → (B (g b)) (f i) / D b * (B (g j)) (g b) = 0
      intro k hk ne; rw [mem_range] at hk
      --> k : ℕ;  hk : k < i;  ne : k ≠ j  ⊢ (B (g k)) (f i) / D k * (B (g j)) (g k) = 0
      rcases le_total j k with l | l
      --> l : j ≤ k
      · rw [ih k hk (by omega) j l, if_neg ne.symm, mul_zero]
      --> l : k ≤ j
      · rw [sy (g j), ih j hj (by omega) k l, if_neg ne, mul_zero]
    intro j hj; split_ifs with h
    --> hj✝ : j✝ < n;  hj : j ≤ i;  h : j = i  ⊢ (B (g j)) (g i) = D j
    · subst h; nth_rw 2 [e j hi]; /-> ih : ∀ m < j, m < n → ∀ j ≤ m, (B (g j)) (g m) = if j = m then D j else 0;  hi : j < n;  z : ∀ j_1 < j, (B (g j_1)) (g j) = 0;  hj : j ≤ j  ⊢ (B (g j)) (f j - lc j (fun k => (B (g k)) (f j) / D k) g) = D j -/ rw [map_sub, lcR, sum_eq_zero fun k hk => by rw [sy (g j), z k (mem_range.1 hk), mul_zero], hD, sub_zero]
    --> hj✝ : j✝ < n;  hj : j ≤ i;  h : ¬j = i  ⊢ (B (g j)) (g i) = 0
    · exact z j (by omega)
  have s (i) : lc n (fun l => U i l/√(D i)) f = (√(D i))⁻¹ • g i := by simp only [← hg, lc, smul_sum, smul_smul, div_eq_inv_mul]
  have : B (g i) (g j) = if i = j then D i else 0 := by
    rcases le_or_gt i j with l | l
    --> l : i ≤ j
    · exact o j hj i l
    --> l : j < i
    · rw [sy, o i hi j l.le, if_neg l.ne, if_neg l.ne']
  simp only [s, map_smul, LinearMap.smul_apply, this, smul_eq_mul]; split_ifs with h
  --> h : i = j  ⊢ (√(D j))⁻¹ * ((√(D i))⁻¹ * D i) = 1
  · subst h; have := p i hi; field_simp; /-> hj : i < n;  this✝ : (B (g i)) (g i) = if i = i then D i else 0;  this : 0 < D i  ⊢ D i = √(D i) ^ 2 -/ rw [sq_sqrt this.le]
  --> h : ¬i = j  ⊢ (√(D j))⁻¹ * ((√(D i))⁻¹ * 0) = 0
  · simp
end
lemma h1lc (n c) {f : ℕ → Fn} (h : ∀ i, H1 (f i)) : H1 (lc n c f) := lc_mem (H1s _) n c h
lemma fubI {n} (i : Fin (n+1)) {F : Cf (n+1) → ℝ} (h : Integrable F) : Integrable (fun p : Space × Cf n => F (i.insertNth p.1 p.2)) (volume.prod volume) ∧ ∫ x, F x = ∫ y, ∫ z, F (i.insertNth y z) := by
  have m := (volume_preserving_piFinSuccAbove (fun _ => Space) i).symm
  --> m : MeasurePreserving (⇑(MeasurableEquiv.piFinSuccAbove (fun x => Space) i).symm) volume volume
  have k := m.integrable_comp_of_integrable h
  --> k : Integrable (F ∘ ⇑(MeasurableEquiv.piFinSuccAbove (fun x => Space) i).symm) volume
  exact ⟨k, (m.integral_comp' F).symm.trans (integral_prod _ k)⟩

end MCoul

section MUpper
-- deps: Coul
open Numerics
lemma PP_dec {n} {f : Fin (n+1) → Fn} (h : ∀ i, Dec (f i)) : Dec fun x : Cf (n+1) => ∏ i, f i (x i) := by
  refine ⟨continuous_finset_prod _ fun i _ => (h i).1.comp (continuous_apply i), ?_⟩
  --> ⊢ ∃ a > 0, ∃ C, ∀ (x : Cf (n + 1)), |(fun x => ∏ i, f i (x i)) x| ≤ C * rexp (-a * ‖x‖ ^ 2)
  choose a a0 C hC using fun i => (h i).2
  --> a : Fin (n + 1) → ℝ;  a0 : ∀ (i : Fin (n + 1)), a i > 0;  C : Fin (n + 1) → ℝ
  --> hC : ∀ (i : Fin (n + 1)) (x : Space), |f i x| ≤ C i * rexp (-a i * ‖x‖ ^ 2)
  obtain ⟨m, hm⟩ := Finite.exists_min a
  --> m : Fin (n + 1);  hm : ∀ (x : Fin (n + 1)), a m ≤ a x
  refine ⟨a m, a0 m, ∏ i, |C i|, fun x => ?_⟩
  --> x : Cf (n + 1)  ⊢ |(fun x => ∏ i, f i (x i)) x| ≤ (∏ i, |C i|) * rexp (-a m * ‖x‖ ^ 2)
  obtain ⟨j, hj⟩ := Finite.exists_max fun i => ‖x i‖
  --> j : Fin (n + 1);  hj : ∀ (x_1 : Fin (n + 1)), ‖x x_1‖ ≤ ‖x j‖
  have : ‖x‖ ≤ ‖x j‖ := (pi_norm_le_iff_of_nonneg (norm_nonneg _)).2 hj
  rw [abs_prod]
  --> ⊢ ∏ x_1, |f x_1 (x x_1)| ≤ (∏ i, |C i|) * rexp (-a m * ‖x‖ ^ 2)
  refine (prod_le_prod (fun _ _ => abs_nonneg _) fun i _ => (hC i (x i)).trans (mul_le_mul_of_nonneg_right (le_abs_self _) (exp_pos _).le)).trans ?_
  --> ⊢ ∏ i, |C i| * rexp (-a i * ‖x i‖ ^ 2) ≤ (∏ i, |C i|) * rexp (-a m * ‖x‖ ^ 2)
  rw [prod_mul_distrib, ← exp_sum]; gcongr
  --> ⊢ ∑ x_1, -a x_1 * ‖x x_1‖ ^ 2 ≤ -a m * ‖x‖ ^ 2
  simp only [neg_mul, sum_neg_distrib, neg_le_neg_iff]
  --> ⊢ a m * ‖x‖ ^ 2 ≤ ∑ x_1, a x_1 * ‖x x_1‖ ^ 2
  refine le_trans ?_ (single_le_sum (fun i _ => mul_nonneg (a0 i).le (sq_nonneg ‖x i‖)) (mem_univ j))
  --> ⊢ a m * ‖x‖ ^ 2 ≤ a j * ‖x j‖ ^ 2
  have := a0 j; gcongr; /-> this : a j > 0  ⊢ a m ≤ a j -/ exact hm j
lemma pint1 {n} (V : Fn) (i : Fin n) (f : Fin n → Fn) : ∫ x : Cf n, V (x i)*∏ k, f k (x k) = (∫ y, V y*f i y)*∏ k, if k = i then 1 else ∫ y, f k y := by
  have := integral_fintype_prod_volume_eq_prod fun k y => (if k = i then V y else 1)*f k y
  --> this : ∫ (x : Fin n → Space), ∏ i_1, (if i_1 = i then V (x i_1) else 1) * f i_1 (x i_1) = ∏ i_1, ∫ (x : Space), (if i_1 = i then V x else 1) * f i_1 x
  simp only [prod_mul_distrib, prod_ite_eq', mem_univ, if_true] at this
  --> this : ∫ (x : Fin n → Space), V (x i) * ∏ x_1, f x_1 (x x_1) = …
  rw [this, ← mul_prod_erase _ _ (mem_univ i), ← mul_prod_erase _ _ (mem_univ i)]
  --> ⊢ (∫ (x : Space), (if i = i then V x else 1) * f i x) * ∏ x ∈ univ.erase i, ∫ (x_1 : Space), (if x = i then V x_1 else 1) * f x x_1 = (∫ (y : Space), V y * f i y) * ((if i = i then 1 else ∫ (y : Space), f i y) * ∏ x ∈ univ.erase i, if x = i then 1 else ∫ (y : Space), f x y)
  simp only [if_true, one_mul]; congr 1
  --> ⊢ ∏ x ∈ univ.erase i, ∫ (x_1 : Space), (if x = i then V x_1 else 1) * f x x_1 = ∏ x ∈ univ.erase i, if x = i then 1 else ∫ (y : Space), f x y
  exact prod_congr rfl fun k hk => by simp [ne_of_mem_erase hk]
lemma pint2 {n} (K : Space × Space → ℝ) {i j : Fin (n+1)} (ij : j ≠ i) (f : Fin (n+1) → Fn) (h : Integrable fun x : Cf (n+1) => K (x i,x j)*∏ k, f k (x k)) (h2 : Integrable fun x => K x*(f i x.1*f j x.2)) :
    ∫ x : Cf (n+1), K (x i,x j)*∏ k, f k (x k) = JJ K (f i) (f j)*∏ k, if k = i ∨ k = j then 1 else ∫ y, f k y := by
  obtain ⟨j, rfl⟩ := Fin.exists_succAbove_eq ij
  --> j : Fin n;  ij : i.succAbove j ≠ i
  --> h : Integrable (fun x => K (x i, x (i.succAbove j)) * ∏ k, f k (x k)) volume
  --> h2 : Integrable (fun x => K x * (f i x.1 * f (i.succAbove j) x.2)) volume
  --> ⊢ ∫ (x : Cf (n + 1)), K (x i, x (i.succAbove j)) * ∏ k, f k (x k) = ((JJ K) (f i)) (f (i.succAbove j)) * ∏ k, if k = i ∨ k = i.succAbove j then 1 else ∫ (y : Space), f k y
  rw [(fubI i h).2, JJ_def, II_eq h2, Measure.volume_eq_prod, integral_prod _ h2, ← integral_mul_const]
  --> ⊢ ∫ (y : Space) (z : Fin n → Space), K (i.insertNth y z i, i.insertNth y z (i.succAbove j)) * ∏ k, f k (i.insertNth y z k) = ∫ (a : Space), (∫ (y : Space), K (a, y) * (f i (a, y).1 * f (i.succAbove j) (a, y).2)) * …
  congr 1; ext y
  --> y : Space
  --> ⊢ ∫ (z : Fin n → Space), … = (∫ (y_1 : Space), K (y, y_1) * (f i (y, y_1).1 * f (i.succAbove j) (y, y_1).2)) * …
  simp only [Fin.prod_univ_succAbove _ i, Fin.insertNth_apply_same, Fin.insertNth_apply_succAbove, true_or, if_true, one_mul, Fin.succAbove_ne, false_or, Fin.succAbove_right_inj]
  --> ⊢ ∫ (z : Fin n → Space), K (y, z j) * (f i y * ∏ x, f (i.succAbove x) (z x)) = (∫ (y_1 : Space), K (y, y_1) * (f i y * f (i.succAbove j) y_1)) * ∏ x, if x = j then 1 else ∫ (y : Space), f (i.succAbove x) y
  simpa only [mul_assoc] using pint1 (fun w => K (y,w)*f i y) j fun k => f (i.succAbove k)
lemma PP_D {n} {f : Fin n → Fn} (h : ∀ i, H1 (f i)) (i k) (x : Cf n) : HasDerivAt (fun t : ℝ => ∏ l, f l ((x+t•vv i k) l)) (∏ l, (if l = i then Dv (ee k) (f l) else f l) (x l)) 0 := by
  convert (Dv_line (h i).df (x i) (ee k)).mul_const (∏ l ∈ univ.erase i, f l (x l)) using 1 <;> try rfl
  --> ⊢ (fun t => ∏ l, f l ((x + t • vv i k) l)) = fun y => f i (x i + y • ee k) * ∏ l ∈ univ.erase i, f l (x l)
  · ext t; rw [← mul_prod_erase _ _ (mem_univ i)]; congr 1; simp [vv]; /-> t : ℝ  ⊢ ∏ x_1 ∈ univ.erase i, f x_1 ((x + t • vv i k) x_1) = ∏ l ∈ univ.erase i, f l (x l) -/ exact prod_congr rfl fun k hk => by simp [vv, ne_of_mem_erase hk]
  --> ⊢ ∏ l, … = (Dv (ee k)) (f i) (x i) * ∏ l ∈ univ.erase i, f l (x l)
  · rw [← mul_prod_erase _ _ (mem_univ i)]; congr 1; simp; /-> ⊢ ∏ x_1 ∈ univ.erase i, (if x_1 = i then (Dv (ee k)) (f x_1) else f x_1) (x x_1) = ∏ l ∈ univ.erase i, f l (x l) -/ exact prod_congr rfl fun k hk => by simp [ne_of_mem_erase hk]
lemma tmGS {E : Type} [NormedAddCommGroup E] [NormedSpace ℝ E] (v) {l : E → Space} (h : Continuous l) : Tm fun x => GS v (‖l x‖^2) :=
  tmB (by unfold GS; fun_prop) _ fun _ => GS_bd v (sq_nonneg _)
section
variable {n : ℕ}
def sgl (σ : Equiv.Perm (Fin (n+1))) : ℝ := if ∀ i, lab (σ i) = lab i then (σ.sign : ℤ) else 0
lemma sgl_ne {σ : Equiv.Perm (Fin (n+1))} (h : sgl σ ≠ 0) : ∀ i, lab (σ i) = lab i := by by_contra k; /-> k : ¬∀ (i : Fin (n + 1)), lab ↑(σ i) = lab ↑i  ⊢ False -/ exact h (if_neg k)
lemma sgl_sw {i j : Fin (n+1)} (ij : i ≠ j) (l : lab i = lab j) (σ) : sgl (σ*Equiv.swap i j) = -sgl σ := by
  have e k : lab (Equiv.swap i j k) = lab k := Equiv.apply_swap_eq_self (v := fun k : Fin (n+1) => lab k) l k
  have : (∀ k, lab ((σ*Equiv.swap i j) k) = lab k) ↔ ∀ k, lab (σ k) = lab k := (Equiv.swap i j).forall_congr fun k => by rw [e]; /-> k : Fin (n + 1)  ⊢ lab ↑((σ * Equiv.swap i j) k) = lab ↑k ↔ lab ↑(σ ((Equiv.swap i j) k)) = lab ↑k -/ rfl
  simp only [sgl, this]; /-> ⊢ (if ∀ (k : Fin (n + 1)), lab ↑(σ k) = lab ↑k then ↑↑(Equiv.Perm.sign (σ * Equiv.swap i j)) else 0) = -if ∀ (i : Fin (n + 1)), lab ↑(σ i) = lab ↑i then ↑↑(Equiv.Perm.sign σ) else 0 -/ split_ifs <;> simp [ij]
variable (φ : Fin (n+1) → Fn)
def Sl (x : Cf (n+1)) := ∑ σ, sgl σ*∏ k, φ (σ k) (x k)
lemma Sl_sw {i j : Fin (n+1)} (ij : i ≠ j) (l : lab i = lab j) (x) : Sl φ (x ∘ Equiv.swap i j) = -Sl φ x := by
  rw [Sl, ← Equiv.sum_comp (Equiv.mulRight (Equiv.swap i j)), Sl, ← sum_neg_distrib]
  --> ⊢ ∑ i_1, sgl ((Equiv.mulRight (Equiv.swap i j)) i_1) * ∏ k, φ (((Equiv.mulRight (Equiv.swap i j)) i_1) k) ((x ∘ ⇑(Equiv.swap i j)) k) = ∑ x_1, -(sgl x_1 * ∏ k, φ (x_1 k) (x k))
  refine sum_congr rfl fun σ _ => ?_
  --> σ : Equiv.Perm (Fin (n + 1));  x✝ : σ ∈ univ
  --> ⊢ sgl ((Equiv.mulRight (Equiv.swap i j)) σ) * ∏ k, φ (((Equiv.mulRight (Equiv.swap i j)) σ) k) ((x ∘ ⇑(Equiv.swap i j)) k) = -(sgl σ * ∏ k, φ (σ k) (x k))
  rw [← Equiv.prod_comp (Equiv.swap i j) fun k => φ (σ k) (x k)]; /-> ⊢ … = -(sgl σ * ∏ i_1, φ (σ ((Equiv.swap i j) i_1)) (x ((Equiv.swap i j) i_1))) -/ simp [sgl_sw ij l]
lemma sqint {W : Cf (n+1) → ℝ} (w : Tm W) (f : Equiv.Perm (Fin (n+1)) → Fin (n+1) → Fn) (h : ∀ σ k, Dec (f σ k)) :
    ∫ x, W x*(∑ σ, sgl σ*∏ k, f σ k (x k))^2 = ∑ σ, ∑ τ, sgl σ*sgl τ*∫ x, W x*∏ k, (f σ k*f τ k) (x k) := by
  have I σ τ := ((Dec.tmul w (PP_dec (f := fun k => f σ k*f τ k) fun k => (h σ k).mul (h τ k))).int).const_mul (sgl σ*sgl τ)
  --> I : ∀ (σ τ : Equiv.Perm (Fin (n + 1))), Integrable (fun x => sgl σ * sgl τ * (W x * ∏ i, (f σ i * f τ i) (x i))) volume
  simp only [← integral_const_mul, ← integral_finset_sum _ fun τ _ => I _ τ]
  --> ⊢ … = ∑ x, ∫ (a : Cf (n + 1)), ∑ i, sgl x * sgl i * (W a * ∏ i_1, (f x i_1 * f i i_1) (a i_1))
  rw [← integral_finset_sum _ fun σ _ => integrable_finset_sum _ fun τ _ => I σ τ]
  --> ⊢ … = ∫ (a : Cf (n + 1)), ∑ i, ∑ i_1, sgl i * sgl i_1 * (W a * ∏ i_2, (f i i_2 * f i_1 i_2) (a i_2))
  congr 1; ext x; rw [sq, sum_mul_sum]; simp only [mul_sum, Pi.mul_apply, prod_mul_distrib]
  --> x : Cf (n + 1)
  --> ⊢ ∑ x_1, ∑ i, W x * ((sgl x_1 * ∏ k, f x_1 k (x k)) * (sgl i * ∏ k, f i k (x k))) = ∑ x_1, ∑ x_2, sgl x_1 * sgl x_2 * (W x * ((∏ x_3, f x_1 x_3 (x x_3)) * ∏ x_3, f x_2 x_3 (x x_3)))
  exact sum_congr rfl fun _ _ => sum_congr rfl fun _ _ => by ring
variable {φ} (h1 : ∀ a, H1 (φ a)) (on : ∀ a b : Fin (n+1), lab a = lab b → ∫ x, φ a x*φ b x = if a = b then 1 else 0)
include on in
lemma sc0 {σ τ : Equiv.Perm (Fin (n+1))} {p : Fin (n+1) → Prop} [DecidablePred p] {F : ℝ} (h : sgl σ*sgl τ*(F*∏ k, if p k then 1 else ∫ x, φ (σ k) x*φ (τ k) x) ≠ 0) (k) (hk : ¬p k) : τ k = σ k := by
  simp only [mul_ne_zero_iff, prod_ne_zero_iff] at h
  --> h : (sgl σ ≠ 0 ∧ sgl τ ≠ 0) ∧ F ≠ 0 ∧ ∀ a ∈ univ, (if p a then 1 else ∫ (x : Space), φ (σ a) x * φ (τ a) x) ≠ 0
  have := h.2.2 k (mem_univ _)
  --> this : (if p k then 1 else ∫ (x : Space), φ (σ k) x * φ (τ k) x) ≠ 0
  rw [if_neg hk, on _ _ (by rw [sgl_ne h.1.1, sgl_ne h.1.2])] at this
  --> this : (if σ k = τ k then 1 else 0) ≠ 0
  by_contra e; /-> e : ¬τ k = σ k  ⊢ False -/ exact this (if_neg (Ne.symm e))
include h1 on
lemma sc1 {V : Fn} (i) (v : Tm fun x : Cf (n+1) => V (x i)) (g : Fin (n+1) → Fn) (hg : ∀ a, Dec (g a)) :
    ∫ x : Cf (n+1), V (x i)*(∑ σ, sgl σ*∏ l, (if l = i then g (σ l) else φ (σ l)) (x l))^2 = ∑ σ, sgl σ^2*∫ y, V y*(g (σ i) y*g (σ i) y) := by
  rw [sqint v (fun σ l => if l = i then g (σ l) else φ (σ l)) fun σ k => by split_ifs; /-> σ : Equiv.Perm (Fin (n + 1));  k : Fin (n + 1);  h✝ : k = i  ⊢ Dec (g (σ k)) -/ exacts [hg _, (h1 _).d0]]
  --> ⊢ ∑ σ, ∑ τ, sgl σ * sgl τ * ∫ (x : Cf (n + 1)), V (x i) * ∏ k, ((if k = i then g (σ k) else φ (σ k)) * if k = i then g (τ k) else φ (τ k)) (x k) = …
  refine sum_congr rfl fun σ _ => ?_
  --> σ : Equiv.Perm (Fin (n + 1));  x✝ : σ ∈ univ
  --> ⊢ ∑ τ, sgl σ * sgl τ * ∫ (x : Cf (n + 1)), V (x i) * ∏ k, ((if k = i then g (σ k) else φ (σ k)) * if k = i then g (τ k) else φ (τ k)) (x k) = sgl σ ^ 2 * ∫ (y : Space), V y * (g (σ i) y * g (σ i) y)
  have e (τ : Equiv.Perm (Fin (n+1))) := pint1 V i fun l => (if l = i then g (σ l) else φ (σ l))*(if l = i then g (τ l) else φ (τ l))
  --> e : ∀ (τ : Equiv.Perm (Fin (n + 1))), ∫ (x : Cf (n + 1)), V (x i) * ∏ k, ((if k = i then g (σ k) else φ (σ k)) * if k = i then g (τ k) else φ (τ k)) (x k) = (∫ (y : Space), V y * ((if i = i then g (σ i) else φ (σ i)) * if i = i then g (τ i) else φ (τ i)) y) * ∏ k, if k = i then 1 else ∫ (y : Space), ((if k = i then g (σ k) else φ (σ k)) * if k = i then g (τ k) else φ (τ k)) y
  simp only [e]; simp +contextual only [if_true, if_false, Pi.mul_apply]
  --> ⊢ ∑ x, sgl σ * sgl x * ((∫ (y : Space), V y * (g (σ i) y * g (x i) y)) * ∏ x_1, if x_1 = i then 1 else ∫ (y : Space), φ (σ x_1) y * φ (x x_1) y) = …
  rw [Fintype.sum_eq_single σ]
  --> ⊢ sgl σ * sgl σ * ((∫ (y : Space), V y * (g (σ i) y * g (σ i) y)) * ∏ x, if x = i then 1 else ∫ (y : Space), φ (σ x) y * φ (σ x) y) = …
  · simp [on, sq]
  --> ⊢ ∀ (x : Equiv.Perm (Fin (n + 1))), x ≠ σ → … = 0
  intro τ ne; by_contra h; have k := sc0 on h
  --> τ : Equiv.Perm (Fin (n + 1));  ne : τ ≠ σ
  --> h : ¬sgl σ * sgl τ * ((∫ (y : Space), V y * (g (σ i) y * g (τ i) y)) * ∏ x, if x = i then 1 else ∫ (y : Space), φ (σ x) y * φ (τ x) y) = 0
  --> k : ∀ (k : Fin (n + 1)), ¬k = i → τ k = σ k  ⊢ False
  refine ne (Equiv.ext fun l => ?_)
  --> l : Fin (n + 1)  ⊢ τ l = σ l
  by_cases e : l = i
  --> e : l = i
  · obtain ⟨m, hm⟩ := σ.surjective (τ l); have := k m; have := @Equiv.injective _ _ τ l m; /-> m : Fin (n + 1);  hm : σ m = τ l;  this✝ : ¬m = i → τ m = σ m;  this : τ l = τ m → l = m -/ grind
  --> e : ¬l = i
  · exact k l e
lemma sc1' {V : Fn} (i) (v : Tm fun x : Cf (n+1) => V (x i)) : ∫ x, V (x i)*Sl φ x^2 = ∑ σ, sgl σ^2*∫ y, V y*(φ (σ i) y*φ (σ i) y) := by
  simpa only [ite_self, Sl] using sc1 h1 on i v φ fun a => (h1 a).d0
lemma scN : ∫ x, Sl φ x^2 = ∑ σ : Equiv.Perm (Fin (n+1)), sgl σ^2 := by
  simpa [on] using sc1' h1 on (V := fun _ => 1) 0 (by fun_prop)
def JK (φ : Fin (n+1) → Fn) (a b) := JJ (KG 1) (φ a*φ a) (φ b*φ b) - if lab a = lab b then JJ (KG 1) (φ a*φ b) (φ b*φ a) else 0
lemma sc2 {i j : Fin (n+1)} (ij : j ≠ i) : ∫ x, GS 1 (‖x i-x j‖^2)*Sl φ x^2 = ∑ σ, sgl σ^2*JK φ (σ i) (σ j) := by
  have v : Tm fun x : Cf (n+1) => GS 1 (‖x i-x j‖^2) := tmGS 1 (by fun_prop)
  have d a b : Dec (φ a*φ b) := (h1 a).d0.mul (h1 b).d0
  unfold Sl; rw [sqint v (fun σ l => φ (σ l)) fun _ _ => (h1 _).d0]
  --> ⊢ ∑ σ, ∑ τ, sgl σ * sgl τ * ∫ (x : Cf (n + 1)), GS 1 (‖x i - x j‖ ^ 2) * ∏ k, (φ (σ k) * φ (τ k)) (x k) = ∑ σ, sgl σ ^ 2 * JK φ (σ i) (σ j)
  refine sum_congr rfl fun σ _ => ?_
  --> σ : Equiv.Perm (Fin (n + 1));  x✝ : σ ∈ univ  ⊢ … = sgl σ ^ 2 * JK φ (σ i) (σ j)
  by_cases z : sgl σ = 0; /-> z : sgl σ = 0 -/ simp [z]
  --> z : ¬sgl σ = 0
  have e (τ : Equiv.Perm (Fin (n+1))) : ∫ x : Cf (n+1), GS 1 (‖x i-x j‖^2)*_ = _ := pint2 (KG 1) ij (fun l => φ (σ l)*φ (τ l)) (Dec.tmul v (PP_dec fun _ => d _ _)).int (KG_int 1 (d _ _).int (d _ _).int)
  --> e : ∀ (τ : Equiv.Perm (Fin (n + 1))), ∫ (x : Cf (n + 1)), GS 1 (‖x i - x j‖ ^ 2) * ∏ k, (φ (σ k) * φ (τ k)) (x k) = ((JJ (KG 1)) (φ (σ i) * φ (τ i))) (φ (σ j) * φ (τ j)) * ∏ k, if k = i ∨ k = j then 1 else ∫ (y : Space), (φ (σ k) * φ (τ k)) y
  simp only [e]; simp only [Pi.mul_apply]
  --> ⊢ ∑ x, sgl σ * sgl x * (((JJ (KG 1)) (φ (σ i) * φ (x i))) (φ (σ j) * φ (x j)) * ∏ x_1, if x_1 = i ∨ x_1 = j then 1 else ∫ (y : Space), φ (σ x_1) y * φ (x x_1) y) = sgl σ ^ 2 * JK φ (σ i) (σ j)
  rw [Fintype.sum_eq_add σ (σ*Equiv.swap i j) (by simp [ij.symm])]
  --> ⊢ sgl σ * sgl σ * (((JJ (KG 1)) (φ (σ i) * φ (σ i))) (φ (σ j) * φ (σ j)) * ∏ x, if x = i ∨ x = j then 1 else ∫ (y : Space), φ (σ x) y * φ (σ x) y) + sgl σ * sgl (σ * Equiv.swap i j) * (((JJ (KG 1)) (φ (σ i) * φ ((σ * Equiv.swap i j) i))) (φ (σ j) * φ ((σ * Equiv.swap i j) j)) * ∏ x, if x = i ∨ x = j then 1 else ∫ (y : Space), φ (σ x) y * φ ((σ * Equiv.swap i j) x) y) = sgl σ ^ 2 * JK φ (σ i) (σ j)
  · rw [prod_eq_one fun k _ => by simp [on], prod_eq_one fun k _ => by split_ifs with h; rfl; rw [not_or] at h; /-> k : Fin (n + 1);  x✝ : k ∈ univ;  h : ¬k = i ∧ ¬k = j  ⊢ ∫ (y : Space), φ (σ k) y * φ ((σ * Equiv.swap i j) k) y = 1 -/ simp [Equiv.swap_apply_of_ne_of_ne h.1 h.2, on]]
    --> ⊢ sgl σ * sgl σ * (… * 1) + sgl σ * sgl (σ * Equiv.swap i j) * (… * 1) = sgl σ ^ 2 * JK φ (σ i) (σ j)
    simp only [JK, sgl_ne z, Equiv.Perm.mul_apply, Equiv.swap_apply_left, Equiv.swap_apply_right]
    --> ⊢ … + sgl σ * sgl (σ * Equiv.swap i j) * (((JJ (KG 1)) (φ (σ i) * φ (σ j))) (φ (σ j) * φ (σ i)) * 1) = sgl σ ^ 2 * (((JJ (KG 1)) (φ (σ i) * φ (σ i))) (φ (σ j) * φ (σ j)) - if lab ↑i = lab ↑j then ((JJ (KG 1)) (φ (σ i) * φ (σ j))) (φ (σ j) * φ (σ i)) else 0)
    split_ifs with l
    --> l : lab ↑i = lab ↑j  ⊢ … = sgl σ ^ 2 * (… - …)
    · rw [sgl_sw ij.symm l]; /-> ⊢ … + sgl σ * -sgl σ * … = … -/ ring
    --> l : ¬lab ↑i = lab ↑j  ⊢ … = sgl σ ^ 2 * (… - 0)
    · rw [show sgl (σ*Equiv.swap i j) = 0 from if_neg fun h => l (by simpa [sgl_ne z] using h j)]; /-> ⊢ … + sgl σ * 0 * … = … -/ ring
  --> ⊢ ∀ (x : Equiv.Perm (Fin (n + 1))), x ≠ σ ∧ x ≠ σ * Equiv.swap i j → … = 0
  intro τ ne; by_contra h; have k := sc0 on h
  --> τ : Equiv.Perm (Fin (n + 1));  ne : τ ≠ σ ∧ τ ≠ σ * Equiv.swap i j
  --> h : ¬sgl σ * sgl τ * (((JJ (KG 1)) (φ (σ i) * φ (τ i))) (φ (σ j) * φ (τ j)) * ∏ x, if x = i ∨ x = j then 1 else ∫ (y : Space), φ (σ x) y * φ (τ x) y) = 0
  --> k : ∀ (k : Fin (n + 1)), ¬(k = i ∨ k = j) → τ k = σ k  ⊢ False
  obtain ⟨a, ha⟩ := σ.surjective (τ i); obtain ⟨b, hb⟩ := σ.surjective (τ j)
  --> a : Fin (n + 1);  ha : σ a = τ i;  b : Fin (n + 1);  hb : σ b = τ j
  have : (τ i = σ i ∧ τ j = σ j) ∨ (τ i = σ j ∧ τ j = σ i) := by
    have := k a; have := k b; have := @Equiv.injective _ _ τ i a; have := @Equiv.injective _ _ τ j b; have := @Equiv.injective _ _ τ j i; clear e h k on; /-> this✝³ : ¬(a = i ∨ a = j) → τ a = σ a;  this✝² : ¬(b = i ∨ b = j) → τ b = σ b;  this✝¹ : τ i = τ a → i = a;  this✝ : τ j = τ b → j = b;  this : τ j = τ i → j = i -/ grind
  rcases this with t|t
  --> t : τ i = σ i ∧ τ j = σ j
  · exact ne.1 (Equiv.ext fun l => by have := k l; clear e h k on; /-> l : Fin (n + 1);  this : ¬(l = i ∨ l = j) → τ l = σ l  ⊢ τ l = σ l -/ grind)
  --> t : τ i = σ j ∧ τ j = σ i
  · exact ne.2 (Equiv.ext fun l => by have := k l; clear e h k on; simp only [Equiv.Perm.mul_apply, Equiv.swap_apply_def]; /-> l : Fin (n + 1);  this : ¬(l = i ∨ l = j) → τ l = σ l  ⊢ τ l = σ (if l = i then j else if l = j then i else l) -/ grind)
omit on in
lemma Sl_df : Differentiable ℝ (Sl φ) := by
  have := fun a => (h1 a).df
  --> this : ∀ (a : Fin (n + 1)), Differentiable ℝ (φ a)
  unfold Sl; /-> ⊢ Differentiable ℝ fun x => ∑ σ, sgl σ * ∏ k, φ (σ k) (x k) -/ exact Differentiable.fun_sum fun σ _ => Differentiable.const_mul (fun x => (HasFDerivAt.finset_prod fun k _ => (show DifferentiableAt ℝ (fun x : Cf (n+1) => φ (σ k) (x k)) x from (this (σ k)).comp (differentiable_apply k) x).hasFDerivAt).differentiableAt) _
omit on in
lemma Sl_D (i k) : Dv (vv i k) (Sl φ) = fun x => ∑ σ, sgl σ*∏ l, (if l = i then Dv (ee k) (φ (σ l)) else φ (σ l)) (x l) :=
  funext fun x => (Dv_line (Sl_df h1) x _).unique (HasDerivAt.fun_sum fun σ _ => (PP_D (fun l => h1 (σ l)) i k x).const_mul _)
lemma scT (i) : KE i (Sl φ) = ∑ σ, sgl σ^2*TT (φ (σ i)) (φ (σ i)) := by
  have e k := sc1 h1 on (V := fun _ => 1) i (by fun_prop) (fun a => Dv (ee k) (φ a)) fun a => (h1 a).d1 _
  --> e : ∀ (k : Fin 3), ∫ (x : Cf (n + 1)), 1 * (∑ σ, sgl σ * ∏ l, (if l = i then (Dv (ee k)) (φ (σ l)) else φ (σ l)) (x l)) ^ 2 = ∑ σ, sgl σ ^ 2 * ∫ (y : Space), 1 * ((Dv (ee k)) (φ (σ i)) y * (Dv (ee k)) (φ (σ i)) y)
  simp only [one_mul] at e
  --> e : ∀ (k : Fin 3), ∫ (x : Cf (n + 1)), … = ∑ x, sgl x ^ 2 * ∫ (y : Space), (Dv (ee k)) (φ (x i)) y * (Dv (ee k)) (φ (x i)) y
  simp only [KE, Sl_D h1, e, TT_def, ip_eq ((h1 _).d1 _) ((h1 _).d1 _), ← mul_div_assoc, mul_sum, ← sum_div]; /-> ⊢ (∑ x, ∑ x_1, sgl x_1 ^ 2 * ∫ (y : Space), (Dv (ee x)) (φ (x_1 i)) y * (Dv (ee x)) (φ (x_1 i)) y) / 2 = (∑ i_1, ∑ i_2, sgl i_1 ^ 2 * ∫ (x : Space), (Dv (ee i_2)) (φ (i_1 i)) x * (Dv (ee i_2)) (φ (i_1 i)) x) / 2 -/ rw [sum_comm]
end
lemma cutc {A F : Cf 14 → ℝ} (a : Dec A) (f : Dec F) : Continuous fun c : ℝ => ∫ x, A (c•x)*F x := by
  obtain ⟨b, b0, C, h⟩ := a.2
  --> b : ℝ;  b0 : b > 0;  C : ℝ;  h : ∀ (x : Cf 14), |A x| ≤ C * rexp (-b * ‖x‖ ^ 2)
  have := a.1; have := f.1
  --> this✝ : Continuous A;  this : Continuous F
  refine continuous_of_dominated (bound := fun x => |C| *|F x|) (fun c => Continuous.aestronglyMeasurable (by fun_prop)) (fun c => .of_forall fun x => ?_) (f.int.abs.const_mul _) (.of_forall fun x => by fun_prop)
  --> c : ℝ;  x : Cf 14  ⊢ ‖A (c • x) * F x‖ ≤ |C| * |F x|
  rw [norm_mul]; refine mul_le_mul_of_nonneg_right ((h _).trans ((le_abs_self _).trans ?_)) (abs_nonneg _)
  --> ⊢ |C * rexp (-b * ‖c • x‖ ^ 2)| ≤ |C|
  rw [abs_mul]; /-> ⊢ |C| * |rexp (-b * ‖c • x‖ ^ 2)| ≤ |C| -/ exact mul_le_of_le_one_right (abs_nonneg _) (expb b0.le (sq_nonneg _))
lemma cutD {χ F : Cf 14 → ℝ} (h : Cc χ) (df : Differentiable ℝ F) (f : Dec F) {v} (g : Dec (Dv v F)) : Continuous fun c : ℝ => ∫ x, Dv v (fun x => χ (c•x)*F x) x^2 := by
  have a := h.dec; have b := (h.D v).dec; have := h.df
  --> a : Dec χ;  b : Dec ((Dv v) χ);  this : Differentiable ℝ χ
  have e (c : ℝ) x : Dv v (fun x => χ (c•x)*F x) x = c*Dv v χ (c•x)*F x+χ (c•x)*Dv v F x := by
    refine (Dv_line (f := fun x => χ (c•x)*F x) (by fun_prop) x v).unique ?_
    --> ⊢ HasDerivAt (fun t => χ (c • (x + t • v)) * F (x + t • v)) (c * (Dv v) χ (c • x) * F x + χ (c • x) * (Dv v) F x) 0
    convert (Dv_line h.df (c•x) (c•v)).fun_mul (Dv_line df x v) using 1 <;> try rfl
    --> ⊢ (fun t => χ (c • (x + t • v)) * F (x + t • v)) = fun i => χ (c • x + i • c • v) * F (x + i • v)
    · ext t; /-> t : ℝ  ⊢ χ (c • (x + t • v)) * F (x + t • v) = χ (c • x + t • c • v) * F (x + t • v) -/ simp [smul_comm c t]
    --> ⊢ c * (Dv v) χ (c • x) * F x + χ (c • x) * (Dv v) F x = (Dv (c • v)) χ (c • x) * F (x + 0 • v) + χ (c • x + 0 • c • v) * (Dv v) F x
    · simp [Dv_eq _ h.df]
  have I {A G : Cf 14 → ℝ} (a : Dec A) (g : Dec G) (c d : ℝ) : Integrable fun x => d*(A (c•x)*G x) := by
    obtain ⟨b, b0, C, h⟩ := a.2
    --> b : ℝ;  b0 : b > 0;  C : ℝ;  h : ∀ (x : Cf 14), |A x| ≤ C * rexp (-b * ‖x‖ ^ 2)
    have := a.1
    --> this : Continuous A
    refine (Dec.tmul (tmB (by fun_prop) |C| fun x => (h _).trans ((le_abs_self _).trans ?_)) g).int.const_mul _
    --> x : Cf 14  ⊢ |C * rexp (-b * ‖c • x‖ ^ 2)| ≤ |C|
    rw [abs_mul]; exact mul_le_of_le_one_right (abs_nonneg _) (expb b0.le (sq_nonneg _))
  refine ((((continuous_pow 2).mul (cutc b.sq f.sq)).add ((continuous_const_mul 2).mul (cutc (b.mul a) (f.mul g)))).add ((cutc a.sq g.sq).const_mul 1)).congr fun c => ?_
  --> c : ℝ
  --> ⊢ ((((fun a => a ^ 2) * fun c => ∫ (x : Cf 14), (Dv v) χ (c • x) ^ 2 * F x ^ 2) + (fun x => 2 * x) * fun c => ∫ (x : Cf 14), (Dv v) χ (c • x) * χ (c • x) * (F x * (Dv v) F x)) + fun x => 1 * ∫ (x_1 : Cf 14), χ (x • x_1) ^ 2 * (Dv v) F x_1 ^ 2) c = …
  simp only [Pi.add_apply, Pi.mul_apply, ← integral_const_mul, e]
  --> ⊢ ((∫ (a : Cf 14), c ^ 2 * ((Dv v) χ (c • a) ^ 2 * F a ^ 2)) + ∫ (a : Cf 14), 2 * c * ((Dv v) χ (c • a) * χ (c • a) * (F a * (Dv v) F a))) + ∫ (a : Cf 14), 1 * (χ (c • a) ^ 2 * (Dv v) F a ^ 2) = ∫ (x : Cf 14), (c * (Dv v) χ (c • x) * F x + χ (c • x) * (Dv v) F x) ^ 2
  rw [← integral_add (I b.sq f.sq _ _) (I (b.mul a) (f.mul g) _ _), ← integral_add (by exact (I b.sq f.sq _ _).add (I (b.mul a) (f.mul g) _ _)) (I a.sq g.sq _ _)]
  --> ⊢ ∫ (a : Cf 14), … + … + … = …
  congr 1; ext x; /-> x : Cf 14  ⊢ c ^ 2 * ((Dv v) χ (c • x) ^ 2 * F x ^ 2) + 2 * c * ((Dv v) χ (c • x) * χ (c • x) * (F x * (Dv v) F x)) + 1 * (χ (c • x) ^ 2 * (Dv v) F x ^ 2) = … -/ ring
def Asy (ψ : Cf 14 → ℝ) := ∀ i j : Fin 14, i ≠ j → lab i = lab j → ∀ x, ψ (x ∘ Equiv.swap i j) = -ψ x
lemma cutoff {U F : Cf 14 → ℝ} (u : Tm U) (sm : ContDiff ℝ (⊤:ℕ∞) F) (f : Dec F) (g : ∀ i k, Dec (Dv (vv i k) F)) (al : Asy F) (N : 0 < ∫ x, F x^2) {a E : ℝ}
    (h : a*∑ i, KE i F+(∫ x, U x*F x^2) < E*∫ x, F x^2) : ∃ ψ, particles.IsState ψ ∧ a*∑ i, KE i ψ+(∫ x, U x*ψ x^2) < E := by
  let β : ContDiffBump (0:Space) := default
  let χ (x : Cf 14) := ∏ i, β (x i)
  have hχ : Cc χ := ⟨contDiff_prod fun i _ => β.contDiff.comp (contDiff_apply ℝ Space i), .intro (isCompact_univ_pi fun _ => β.hasCompactSupport) fun x hx => by
    --> x : Cf 14;  hx : x ∉ Set.univ.pi fun x => tsupport ↑β  ⊢ χ x = 0
    obtain ⟨i, hi⟩ := not_forall.1 (mt Set.mem_univ_pi.2 hx); /-> i : Fin 14;  hi : x i ∉ tsupport ↑β -/ exact prod_eq_zero (mem_univ i) (image_eq_zero_of_notMem_tsupport hi)⟩
  let ψ (c : ℝ) x := χ (c•x)*F x
  have z : ψ 0 = F := by ext x; /-> x : Cf 14  ⊢ ψ 0 x = F x -/ simp [ψ, χ, β.one_of_mem_closedBall (Metric.mem_closedBall_self β.rIn_pos.le)]
  have c1 : Continuous fun c => ∫ x, ψ c x^2 := by simpa only [← mul_pow] using cutc hχ.dec.sq f.sq
  have c2 : Continuous fun c => ∫ x, U x*ψ c x^2 := (cutc hχ.dec.sq (Dec.tmul u f.sq)).congr fun c => by congr 1; ext x; simp only [ψ]; /-> c : ℝ;  x : Cf 14  ⊢ χ (c • x) ^ 2 * (U x * F x ^ 2) = U x * (χ (c • x) * F x) ^ 2 -/ ring
  have c3 : Continuous fun c => a*∑ i, KE i (ψ c) := (continuous_finset_sum _ fun i _ => (continuous_finset_sum _ fun k _ => cutD hχ (sm.differentiable (by simp)) f (g i k)).div_const 2).const_mul a
  have e1 := ((c3.add c2).continuousAt (x := 0)).eventually_lt (c1.const_mul E).continuousAt (by simpa only [Pi.add_apply, z] using h)
  --> e1 : ∀ᶠ (x : ℝ) in nhds 0, ((fun c => a * ∑ i, KE i (ψ c)) + fun c => ∫ (x : Cf 14), U x * ψ c x ^ 2) x < E * ∫ (x_1 : Cf 14), ψ x x_1 ^ 2
  have e2 := (continuousAt_const (x := 0) (y := (0:ℝ))).eventually_lt c1.continuousAt (by simpa only [z] using N)
  --> e2 : ∀ᶠ (x : ℝ) in nhds 0, 0 < ∫ (x_1 : Cf 14), ψ x x_1 ^ 2
  obtain ⟨c, c0, k, p⟩ := (e1.and e2).exists_gt
  --> c : ℝ;  c0 : 0 < c
  --> k : ((fun c => a * ∑ i, KE i (ψ c)) + fun c => ∫ (x : Cf 14), U x * ψ c x ^ 2) c < E * ∫ (x : Cf 14), ψ c x ^ 2
  --> p : 0 < ∫ (x : Cf 14), ψ c x ^ 2
  obtain ⟨t, ht⟩ : ∃ t : ℝ, t^2 = (∫ x, ψ c x^2)⁻¹ := ⟨_, sq_sqrt (by positivity)⟩
  have := hχ.1
  --> this : ContDiff ℝ (↑⊤) χ
  refine ⟨t•ψ c, ⟨ContDiff.const_smul t (by simp only [ψ]; fun_prop), ((hχ.2.comp_smul c0.ne').mul_right (f' := F)).mul_left (f := fun _ => t), (allowed _).2 fun i j ij l x => ?_, ?_⟩, ?_⟩
  --> i j : Fin 14;  ij : i ≠ j;  l : lab ↑i = lab ↑j;  x : Fin 14 → Space
  --> ⊢ (t • ψ c) (x ∘ ⇑(Equiv.swap i j)) = -(t • ψ c) x
  · have : χ (c•x ∘ Equiv.swap i j) = χ (c•x) := Equiv.prod_comp (Equiv.swap i j) fun i => β (c•x i)
    simp only [Pi.smul_apply, ψ, this, al i j ij l]; /-> ⊢ t • (χ (c • x) * -F x) = -(t • (χ (c • x) * F x)) -/ simp
  --> ⊢ ∫ (x : Fin 14 → Space), (t • ψ c) x ^ 2 = 1
  · simp only [Pi.smul_apply, smul_eq_mul, mul_pow t, integral_const_mul, ht]; /-> ⊢ (∫ (x : Cf 14), ψ c x ^ 2)⁻¹ * ∫ (a : Fin 14 → Space), ψ c a ^ 2 = 1 -/ exact inv_mul_cancel₀ p.ne'
  --> ⊢ a * ∑ i, KE i (t • ψ c) + ∫ (x : Cf 14), U x * (t • ψ c) x ^ 2 < E
  · rw [← div_lt_iff₀ p] at k; refine lt_of_eq_of_lt ?_ k
    --> k : ((fun c => a * ∑ i, KE i (ψ c)) + fun c => ∫ (x : Cf 14), U x * ψ c x ^ 2) c / ∫ (x : Cf 14), ψ c x ^ 2 < E
    --> ⊢ … = ((fun c => a * ∑ i, KE i (ψ c)) + fun c => ∫ (x : Cf 14), U x * ψ c x ^ 2) c / ∫ (x : Cf 14), ψ c x ^ 2
    simp only [KE, map_smul, Pi.smul_apply, Pi.add_apply, smul_eq_mul, mul_pow t, mul_left_comm (U _) (t^2), integral_const_mul, ← sum_div, ← mul_sum]; rw [ht]; /-> ⊢ a * (((∫ (x : Cf 14), ψ c x ^ 2)⁻¹ * ∑ i, ∑ i_1, ∫ (a : Cf 14), (Dv (vv i i_1)) (ψ c) a ^ 2) / 2) + (∫ (x : Cf 14), ψ c x ^ 2)⁻¹ * ∫ (a : Cf 14), U a * ψ c a ^ 2 = (a * ((∑ i, ∑ k, ∫ (x : Cf 14), (Dv (vv i k)) (ψ c) x ^ 2) / 2) + ∫ (x : Cf 14), U x * ψ c x ^ 2) / ∫ (x : Cf 14), ψ c x ^ 2 -/ ring
lemma ca_sm (c) : ContDiff ℝ (⊤:ℕ∞) (ca c) := by unfold ca cg p3 g1; /-> ⊢ ContDiff ℝ ↑⊤ fun x => (x.ofLp 0 - ax (sz (csh c)) 0) ^ cn c 0 * rexp (-se (csh c) * (x.ofLp 0 - ax (sz (csh c)) 0) ^ 2) * ((x.ofLp 1 - ax (sz (csh c)) 1) ^ cn c 1 * rexp (-se (csh c) * (x.ofLp 1 - ax (sz (csh c)) 1) ^ 2)) * ((x.ofLp 2 - ax (sz (csh c)) 2) ^ cn c 2 * rexp (-se (csh c) * (x.ofLp 2 - ax (sz (csh c)) 2) ^ 2)) -/ fun_prop
lemma lcmul (L : Fn →ₗ[ℝ] ℝ) (n m c d) (f g : ℕ → Fn) : L (lc n c f*lc m d g) = ∑ i ∈ range n, c i*∑ j ∈ range m, d j*L (f i*g j) := lc2 ((LinearMap.mul ℝ Fn).compr₂ L) ..
lemma cS_spec (c d) : cS c d = ip (ca c) (ca d) := (cg_ip (se0 _) (se0 _) ..).symm
lemma cT_spec (c d) : cT c d = TT (ca c) (ca d) := (cg_TT (se0 _) (se0 _) ..).symm
lemma cV_spec (v c d) : cV v c d = ∑ a ∈ range 4, ZN a*PV (fun x => GS v (‖x-NP a‖^2)) (ca c) (ca d) := sum_congr rfl fun _ _ => congrArg _ (cg_PV (se0 _) (se0 _) ..).symm
def uφ (a : ℕ) := lc (dim 3) (uC a) fun c => ca (ui c)
lemma uφ1 (a) : H1 (uφ a) := h1lc _ _ fun _ => ca_h1 _
lemma u4_spec (a b e f) : u4 a b e f = JJ (KG 1) (uφ a*uφ b) (uφ e*uφ f) := by
  have p c d : pr (up (tri c d)) = ca (ui c)*ca (ui d) := by rw [up, pr_tri]; /-> ⊢ ca (ui (ta (tri c d))) * ca (ui (tb (tri c d))) = ca (ui c) * ca (ui d) -/ exact sym2 (fun c d => ca (ui c)*ca (ui d)) (fun _ _ => mul_comm _ _) c d
  have q c d : uA (tri c d) = JJ (KG 1) (pr (up c)) (pr (up d)) := by rw [uA, ao_spec]; /-> ⊢ ((JJ (KG 1)) (pr (up (ta (tri c d))))) (pr (up (tb (tri c d)))) = ((JJ (KG 1)) (pr (up c))) (pr (up d)) -/ exact sym2 (fun c d => JJ (KG 1) (pr (up c)) (pr (up d))) (fun _ _ => JJ_comm 1 (pr_int _) (pr_int _)) c d
  refine Eq.trans ?_ (lcmul ((JJ (KG 1)).flip _) ..).symm
  --> ⊢ u4 a b e f = ∑ i ∈ range (dim 3), uC a i * ∑ j ∈ range (dim 3), uC b j * ((LinearMap.flip (JJ (KG 1))) (uφ e * uφ f)) (ca (ui i) * ca (ui j))
  simp only [u4, u2, u1, q, p, LinearMap.flip_apply, uφ, lcmul]
lemma halfs {n} (F : Fin n → Fin n → ℝ) (s : ∀ i j, F i j = F j i) : ∑ i, ∑ j ∈ Iio i, F i j = (∑ i, ∑ j, F i j - ∑ i, F i i)/2 := …  -- left out, as it's proved elsewhere
theorem upper (k1 : UOK1 = 1) (k2 : UOK2 = 1) {E : ℝ} (hE : EUP < E) : ∃ ψ, particles.IsState ψ ∧ particles.energy ψ < E := by
  obtain ⟨hD, r1, r2⟩ := ite1 k1
  --> hD : ∀ b < 3, ∀ k < 7, 0 < uD b k;  r1 : rok 1e-7 (-1) = 1;  r2 : rok 0 1 = 1
  replace k2 := ite1 k2
  --> k2 : ∀ k < 42501, ∀ e < 2, 0 ≤ rsing k e 1e-7 (-1) + rsum k e 1 1 ∧ 0 ≤ rsing k e 0 1 + rsum k e (-par 0) 1 + rterm k e (par 1) 0 ∧ 0 ≤ rsing k e 0 1 + rsum k e (-1) 2
  let φ (a : Fin 14) := uφ a
  have h1 a : H1 (φ a) := uφ1 a
  have on (a b : Fin 14) (l : lab a = lab b) : ∫ x, φ a x*φ b x = if a = b then 1 else 0 := by
    have := gram ip ip_comm 7 (fun l => lc (dim 3) (ur (lab b) l) fun c => ca (ui c)) (uG (lab b)) (uU (lab b)) (fun i j => by simp only [lc2, uG, uS, cS_spec]) (fun i j => by rw [uU]) (uD (lab b)) (fun _ => rfl) (hD _ (by unfold lab; split_ifs <;> omega)) (i := a%13%7) (j := b%13%7) (by omega) (by omega)
    --> this : (ip (lc 7 (fun l => uU (lab ↑b) (↑a % 13 % 7) l / √(uD (lab ↑b) (↑a % 13 % 7))) fun l => lc (dim 3) (ur (lab ↑b) l) fun c => ca (ui c))) (lc 7 (fun l => uU (lab ↑b) (↑b % 13 % 7) l / √(uD (lab ↑b) (↑b % 13 % 7))) fun l => lc (dim 3) (ur (lab ↑b) l) fun c => ca (ui c)) = if ↑a % 13 % 7 = ↑b % 13 % 7 then 1 else 0
    rw [lclc, lclc] at this
    --> this : (ip (lc (dim 3) (fun j => ∑ i ∈ range 7, uU (lab ↑b) (↑a % 13 % 7) i / √(uD (lab ↑b) (↑a % 13 % 7)) * ur (lab ↑b) i j) fun c => ca (ui c))) (lc (dim 3) (fun j => ∑ i ∈ range 7, uU (lab ↑b) (↑b % 13 % 7) i / √(uD (lab ↑b) (↑b % 13 % 7)) * ur (lab ↑b) i j) fun c => ca (ui c)) = …
    rw [← ip_eq (h1 a).d0 (h1 b).d0]; simp only [φ, uφ]; unfold uC; rw [l, this]
    --> ⊢ (if ↑a % 13 % 7 = ↑b % 13 % 7 then 1 else 0) = if a = b then 1 else 0
    refine if_congr ?_ rfl rfl
    --> ⊢ ↑a % 13 % 7 = ↑b % 13 % 7 ↔ a = b
    unfold lab at l; /-> l : (if ↑a < 7 then 0 else if ↑a < 13 then 1 else 2) = if ↑b < 7 then 0 else if ↑b < 13 then 1 else 2 -/ split_ifs at l <;> omega
  let w (i : Fin 14) := uw (lab i) 0
  let c (i : Fin 14) := if lab i = 2 then par 1 else 0
  let f i s := w i*GS 1 s+c i
  let v (i : Fin 14) := if lab i = 2 then 1 else 2
  have hq i : qq i = if lab i = 2 then 1 else -1 := if_congr (by fin_cases i <;> decide) rfl rfl
  let g i a s := qq i*ZN a*GS (v i) s
  have t1 (i j : Fin 14) : Tm fun x : Cf 14 => GS 1 (‖x i-x j‖^2) := tmGS _ (by fun_prop)
  have t2 i a : Tm fun x : Cf 14 => GS (v i) (‖x i-NP a‖^2) := tmGS _ (by fun_prop)
  have tu : Tm (UU f g) := (Tm.sum _ fun i _ => (Tm.sum _ fun j _ => ((Tm.const _).mul (t1 i j)).add (Tm.const _)).add (Tm.sum _ fun a _ => (Tm.const _).mul (t2 i a))).add (Tm.const _)
  have d0 : Dec (Sl φ) := Dec.sum _ fun σ _ => (PP_dec fun k => (h1 (σ k)).d0).smul _
  have N := scN h1 on
  --> N : ∫ (x : Cf (13 + 1)), Sl φ x ^ 2 = ∑ σ, sgl σ ^ 2
  have N0 : 0 < ∫ x, Sl φ x^2 := by rw [N]; /-> ⊢ 0 < ∑ σ, sgl σ ^ 2 -/ exact sum_pos' (fun _ _ => sq_nonneg _) ⟨1, mem_univ _, by simp [sgl]⟩
  have sm a : ContDiff ℝ (⊤:ℕ∞) (φ a) := by simp only [φ, uφ, lc, sum_fn]; /-> ⊢ ContDiff ℝ ↑⊤ fun a_1 => ∑ c ∈ range (dim 3), (uC (↑a) c • ca (ui c)) a_1 -/ exact ContDiff.sum fun c _ => (contDiff_const (c := uC a c)).mul (ca_sm (ui c))
  obtain ⟨ψ, st, e⟩ := cutoff (a := 1.00002) (E := E) tu (show ContDiff ℝ (⊤:ℕ∞) (Sl φ) by exact ContDiff.sum fun σ _ => contDiff_const.mul (contDiff_prod fun k _ => (sm _).comp (contDiff_apply ℝ Space k))) d0
    (fun i k => by rw [Sl_D h1]; exact Dec.sum _ fun σ _ => (PP_dec fun k => by split_ifs; exacts [(h1 _).d1 _, (h1 _).d0]).smul _) (fun i j => Sl_sw φ) N0 (by
    --> ⊢ 1.00002 * ∑ i, KE i (Sl φ) + ∫ (x : Cf 14), UU f g x * Sl φ x ^ 2 < E * ∫ (x : Cf 14), Sl φ x ^ 2
    refine lt_of_eq_of_lt ?_ (mul_lt_mul_of_pos_right hE N0)
    --> ⊢ 1.00002 * ∑ i, KE i (Sl φ) + ∫ (x : Cf 14), UU f g x * Sl φ x ^ 2 = EUP * ∫ (x : Cf 14), Sl φ x ^ 2
    have a1 i : ∑ j ∈ Iio i, II (fun x => f i (‖x i-x j‖^2)*Sl φ x^2) = ∑ σ, sgl σ^2*∑ j ∈ Iio i, (w i*JK φ (σ i) (σ j)+c i) := by
      simp only [mul_sum]; rw [sum_comm]; refine sum_congr rfl fun j hj => ?_
      --> j : Fin 14;  hj : j ∈ Iio i
      --> ⊢ (II fun x => f i (‖x i - x j‖ ^ 2) * Sl φ x ^ 2) = ∑ x, sgl x ^ 2 * (w i * JK φ (x i) (x j) + c i)
      simp only [f, add_mul, mul_assoc, II_add, II_mul]
      --> ⊢ ((w i * II fun x => GS 1 (‖x i - x j‖ ^ 2) * Sl φ x ^ 2) + c i * II fun x => Sl φ x ^ 2) = …
      rw [II_eq (Dec.tmul (t1 i j) d0.sq).int, II_eq d0.sq.int, N, sc2 h1 on (mem_Iio.1 hj).ne, mul_sum, mul_sum, ← sum_add_distrib]
      --> ⊢ ∑ x, (w i * (sgl x ^ 2 * JK φ (x i) (x j)) + c i * sgl x ^ 2) = …
      exact sum_congr rfl fun _ _ => by ring
    let P (i : Fin 14) := ∑ a ∈ range 4, qq i*ZN a*PV (fun x => GS (v i) (‖x-NP a‖^2)) (φ i) (φ i)
    have a2 i : ∑ a ∈ range 4, II (fun x => g i a (‖x i-NP a‖^2)*Sl φ x^2) = ∑ σ, sgl σ^2*P (σ i) := by
      simp only [P, mul_sum]; rw [sum_comm]; refine sum_congr rfl fun a _ => ?_
      --> a : ℕ;  x✝ : a ∈ range 4
      --> ⊢ (II …) = ∑ x, sgl x ^ 2 * (qq (x i) * ZN a * ((PV fun x_1 => GS (v (x i)) (‖x_1 - NP a‖ ^ 2)) (φ (x i))) (φ (x i)))
      simp only [g, mul_assoc (qq i*ZN a), II_mul]
      --> ⊢ (qq i * ZN a * II fun x => GS (v i) (‖x i - NP a‖ ^ 2) * Sl φ x ^ 2) = …
      rw [II_eq (Dec.tmul (t2 i a) d0.sq).int, sc1' h1 on (V := fun x => GS (v i) (‖x-NP a‖^2)) i (t2 i a), mul_sum]
      --> ⊢ ∑ i_1, qq i * ZN a * (sgl i_1 ^ 2 * ∫ (y : Space), GS (v i) (‖y - NP a‖ ^ 2) * (φ (i_1 i) y * φ (i_1 i) y)) = …
      refine sum_congr rfl fun σ _ => ?_
      --> σ : Equiv.Perm (Fin (13 + 1));  x✝ : σ ∈ univ
      --> ⊢ qq i * ZN a * (sgl σ ^ 2 * ∫ (y : Space), GS (v i) (‖y - NP a‖ ^ 2) * (φ (σ i) y * φ (σ i) y)) = sgl σ ^ 2 * (qq (σ i) * ZN a * ((PV fun x => GS (v (σ i)) (‖x - NP a‖ ^ 2)) (φ (σ i))) (φ (σ i)))
      by_cases z : sgl σ = 0; simp [z]
      --> z : ¬sgl σ = 0
      rw [PV_def, II_eq (Dec.tmul (tmGS _ (by fun_prop)) ((h1 _).d0.mul (h1 _).d0)).int]; simp only [hq, v, sgl_ne z]; /-> ⊢ (if lab ↑i = 2 then 1 else -1) * ZN a * (sgl σ ^ 2 * ∫ (y : Space), GS (if lab ↑i = 2 then 1 else 2) (‖y - NP a‖ ^ 2) * (φ (σ i) y * φ (σ i) y)) = sgl σ ^ 2 * ((if lab ↑i = 2 then 1 else -1) * ZN a * ∫ (x : Space), GS (if lab ↑i = 2 then 1 else 2) (‖x - NP a‖ ^ 2) * (φ (σ i) x * φ (σ i) x)) -/ ring
    rw [← II_eq (Dec.tmul tu d0.sq).int]; simp only [UU, add_mul, sum_mul, II_add, II_sum, a1, a2, II_mul ENN, II_eq d0.sq.int, N, scT h1 on]
    --> ⊢ 1.00002 * ∑ x, ∑ σ, sgl σ ^ 2 * (TT (φ (σ x))) (φ (σ x)) + (∑ x, (∑ σ, sgl σ ^ 2 * ∑ j < x, (w x * JK φ (σ x) (σ j) + c x) + ∑ σ, sgl σ ^ 2 * P (σ x)) + ENN * ∑ σ, sgl σ ^ 2) = EUP * ∑ σ, sgl σ ^ 2
    simp only [← sum_add_distrib]; rw [sum_comm, sum_comm (s := (univ : Finset (Fin 14)))]
    --> ⊢ 1.00002 * ∑ y, ∑ x, sgl y ^ 2 * (TT (φ (y x))) (φ (y x)) + (∑ y, ∑ x, (sgl y ^ 2 * ∑ j < x, (w x * JK φ (y x) (y j) + c x) + sgl y ^ 2 * P (y x)) + ENN * ∑ σ, sgl σ ^ 2) = EUP * ∑ σ, sgl σ ^ 2
    rw [mul_sum, mul_sum, mul_sum, ← sum_add_distrib, ← sum_add_distrib]
    --> ⊢ ∑ x, (1.00002 * ∑ x_1, sgl x ^ 2 * (TT (φ (x x_1))) (φ (x x_1)) + (∑ x_1, (sgl x ^ 2 * ∑ j < x_1, (w x_1 * JK φ (x x_1) (x j) + c x_1) + sgl x ^ 2 * P (x x_1)) + ENN * sgl x ^ 2)) = ∑ i, EUP * sgl i ^ 2
    refine sum_congr rfl fun σ _ => ?_
    --> σ : Equiv.Perm (Fin (13 + 1));  x✝ : σ ∈ univ
    --> ⊢ 1.00002 * ∑ x, sgl σ ^ 2 * (TT (φ (σ x))) (φ (σ x)) + (∑ x, (sgl σ ^ 2 * ∑ j < x, (w x * JK φ (σ x) (σ j) + c x) + sgl σ ^ 2 * P (σ x)) + ENN * sgl σ ^ 2) = EUP * sgl σ ^ 2
    by_cases z : sgl σ = 0; simp [z]
    --> z : ¬sgl σ = 0
    let F (a b : Fin 14) := uw (lab a) (lab b)*JK φ a b
    have I a b : Integrable (φ a*φ b) := ((h1 a).d0.mul (h1 b).d0).int
    have b1 : ∑ i, ∑ j ∈ Iio i, w i*JK φ (σ i) (σ j) = (∑ a, ∑ b, F a b)/2 := by
      convert halfs (fun i j => F (σ i) (σ j)) (fun i j => by simp only [F, JK, uw, or_comm, eq_comm (a := lab (σ i)) (b := lab (σ j)), JJ_comm 1 (I (σ i) _) (I (σ j) _)]) using 1
      --> ⊢ ∑ i, ∑ j < i, w i * JK φ (σ i) (σ j) = ∑ i, ∑ j < i, F (σ i) (σ j)
      · refine sum_congr rfl fun i _ => sum_congr rfl fun j hj => ?_
        --> i : Fin 14;  x✝ : i ∈ univ;  j : Fin 14;  hj : j ∈ Iio i  ⊢ w i * JK φ (σ i) (σ j) = F (σ i) (σ j)
        have : lab j ≠ 2 := by have := mem_Iio.1 hj; unfold lab; /-> this : j < i  ⊢ (if ↑j < 7 then 0 else if ↑j < 13 then 1 else 2) ≠ 2 -/ split_ifs <;> omega
        simp [F, w, uw, sgl_ne z, this]
      --> ⊢ (∑ a, ∑ b, F a b) / 2 = (∑ i, ∑ j, F (σ i) (σ j) - ∑ i, F (σ i) (σ i)) / 2
      · simp only [fun a => Equiv.sum_comp σ (F a), Equiv.sum_comp σ fun a => ∑ b, F a b]; /-> ⊢ (∑ a, ∑ b, F a b) / 2 = (∑ i, ∑ b, F i b - ∑ i, F (σ i) (σ i)) / 2 -/ simp [F, JK]
    have b2 : ∑ i, ∑ j ∈ Iio i, c i = 13*par 1 := by simp [c, Fin.sum_univ_succ, lab]; /-> ⊢ 1 + 1 + 1 + 1 + 1 + 1 + 1 + 1 + 1 + 1 + 1 + 1 + 1 = 13 ∨ par 1 = 0 -/ norm_num
    have b3 : EUP = ∑ a, (1.00002*TT (φ a) (φ a)+P a+(∑ b, F a b)/2)+(13*par 1+ENN) := by
      rw [EUP, sum_range]; congr 1; refine sum_congr rfl fun a _ => ?_
      --> a : Fin 14;  x✝ : a ∈ univ
      --> ⊢ ∑ c ∈ range (dim 3), uC (↑a) c * ∑ d ∈ range (dim 3), uC (↑a) d * uH (lab ↑a) c d + (∑ b ∈ range 14, uw (lab ↑a) (lab b) * (u4 (↑a) (↑a) b b - if lab ↑a = lab b then u4 (↑a) b b ↑a else 0)) / 2 = 1.00002 * (TT (φ a)) (φ a) + P a + (∑ b, F a b) / 2
      congr 1
      --> ⊢ … = 1.00002 * (TT (φ a)) (φ a) + P a
      · have := lc2 ((1.00002:ℝ)•TT+∑ b ∈ range 4, (qq a*ZN b)•PV fun x => GS (v a) (‖x-NP b‖^2)) (dim 3) (dim 3) (uC a) (uC a) (fun c => ca (ui c)) (fun c => ca (ui c))
        --> this : ((1.00002 • TT + ∑ b ∈ range 4, (qq a * ZN b) • PV fun x => GS (v a) (‖x - NP b‖ ^ 2)) (lc (dim 3) (uC ↑a) fun c => ca (ui c))) (lc (dim 3) (uC ↑a) fun c => ca (ui c)) = ∑ i ∈ range (dim 3), uC (↑a) i * ∑ j ∈ range (dim 3), uC (↑a) j * ((1.00002 • TT + ∑ b ∈ range 4, (qq a * ZN b) • PV fun x => GS (v a) (‖x - NP b‖ ^ 2)) (ca (ui i))) (ca (ui j))
        simp only [LinearMap.add_apply, LinearMap.smul_apply, LinearMap.sum_apply, smul_eq_mul] at this
        --> this : 1.00002 * (TT …) … + ∑ x ∈ range 4, qq a * ZN x * ((PV fun x_1 => GS (v a) (‖x_1 - NP x‖ ^ 2)) (lc (dim 3) (uC ↑a) fun c => ca (ui c))) (lc (dim 3) (uC ↑a) fun c => ca (ui c)) = ∑ x ∈ range (dim 3), uC (↑a) x * ∑ x_1 ∈ range (dim 3), uC (↑a) x_1 * (1.00002 * (TT (ca (ui x))) (ca (ui x_1)) + ∑ x_2 ∈ range 4, qq a * ZN x_2 * ((PV fun x => GS (v a) (‖x - NP x_2‖ ^ 2)) (ca (ui x))) (ca (ui x_1)))
        refine Eq.trans ?_ this.symm
        --> ⊢ … = ∑ x ∈ range (dim 3), uC (↑a) x * ∑ x_1 ∈ range (dim 3), uC (↑a) x_1 * (1.00002 * (TT (ca (ui x))) (ca (ui x_1)) + ∑ x_2 ∈ range 4, qq a * ZN x_2 * ((PV fun x => GS (v a) (‖x - NP x_2‖ ^ 2)) (ca (ui x))) (ca (ui x_1)))
        simp only [uH, cT_spec, cV_spec, hq, v]; split_ifs <;> simp
      --> ⊢ … = (∑ b, F a b) / 2
      · simp only [sum_range, u4_spec]; /-> ⊢ (∑ i, uw (lab ↑a) (lab ↑i) * (((JJ (KG 1)) (uφ ↑a * uφ ↑a)) (uφ ↑i * uφ ↑i) - if lab ↑a = lab ↑i then ((JJ (KG 1)) (uφ ↑a * uφ ↑i)) (uφ ↑i * uφ ↑a) else 0)) / 2 = (∑ b, F a b) / 2 -/ rfl
    simp only [b3, sum_add_distrib, ← mul_sum _ _ (sgl σ^2), b1, b2, Equiv.sum_comp σ P, Equiv.sum_comp σ fun a => TT (φ a) (φ a), ← mul_sum _ _ (1.00002:ℝ), ← sum_div]; /-> ⊢ 1.00002 * (sgl σ ^ 2 * ∑ i, (TT (φ i)) (φ i)) + (sgl σ ^ 2 * ((∑ a, ∑ b, F a b) / 2 + 13 * par 1) + sgl σ ^ 2 * ∑ i, P i + ENN * sgl σ ^ 2) = (1.00002 * ∑ i, (TT (φ i)) (φ i) + ∑ x, P x + (∑ a, ∑ b, F a b) / 2 + (13 * par 1 + ENN)) * sgl σ ^ 2 -/ ring)
  --> ψ : (Fin 14 → Space) → ℝ;  st : particles.IsState ψ
  --> e : 1.00002 * ∑ i, KE i ψ + ∫ (x : Cf 14), UU f g x * ψ x ^ 2 < E
  refine ⟨ψ, st, lt_of_le_of_lt ?_ e⟩
  --> ⊢ particles.energy ψ ≤ 1.00002 * ∑ i, KE i ψ + ∫ (x : Cf 14), UU f g x * ψ x ^ 2
  have R (r : ℝ) (r0 : 0 < r) : 0 ≤ 1e-7/r^2+ -1/r+1*GS 1 (r^2) ∧ 0 ≤ 0/r^2+1/r+ -par 0*GS 1 (r^2)+par 1*exp (-0*r^2) ∧ 0 ≤ 0/r^2+1/r+ -1*GS 2 (r^2) := by
    obtain ⟨k, w, h⟩ := rcell r0.le
    --> k : ℕ;  w : ℕ → ℝ;  h : RC r k w
    exact ⟨h.fin (fun k hk e he => (k2 k hk e he).1) ((h.sg r0 r1).add (h.gs _ _)), h.fin (fun k hk e he => (k2 k hk e he).2.1) (((h.sg r0 r2).add (h.gs _ _)).add (h.tm _ _ le_rfl)), h.fin (fun k hk e he => (k2 k hk e he).2.2) ((h.sg r0 r2).add (h.gs _ _))⟩
  have Z a : 0 ≤ ZN a := by unfold ZN; /-> ⊢ 0 ≤ ↑(if a = 0 then 6 else if a = 1 then 4 else 1) -/ positivity
  have := smoothed ⟨st.1, st.2.1⟩ one_ne_zero f g (fun _ => 1e-7) (fun _ a => ZN a*1e-7) (fun i => by simp only [f, GS]; fun_prop) (fun i a => by simp only [g, GS]; /-> i : Fin 14;  a : ℕ  ⊢ Continuous fun s => qq i * ZN a * ∑ i_1 ∈ range (gn (v i)), gc (v i) i_1 * rexp (-gt (v i) i_1 * s) -/ fun_prop)
    (fun i => ⟨by norm_num, fun r r0 => by
      --> i : Fin 14;  r : ℝ;  r0 : r > 0  ⊢ 1 * (-qq i / r - f i (r ^ 2)) ≤ 1e-7 / r ^ 2
      obtain ⟨a, b, -⟩ := R r r0
      --> a : 0 ≤ 1e-7 / r ^ 2 + -1 / r + 1 * GS 1 (r ^ 2)
      --> b : 0 ≤ 0 / r ^ 2 + 1 / r + -par 0 * GS 1 (r ^ 2) + par 1 * rexp (-0 * r ^ 2)
      have : (0:ℝ) ≤ 1e-7/r^2 := by positivity
      simp only [neg_zero, zero_mul, exp_zero] at b
      --> b : 0 ≤ 0 / r ^ 2 + 1 / r + -par 0 * GS 1 (r ^ 2) + par 1 * 1
      simp only [f, w, c, uw, hq, OfNat.zero_ne_ofNat, or_false]; split_ifs
      --> h✝ : lab ↑i = 2  ⊢ 1 * (-1 / r - (-par 0 * GS 1 (r ^ 2) + par 1)) ≤ 1e-7 / r ^ 2
      linear_combination b+this; /-> h✝ : ¬lab ↑i = 2  ⊢ 1 * (- -1 / r - (1 * GS 1 (r ^ 2) + 0)) ≤ 1e-7 / r ^ 2 -/ linear_combination a⟩)
    (fun i a _ => ⟨mul_nonneg (Z a) (by norm_num), fun r r0 => by
      --> i : Fin 14;  a : ℕ;  x✝ : a < 4;  r : ℝ;  r0 : r > 0
      --> ⊢ 1 * (qq i * ZN a / r - g i a (r ^ 2)) ≤ ZN a * 1e-7 / r ^ 2
      obtain ⟨b, -, c⟩ := R r r0
      --> b : 0 ≤ 1e-7 / r ^ 2 + -1 / r + 1 * GS 1 (r ^ 2);  c : 0 ≤ 0 / r ^ 2 + 1 / r + -1 * GS 2 (r ^ 2)
      simp only [g, v, hq]; split_ifs
      --> h✝ : lab ↑i = 2  ⊢ 1 * (1 * ZN a / r - 1 * ZN a * GS 1 (r ^ 2)) ≤ ZN a * 1e-7 / r ^ 2
      linear_combination mul_nonneg (Z a) b; /-> h✝ : ¬lab ↑i = 2  ⊢ 1 * (-1 * ZN a / r - -1 * ZN a * GS 2 (r ^ 2)) ≤ ZN a * 1e-7 / r ^ 2 -/ linear_combination mul_nonneg (Z a) c+mul_nonneg (Z a) (show (0:ℝ) ≤ 1e-7/r^2 by positivity)⟩)
  --> this : 1 * (particles.energy ψ - ∑ i, KE i ψ - ∫ (x : Cf 14), UU f g x * ψ x ^ 2) ≤ ∑ i, 8 * (1e-7 + ∑ a ∈ range 4, ZN a * 1e-7) * KE i ψ + ∑ i, 8 * (↑↑i - 1) * 1e-7 * KE i ψ
  have s : ∑ a ∈ range 4, ZN a*1e-7 = 12e-7 := by norm_num [sum_range_succ, ZN]
  rw [s, ← sum_add_distrib] at this
  --> this : … ≤ ∑ x, (8 * (1e-7 + 12e-7) * KE x ψ + 8 * (↑↑x - 1) * 1e-7 * KE x ψ)
  replace this := this.trans (sum_le_sum (g := fun i => 2e-5*KE i ψ) fun i _ => by have : (i:ℝ) ≤ 13 := mod_cast i.is_le; /-> i : Fin 14;  x✝ : i ∈ univ  ⊢ 8 * (1e-7 + 12e-7) * KE i ψ + 8 * (↑↑i - 1) * 1e-7 * KE i ψ ≤ 2e-5 * KE i ψ -/ nlinarith [KE0 i ψ])
  --> this : 1 * (particles.energy ψ - ∑ i, KE i ψ - ∫ (x : Cf 14), UU f g x * ψ x ^ 2) ≤ ∑ i, 2e-5 * KE i ψ
  rw [← mul_sum] at this; /-> this : 1 * (particles.energy ψ - ∑ i, KE i ψ - ∫ (x : Cf 14), UU f g x * ψ x ^ 2) ≤ 2e-5 * ∑ i, KE i ψ -/ linarith

end MUpper

section MPos
-- deps: Upper NPos
open Numerics
def ES (n : ℕ) (c t : ℕ → ℝ) (s : ℝ) := ∑ j ∈ range n, c j*exp (-t j*s)
def DS (n : ℕ) (c t : ℕ → ℝ) (s : ℝ) := ∑ j ∈ range n, c j*((3-2*t j*s)*exp (-t j*s))
@[fun_prop] lemma ES_sm (n c t) : ContDiff ℝ (⊤ : ℕ∞) (ES n c t) := by unfold ES; /-> ⊢ ContDiff ℝ ↑⊤ fun s => ∑ j ∈ range n, c j * rexp (-t j * s) -/ fun_prop
@[fun_prop] lemma ES_c (n c t) : Continuous (ES n c t) := by unfold ES; fun_prop
@[fun_prop] lemma DS_c (n c t) : Continuous (DS n c t) := by unfold DS; /-> ⊢ Continuous fun s => ∑ j ∈ range n, c j * ((3 - 2 * t j * s) * rexp (-t j * s)) -/ fun_prop
@[fun_prop] lemma OV_c (q p) : Continuous (OV q p) := by unfold OV; /-> ⊢ Continuous fun s => ∑ j ∈ range 6, oc q p j * rexp (-ot q p j * s) -/ fun_prop
@[fun_prop] lemma GS_c (q) : Continuous (GS q) := by unfold GS; fun_prop
lemma ES_d (n c t s) : HasDerivAt (ES n c t) (ES n (fun j => -t j*c j) t s) s :=
  HasDerivAt.fun_sum fun j _ => ((((hasDerivAt_id' s).const_mul (-t j)).exp).const_mul (c j)).congr_deriv (by ring)
lemma DS_eq (n c t s) : DS n c t s = 3*ES n c t s+2*s*ES n (fun j => -t j*c j) t s := by
  simp only [DS, ES, mul_sum, ← sum_add_distrib]; /-> ⊢ ∑ j ∈ range n, c j * ((3 - 2 * t j * s) * rexp (-t j * s)) = ∑ x ∈ range n, (3 * (c x * rexp (-t x * s)) + 2 * s * (-t x * c x * rexp (-t x * s))) -/ exact sum_congr rfl fun j _ => by ring
lemma sb0 (q j) : 0 < sb q j := exp_pos _
lemma ot0 (q p j) : 0 < ot q p j := by have := sb0 q j; have := sb0 p j; unfold ot; /-> this✝ : 0 < sb q j;  this : 0 < sb p j  ⊢ 0 < sb q j * sb p j / (sb q j + sb p j) -/ positivity
def DV (q : ℕ) := DS 6 (od q) (ot 4 q)
def GR (s : ℝ) := DS 11 (sa 5) (sb 5) s - s*ES 11 (sa 5) (sb 5) s^2
lemma Gd.to {n w L} {u v : ℝ} (h : Gd n w L u) (k : u ≤ v) : Gd n w L v := le_trans h k
lemma Gd.cm {n w L} {u c : ℝ} (h : Gd n w L u) (k : 0 ≤ c) : Gd n w (fun e => c*L e) (c*u) := by
  unfold Gd at *; simp only [mul_left_comm _ c, ← mul_sum]; /-> h : ∑ e ∈ range n, w e * L e ≤ u  ⊢ c * ∑ i ∈ range n, w i * L i ≤ c * u -/ gcongr
section
variable {r : ℝ} {k : ℕ} {w : ℕ → ℝ} (h : RC r k w)
include h
lemma RC.st (c : ℝ) {t : ℝ} (ht : 0 < t) : Gd 2 w (sterm k · c t) (c*r^2*exp (-t*r^2)) := by
  unfold sterm; dsimp only
  --> ⊢ Gd 2 w (fun x => rterm k x ((1000 * |c| + 1e-9) / t) t + rterm k x (-((1000 * |c| + 1e-9) / t)) (t + c / ((1000 * |c| + 1e-9) / t))) (c * r ^ 2 * rexp (-t * r ^ 2))
  have M0 : 0 < (1000*|c|+1e-9)/t := by positivity
  have M1 : -c ≤ t*((1000*|c|+1e-9)/t) := by rw [mul_div_cancel₀ _ ht.ne']; /-> ⊢ -c ≤ 1000 * |c| + 1e-9 -/ linarith [neg_le_abs c, abs_nonneg c]
  generalize (1000*|c|+1e-9)/t = M at *
  --> M : ℝ;  M0 : 0 < M;  M1 : -c ≤ t * M
  --> ⊢ Gd 2 w (fun x => rterm k x M t + rterm k x (-M) (t + c / M)) (c * r ^ 2 * rexp (-t * r ^ 2))
  have : -c/M ≤ t := by rwa [div_le_iff₀ M0]
  refine ((h.tm M t ht.le).add (h.tm (-M) (t+c/M) (by rw [neg_div] at this; linarith))).to ?_
  --> ⊢ M * rexp (-t * r ^ 2) + -M * rexp (-(t + c / M) * r ^ 2) ≤ c * r ^ 2 * rexp (-t * r ^ 2)
  rw [show -(t+c/M)*r^2 = -t*r^2 + -(c/M*r^2) by ring, exp_add]
  --> ⊢ M * rexp (-t * r ^ 2) + -M * (rexp (-t * r ^ 2) * rexp (-(c / M * r ^ 2))) ≤ c * r ^ 2 * rexp (-t * r ^ 2)
  have := mul_le_mul_of_nonneg_left (add_one_le_exp (-(c/M*r^2))) (mul_pos M0 (exp_pos (-t*r^2))).le
  --> this : M * rexp (-t * r ^ 2) * (-(c / M * r ^ 2) + 1) ≤ M * rexp (-t * r ^ 2) * rexp (-(c / M * r ^ 2))
  have e : M*exp (-t*r^2)*(-(c/M*r^2)+1) = M*exp (-t*r^2)-c*r^2*exp (-t*r^2) := by field_simp; /-> ⊢ -(r ^ 2 * c) + M = M - r ^ 2 * c -/ ring
  linarith
lemma RC.dt (c : ℝ) {t : ℝ} (ht : 0 < t) : Gd 2 w (dterm k · c t) (c*((3-2*t*r^2)*exp (-t*r^2))) :=
  ((h.tm (3*c) t ht.le).add (h.st (-2*t*c) ht)).to (le_of_eq (by ring))
lemma RC.ov (c : ℝ) (q p : ℕ) : Gd 2 w (rov k · c q p) (c*OV q p (r^2)) := by
  have A (s : ℕ) : Gd 2 w (rovt k · q p s) ((1-2*s)*OV q p (r^2)) :=
    (Gd.sum (m := 6) fun j _ => h.tm ((1-2*s)*oc q p j) _ (ot0 q p j).le).to (by simp only [OV, mul_sum, mul_assoc, le_refl])
  refine (((A 0).cm (le_max_right c 0)).add ((A 1).cm (le_max_right (-c) 0))).to (le_of_eq ?_)
  --> ⊢ max c 0 * ((1 - 2 * ↑0) * OV q p (r ^ 2)) + max (-c) 0 * ((1 - 2 * ↑1) * OV q p (r ^ 2)) = c * OV q p (r ^ 2)
  push_cast; /-> ⊢ max c 0 * ((1 - 2 * 0) * OV q p (r ^ 2)) + max (-c) 0 * ((1 - 2 * 1) * OV q p (r ^ 2)) = c * OV q p (r ^ 2) -/ linear_combination OV q p (r^2)*max_zero_sub_max_neg_zero_eq_self c
lemma RC.dv (c : ℝ) (q : ℕ) : Gd 2 w (rdv k · c q) (c*DV q (r^2)) := by
  have A (s : ℕ) : Gd 2 w (rdvt k · q s) ((1-2*s)*DV q (r^2)) :=
    (Gd.sum (m := 6) fun j _ => h.dt ((1-2*s)*od q j) (ot0 4 q j)).to (by simp only [DV, DS, mul_sum, mul_assoc, le_refl])
  refine (((A 0).cm (le_max_right c 0)).add ((A 1).cm (le_max_right (-c) 0))).to (le_of_eq ?_)
  --> ⊢ max c 0 * ((1 - 2 * ↑0) * DV q (r ^ 2)) + max (-c) 0 * ((1 - 2 * ↑1) * DV q (r ^ 2)) = c * DV q (r ^ 2)
  push_cast; /-> ⊢ max c 0 * ((1 - 2 * 0) * DV q (r ^ 2)) + max (-c) 0 * ((1 - 2 * 1) * DV q (r ^ 2)) = c * DV q (r ^ 2) -/ linear_combination DV q (r^2)*max_zero_sub_max_neg_zero_eq_self c
lemma RC.gr : Gd 2 w (rgr k ·) (GR (r^2)) := by
  refine (Gd.sum (m := 11) fun j _ => (h.dt (sa 5 j) (sb0 5 j)).add (Gd.sum (m := 11) fun l _ => h.st (-sa 5 j*sa 5 l) (add_pos (sb0 5 j) (sb0 5 l)))).to (le_of_eq ?_)
  --> ⊢ ∑ i ∈ range 11, (sa 5 i * ((3 - 2 * sb 5 i * r ^ 2) * rexp (-sb 5 i * r ^ 2)) + ∑ i_1 ∈ range 11, -sa 5 i * sa 5 i_1 * r ^ 2 * rexp (-(sb 5 i + sb 5 i_1) * r ^ 2)) = GR (r ^ 2)
  rw [GR, DS, sq (ES _ _ _ _), ES, sum_mul_sum, mul_sum, ← sum_sub_distrib]
  --> ⊢ … = ∑ x ∈ range 11, (sa 5 x * ((3 - 2 * sb 5 x * r ^ 2) * rexp (-sb 5 x * r ^ 2)) - r ^ 2 * ∑ j ∈ range 11, sa 5 x * rexp (-sb 5 x * r ^ 2) * (sa 5 j * rexp (-sb 5 j * r ^ 2)))
  refine sum_congr rfl fun j _ => ?_
  --> j : ℕ;  x✝ : j ∈ range 11
  --> ⊢ sa 5 j * ((3 - 2 * sb 5 j * r ^ 2) * rexp (-sb 5 j * r ^ 2)) + ∑ i ∈ range 11, -sa 5 j * sa 5 i * r ^ 2 * rexp (-(sb 5 j + sb 5 i) * r ^ 2) = sa 5 j * ((3 - 2 * sb 5 j * r ^ 2) * rexp (-sb 5 j * r ^ 2)) - r ^ 2 * ∑ j_1 ∈ range 11, sa 5 j * rexp (-sb 5 j * r ^ 2) * (sa 5 j_1 * rexp (-sb 5 j_1 * r ^ 2))
  rw [mul_sum, sub_eq_add_neg _ (∑ _ ∈ _, _), ← sum_neg_distrib]; congr 1
  --> ⊢ … = ∑ x ∈ range 11, -(r ^ 2 * (sa 5 j * rexp (-sb 5 j * r ^ 2) * (sa 5 x * rexp (-sb 5 x * r ^ 2))))
  refine sum_congr rfl fun l _ => ?_
  --> l : ℕ;  x✝ : l ∈ range 11
  --> ⊢ -sa 5 j * sa 5 l * r ^ 2 * rexp (-(sb 5 j + sb 5 l) * r ^ 2) = -(r ^ 2 * (sa 5 j * rexp (-sb 5 j * r ^ 2) * (sa 5 l * rexp (-sb 5 l * r ^ 2))))
  rw [neg_add, add_mul, exp_add]; /-> ⊢ -sa 5 j * sa 5 l * r ^ 2 * (rexp (-sb 5 j * r ^ 2) * rexp (-sb 5 l * r ^ 2)) = … -/ ring
end
def fE (s : ℝ) := GS 3 s+OV 0 0 s-par 5
def gE (a : ℕ) (s : ℝ) := GS (8+a) s-∑ q ∈ range 4, nu a q*OV 0 q s
def fP (m : ℕ) (s : ℝ) := -(GS (4+m) s+par (6+m)+∑ q ∈ range 4, nu (4+m) q*OV 0 q s+par 2/2*DV 0 s+par 3/2*GR s)
def gP (m a : ℕ) (s : ℝ) := GS (12+4*m+a) s+∑ q ∈ range 4, nu a q*∑ p ∈ range 4, nu (4+m) p*OV p q s+par 2/2*∑ q ∈ range 4, nu a q*DV q s
lemma ZN_0 (a) : 0 ≤ ZN a := by unfold ZN; positivity
lemma rok0 {b : ℝ} (h : 0 ≤ b) : rok 0 b = 1 := by
  unfold rok; rw [if_pos]; refine ⟨le_rfl, ?_⟩; simp [rg]; /-> ⊢ 0 ≤ b * rexp (1000⁻¹ - 16) -/ positivity
lemma fE_le (K : POK2 = 1) {r : ℝ} (hr : 0 < r) : fE (r^2) ≤ 1/r := by
  obtain ⟨k, w, h⟩ := rcell hr.le
  --> k : ℕ;  w : ℕ → ℝ;  h : RC r k w
  have := h.fin (ite1 K) ((((h.sg hr (rok0 zero_le_one)).add (h.gs (-1) 3)).add (h.ov (-1) 0 0)).add (h.wt.const (par 5)))
  --> this : 0 ≤ 0 / r ^ 2 + 1 / r + -1 * GS 3 (r ^ 2) + -1 * OV 0 0 (r ^ 2) + par 5
  unfold fE; rw [zero_div] at this; /-> this : 0 ≤ 0 + 1 / r + -1 * GS 3 (r ^ 2) + -1 * OV 0 0 (r ^ 2) + par 5  ⊢ GS 3 (r ^ 2) + OV 0 0 (r ^ 2) - par 5 ≤ 1 / r -/ linarith
lemma gE_le (K : POK3 = 1) {r : ℝ} (hr : 0 < r) {a} (ha : a < 4) (o : rok (par (8+a)/8) (-ZN a) = 1) : gE a (r^2) ≤ par (8+a)/8/r^2 + -ZN a/r := by
  obtain ⟨k, w, h⟩ := rcell hr.le
  --> k : ℕ;  w : ℕ → ℝ;  h : RC r k w
  have := h.fin (fun k hk e he => ite1 K k hk e he a ha) (((h.sg hr o).add (h.gs (-1) (8+a))).add (Gd.sum (m := 4) fun q _ => h.ov (nu a q) 0 q))
  --> this : 0 ≤ par (8 + a) / 8 / r ^ 2 + -ZN a / r + -1 * GS (8 + a) (r ^ 2) + ∑ i ∈ range 4, nu a i * OV 0 i (r ^ 2)
  unfold gE; /-> ⊢ GS (8 + a) (r ^ 2) - ∑ q ∈ range 4, nu a q * OV 0 q (r ^ 2) ≤ par (8 + a) / 8 / r ^ 2 + -ZN a / r -/ linarith
lemma fP_le (K : POK4 = 1) {r : ℝ} (hr : 0 < r) (m) (ha : m < 2) (o : rok (par 4/8) (-1) = 1) (p : 0 ≤ par 3) : fP m (r^2) ≤ par 4/8/r^2 + -1/r := by
  obtain ⟨k, w, h⟩ := rcell hr.le
  --> k : ℕ;  w : ℕ → ℝ;  h : RC r k w
  have := h.fin (fun k hk e he => ite1 K k hk e he m ha) ((((((h.sg hr o).add (h.gs 1 (4+m))).add (h.wt.const (par (6+m)))).add (Gd.sum (m := 4) fun q _ => h.ov (nu (4+m) q) 0 q)).add (h.dv (par 2/2) 0)).add (h.gr.cm (c := par 3/2) (by positivity)))
  --> this : 0 ≤ par 4 / 8 / r ^ 2 + -1 / r + 1 * GS (4 + m) (r ^ 2) + par (6 + m) + ∑ i ∈ range 4, nu (4 + m) i * OV 0 i (r ^ 2) + par 2 / 2 * DV 0 (r ^ 2) + par 3 / 2 * GR (r ^ 2)
  unfold fP; /-> ⊢ -(GS (4 + m) (r ^ 2) + par (6 + m) + ∑ q ∈ range 4, nu (4 + m) q * OV 0 q (r ^ 2) + par 2 / 2 * DV 0 (r ^ 2) + par 3 / 2 * GR (r ^ 2)) ≤ par 4 / 8 / r ^ 2 + -1 / r -/ linarith
lemma gP_le (K : POK5 = 1) {r : ℝ} (hr : 0 < r) (m) (hm : m < 2) {a} (ha : a < 4) : gP m a (r^2) ≤ ZN a/r := by
  obtain ⟨k, w, h⟩ := rcell hr.le
  --> k : ℕ;  w : ℕ → ℝ;  h : RC r k w
  have := h.fin (fun k hk e he => ite1 K k hk e he m hm a ha) (((h.sg hr (rok0 (ZN_0 a))).add (h.gs (-1) (12+4*m+a))).add (Gd.sum (m := 4) fun q _ => (Gd.sum (m := 4) fun p _ => h.ov (-(nu a q*nu (4+m) p)) p q).add (h.dv (-(par 2/2*nu a q)) q)))
  --> this : 0 ≤ 0 / r ^ 2 + ZN a / r + -1 * GS (12 + 4 * m + a) (r ^ 2) + ∑ i ∈ range 4, (∑ i_1 ∈ range 4, -(nu a i * nu (4 + m) i_1) * OV i_1 i (r ^ 2) + -(par 2 / 2 * nu a i) * DV i (r ^ 2))
  simp only [gP, mul_sum, sum_add_distrib, neg_mul, sum_neg_distrib, mul_assoc, zero_div] at this ⊢; /-> this : 0 ≤ 0 + ZN a / r + -(1 * GS (12 + 4 * m + a) (r ^ 2)) + (-∑ x ∈ range 4, ∑ x_1 ∈ range 4, nu a x * (nu (4 + m) x_1 * OV x_1 x (r ^ 2)) + -∑ x ∈ range 4, par 2 / 2 * (nu a x * DV x (r ^ 2)))  ⊢ GS (12 + 4 * m + a) (r ^ 2) + ∑ x ∈ range 4, ∑ i ∈ range 4, nu a x * (nu (4 + m) i * OV i x (r ^ 2)) + ∑ i ∈ range 4, par 2 / 2 * (nu a i * DV i (r ^ 2)) ≤ ZN a / r -/ linarith

abbrev WF := ℕ → Fn
def IW : WF →ₗ[ℝ] WF →ₗ[ℝ] ℝ := ∑ j ∈ range 6, (ip : BF).compl₁₂ (LinearMap.proj j) (LinearMap.proj j)
lemma IW_def (f g) : IW f g = ∑ j ∈ range 6, ip (f j) (g j) := by simp [IW]
lemma IW_comm (f g) : IW f g = IW g f := by simp only [IW_def]; /-> ⊢ ∑ j ∈ range 6, (ip (f j)) (g j) = ∑ j ∈ range 6, (ip (g j)) (f j) -/ exact sum_congr rfl fun j _ => ip_comm _ _
def WS : Submodule ℝ WF := Submodule.pi Set.univ fun _ => H1s Space
def co (X : Space) (k : ℕ) : ℝ := if k = 0 then X 0 else if k = 1 then X 1 else X 2
def sr (q : ℕ) (X : Space) : WF := fun j => sa q j • cg (sb q j) (co X) 0
def dp (k : Fin 3) (y : Space) : WF := fun j => (-sa 4 j) • cg (sb 4 j) (co y) (fun l => if l = k then 1 else 0)
lemma sr_m (q X) : sr q X ∈ WS := fun j _ => Submodule.smul_mem _ _ (by apply cg_h1; /-> ⊢ 0 < sb q j -/ exact sb0 _ _)
lemma dp_m (k X) : dp k X ∈ WS := fun j _ => Submodule.smul_mem _ _ (by apply cg_h1; /-> ⊢ 0 < sb 4 j -/ exact sb0 _ _)
lemma ef00 (p u v i) : ef p u v i 0 0 = 1 := by rw [ef]; /-> ⊢ (if 0 > 0 then 0 else if 0 = 0 then 1 else (if 0 = 0 then 0 else ef p u v i (0 - 1) (0 - 1) / (2 * p)) + (if 0 ≤ i then u else v) * ef p u v i (0 - 1) 0 + ↑(0 + 1) * ef p u v i (0 - 1) (0 + 1)) = 1 -/ simp
lemma ef01 (p u v i a) : ef p u v i 0 (a+1) = 0 := by rw [ef]; /-> ⊢ (if a + 1 > 0 then 0 else if 0 = 0 then 1 else (if a + 1 = 0 then 0 else ef p u v i (0 - 1) (a + 1 - 1) / (2 * p)) + (if 0 ≤ i then u else v) * ef p u v i (0 - 1) (a + 1) + ↑(a + 1 + 1) * ef p u v i (0 - 1) (a + 1 + 1)) = 0 -/ simp
lemma ef10 (p u v) : ef p u v 1 1 0 = u := by rw [ef]; /-> ⊢ (if 0 > 1 then 0 else if 1 = 0 then 1 else (if 0 = 0 then 0 else ef p u v 1 (1 - 1) (0 - 1) / (2 * p)) + (if 1 ≤ 1 then u else v) * ef p u v 1 (1 - 1) 0 + ↑(0 + 1) * ef p u v 1 (1 - 1) (0 + 1)) = u -/ simp [ef00, ef01]
lemma ef11 (p u v) : ef p u v 1 1 1 = 1/(2*p) := by rw [ef]; /-> ⊢ (if 1 > 1 then 0 else if 1 = 0 then 1 else (if 1 = 0 then 0 else ef p u v 1 (1 - 1) (1 - 1) / (2 * p)) + (if 1 ≤ 1 then u else v) * ef p u v 1 (1 - 1) 1 + ↑(1 + 1) * ef p u v 1 (1 - 1) (1 + 1)) = 1 / (2 * p) -/ simp [ef00, ef01]
lemma ef20 (p u v) : ef p u v 1 2 0 = v*u+1/(2*p) := by rw [ef]; /-> ⊢ (if 0 > 2 then 0 else if 2 = 0 then 1 else (if 0 = 0 then 0 else ef p u v 1 (2 - 1) (0 - 1) / (2 * p)) + (if 2 ≤ 1 then u else v) * ef p u v 1 (2 - 1) 0 + ↑(0 + 1) * ef p u v 1 (2 - 1) (0 + 1)) = v * u + 1 / (2 * p) -/ simp [ef10, ef11]
lemma i100 (a A b B) : i1 a A 0 b B 0 0 0 = exp (-(a*b/(a+b))*(A-B)^2)*√(π/(a+b)) := by
  simp only [i1, eg, add_zero, ef00, mul_one]; congr 2; /-> ⊢ -(a * b * (A - B) ^ 2 + 0 * (a * (A - 0) ^ 2 + b * (B - 0) ^ 2)) / (a + b) = -(a * b / (a + b)) * (A - B) ^ 2 -/ ring
lemma i110 {a b : ℝ} (h : 0 < a+b) (A B) : i1 a A 1 b B 0 0 0 = -(b/(a+b)*(A-B))*i1 a A 0 b B 0 0 0 := by
  simp only [i1, eg, add_zero, ef00, ef10]; field_simp; /-> ⊢ a * A + b * B + 0 ^ 2 - A * (a + b) = -(b * (A - B)) -/ ring
lemma i101 {a : ℝ} (h : 0 < a) (A) : i1 a A 0 a A 1 0 0 = 0 := by
  have e : (a*A+a*A+0*0)/(a+a+0)-A = 0 := by field_simp; /-> ⊢ a * A * (1 + 1) + 0 ^ 2 - A * (a * (1 + 1) + 0) = 0 * (a * (1 + 1) + 0) -/ ring
  simp only [i1, eg, e]; rw [ef]; /-> ⊢ (rexp (-(a * a * (A - A) ^ 2 + 0 * (a * (A - 0) ^ 2 + a * (A - 0) ^ 2)) / (a + a + 0)) * if 0 > 0 + 1 then 0 else if 0 + 1 = 0 then 1 else (if 0 = 0 then 0 else ef (a + a + 0) 0 0 0 (0 + 1 - 1) (0 - 1) / (2 * (a + a + 0))) + (if 0 + 1 ≤ 0 then 0 else 0) * ef (a + a + 0) 0 0 0 (0 + 1 - 1) 0 + ↑(0 + 1) * ef (a + a + 0) 0 0 0 (0 + 1 - 1) (0 + 1)) * √(π / (a + a + 0)) = 0 -/ simp [ef00, ef01]
lemma i111 {a : ℝ} (h : 0 < a) (A) : i1 a A 1 a A 1 0 0 = i1 a A 0 a A 0 0 0/(4*a) := by
  simp only [i1, eg, add_zero, ef00, show 1+1 = 2 from rfl, ef20]; field_simp; /-> ⊢ ((a * A * (1 + 1) + 0 ^ 2 - a * A * (1 + 1)) ^ 2 * 2 + a * (1 + 1)) * 4 = a * (1 + 1) ^ 2 * 2 -/ ring
lemma IW_ss (q p X Y) : IW (sr q X) (sr p Y) = OV q p (‖X-Y‖^2) := by
  rw [IW_def]; refine sum_congr rfl fun j _ => ?_
  --> j : ℕ;  x✝ : j ∈ range 6  ⊢ (ip (sr q X j)) (sr p Y j) = oc q p j * rexp (-ot q p j * ‖X - Y‖ ^ 2)
  simp only [sr, map_smul, LinearMap.smul_apply, cg_ip (sb0 q j) (sb0 p j), Pi.zero_apply, i100, nsq3, mul_add, exp_add, oc, ot, prod_range_succ, prod_range_zero]
  simp [co]; ring
def fl (k : Fin 3) (q : ℕ) (r : Space) := r k*ES 6 (od q) (ot 4 q) (‖r‖^2)
def fl' (k : Fin 3) (q : ℕ) (r : Space) := ES 6 (od q) (ot 4 q) (‖r‖^2)+2*r k^2*ES 6 (fun j => -ot 4 q j*od q j) (ot 4 q) (‖r‖^2)
lemma IW_ds (k q X Y) : IW (dp k X) (sr q Y) = fl k q (X-Y) := by
  rw [IW_def, fl, ES, mul_sum]; refine sum_congr rfl fun j _ => ?_
  --> j : ℕ;  x✝ : j ∈ range 6
  --> ⊢ (ip (dp k X j)) (sr q Y j) = (X - Y).ofLp k * (od q j * rexp (-ot 4 q j * ‖X - Y‖ ^ 2))
  simp only [sr, dp, map_smul, LinearMap.smul_apply, cg_ip (sb0 4 j) (sb0 q j), Pi.zero_apply, nsq3, mul_add, exp_add, od, oc, ot, prod_range_succ, prod_range_zero]
  fin_cases k <;> simp [co, i110 (add_pos (sb0 4 j) (sb0 q j)), i100] <;> ring
lemma IW_dd (k l X) : IW (dp k X) (dp l X) = (if k = l then 1 else 0)*∑ j ∈ range 6, oc 4 4 j/(4*sb 4 j) := by
  rw [IW_def, mul_sum]; refine sum_congr rfl fun j _ => ?_
  --> j : ℕ;  x✝ : j ∈ range 6
  --> ⊢ (ip (dp k X j)) (dp l X j) = (if k = l then 1 else 0) * (oc 4 4 j / (4 * sb 4 j))
  simp only [dp, map_smul, LinearMap.smul_apply, cg_ip (sb0 4 j) (sb0 4 j), oc, prod_range_succ, prod_range_zero]
  --> ⊢ -sa 4 j • -sa 4 j • (1 * i1 (sb 4 j) (co X 0) (if 0 = ↑k then 1 else 0) (sb 4 j) (co X 0) (if 0 = ↑l then 1 else 0) 0 0 * i1 (sb 4 j) (co X 1) (if 1 = ↑k then 1 else 0) (sb 4 j) (co X 1) (if 1 = ↑l then 1 else 0) 0 0 * i1 (sb 4 j) (co X 2) (if 2 = ↑k then 1 else 0) (sb 4 j) (co X 2) (if 2 = ↑l then 1 else 0) 0 0) = (if k = l then 1 else 0) * (sa 4 j * sa 4 j * √(π / (sb 4 j + sb 4 j)) ^ 3 / (4 * sb 4 j))
  fin_cases k <;> fin_cases l <;> simp [i110 (add_pos (sb0 4 j) (sb0 4 j)), i100, i101 (sb0 4 j), i111 (sb0 4 j)] <;> ring
lemma bess (b0 : 0 ≤ par 2) (b1 : par 2*∑ j ∈ range 6, oc 4 4 j/(4*sb 4 j) ≤ 1) (y) {ρ} (h : ρ ∈ WS) : par 2*∑ k, IW (dp k y) ρ^2 ≤ IW ρ ρ := by
  have P {f} (h : f ∈ WS) : 0 ≤ IW f f := by rw [IW_def]; /-> ⊢ 0 ≤ ∑ j ∈ range 6, (ip (f j)) (f j) -/ exact sum_nonneg fun j _ => ip_pos (H1.d0 (h j trivial))
  have := P (WS.sub_mem h (WS.sum_mem (t := univ) fun k _ => WS.smul_mem (par 2*IW (dp k y) ρ) (dp_m k y)))
  --> this : 0 ≤ (IW (ρ - ∑ i, (par 2 * (IW (dp i y)) ρ) • dp i y)) (ρ - ∑ i, (par 2 * (IW (dp i y)) ρ) • dp i y)
  simp only [Fin.sum_univ_three, map_sub, map_add, map_smul, LinearMap.sub_apply, LinearMap.add_apply, LinearMap.smul_apply, IW_dd, IW_comm ρ (dp _ _), smul_eq_mul] at this ⊢
  --> ⊢ par 2 * ((IW (dp 0 y)) ρ ^ 2 + (IW (dp 1 y)) ρ ^ 2 + (IW (dp 2 y)) ρ ^ 2) ≤ (IW ρ) ρ
  generalize ∑ j ∈ range 6, oc 4 4 j/(4*sb 4 j) = t at *
  --> t : ℝ;  b1 : par 2 * t ≤ 1
  simp at this
  --> this : par 2 * (IW (dp 0 y)) ρ * ((IW (dp 0 y)) ρ - par 2 * (IW (dp 0 y)) ρ * t) + par 2 * (IW (dp 1 y)) ρ * ((IW (dp 1 y)) ρ - par 2 * (IW (dp 1 y)) ρ * t) + par 2 * (IW (dp 2 y)) ρ * ((IW (dp 2 y)) ρ - par 2 * (IW (dp 2 y)) ρ * t) ≤ (IW ρ) ρ - (par 2 * (IW (dp 0 y)) ρ * (IW (dp 0 y)) ρ + par 2 * (IW (dp 1 y)) ρ * (IW (dp 1 y)) ρ + par 2 * (IW (dp 2 y)) ρ * (IW (dp 2 y)) ρ)
  have := mul_nonneg (mul_nonneg b0 (sub_nonneg.2 b1)) (by positivity : 0 ≤ IW (dp 0 y) ρ^2+IW (dp 1 y) ρ^2+IW (dp 2 y) ρ^2)
  --> this : 0 ≤ par 2 * (1 - par 2 * t) * ((IW (dp 0 y)) ρ ^ 2 + (IW (dp 1 y)) ρ ^ 2 + (IW (dp 2 y)) ρ ^ 2)
  linarith
def RH (φ : ℕ → Space → ℝ) (y : Space) (z : Cf 13) := ∑ i, φ 0 (y-z i) - ∑ a ∈ range 4, ∑ q ∈ range 4, nu a q*φ q (y-NP a)
def VE (s : ℕ) (y x : Space) := ∑ a ∈ range 4, GS (8+a) (‖x-NP a‖^2) - GS s (‖x-y‖^2)
def UE (V : Fn) (z : Cf 13) := ∑ i, (∑ j ∈ Iio i, GS 3 (‖z i-z j‖^2) + V (z i))
def VP (m : ℕ) (y : Space) := ∑ a ∈ range 4, GS (12+4*m+a) (‖y-NP a‖^2)
lemma NP_co (a) : NP a 0 = 0 ∧ NP a 1 = 0 ∧ NP a 2 = RN a := by simp [NP, pt, ax]
def XU (y : Space) (z : Cf 13) := ∑ i, par 3/2*GR (‖y-z i‖^2) + par 2/2*∑ k, (RH (fl' k) y z - RH (fl k) y z^2)
lemma pointw (b0 : 0 ≤ par 2) (b1 : par 2*∑ j ∈ range 6, oc 4 4 j/(4*sb 4 j) ≤ 1) (m y) (z : Cf 13) :
    UE (VE (4+m) y) z+PC m+VP m y ≤ ∑ i, (∑ j ∈ Iio i, fE (‖z i-z j‖^2)+∑ a ∈ range 4, gE a (‖z i-NP a‖^2)) + (∑ i, fP m (‖y-z i‖^2)+∑ a ∈ range 4, gP m a (‖y-NP a‖^2)) + ENN + XU y z := by
  let e := ∑ i, sr 0 (z i)
  let n := ∑ a ∈ range 4, ∑ q ∈ range 4, nu a q • sr q (NP a)
  let a := ∑ q ∈ range 4, nu (4+m) q • sr q y
  have B := bess b0 b1 y (ρ := e-n-a) (WS.sub_mem (WS.sub_mem (WS.sum_mem fun i _ => sr_m _ _) (WS.sum_mem fun a _ => WS.sum_mem fun q _ => WS.smul_mem _ (sr_m _ _))) (WS.sum_mem fun q _ => WS.smul_mem _ (sr_m _ _)))
  --> B : par 2 * ∑ k, (IW (dp k y)) (e - n - a) ^ 2 ≤ (IW (e - n - a)) (e - n - a)
  have F (k) : IW (dp k y) (e-n-a) = RH (fl k) y z := by
    have this (q) : fl k q 0 = 0 := by simp [fl]
    simp only [e, n, a, map_sub, map_sum, map_smul, IW_ds, sub_self, this, smul_eq_mul, mul_zero, sum_const_zero, sub_zero, RH]
  have D : ∑ k, RH (fl' k) y z = RH (fun q r => DV q (‖r‖^2)) y z := by
    have this (q r) : DV q (‖r‖^2) = fl' 0 q r+fl' 1 q r+fl' 2 q r := by
      simp only [DV, DS_eq, fl']; linear_combination 2*ES 6 (fun j => -ot 4 q j*od q j) (ot 4 q) (‖r‖^2)*nsq3 r
    simp only [Fin.sum_univ_three, RH, this, mul_add, sum_add_distrib]; ring
  simp only [F] at B
  --> B : par 2 * ∑ x, RH (fl x) y z ^ 2 ≤ (IW (e - n - a)) (e - n - a)
  simp only [map_sub, LinearMap.sub_apply, IW_comm n e, IW_comm a e, IW_comm n a] at B
  --> B : par 2 * ∑ x, RH (fl x) y z ^ 2 ≤ (IW e) e - (IW e) n - (IW e) a - ((IW e) n - (IW n) n - (IW a) n) - ((IW e) a - (IW a) n - (IW a) a)
  have ee : IW e e = ∑ i, ∑ j, OV 0 0 (‖z i-z j‖^2) := by simp only [e, map_sum, LinearMap.sum_apply, IW_ss]; /-> ⊢ ∑ x, ∑ x_1, OV 0 0 (‖z x_1 - z x‖ ^ 2) = ∑ i, ∑ j, OV 0 0 (‖z i - z j‖ ^ 2) -/ exact sum_comm
  have en : IW e n = ∑ i, ∑ a ∈ range 4, ∑ q ∈ range 4, nu a q*OV 0 q (‖z i-NP a‖^2) := by
    simp only [e, map_sum, LinearMap.sum_apply]; /-> ⊢ ∑ d, (IW (sr 0 (z d))) n = ∑ i, ∑ a ∈ range 4, ∑ q ∈ range 4, nu a q * OV 0 q (‖z i - NP a‖ ^ 2) -/ simp only [n, map_sum, map_smul, IW_ss, smul_eq_mul]
  have ea : IW e a = ∑ i, ∑ q ∈ range 4, nu (4+m) q*OV 0 q (‖y-z i‖^2) := by
    simp only [e, map_sum, LinearMap.sum_apply]; /-> ⊢ ∑ d, (IW (sr 0 (z d))) a = ∑ i, ∑ q ∈ range 4, nu (4 + m) q * OV 0 q (‖y - z i‖ ^ 2) -/ simp only [a, map_sum, map_smul, IW_ss, smul_eq_mul, norm_sub_rev y]
  have an : IW a n = ∑ a ∈ range 4, ∑ q ∈ range 4, nu a q*∑ p ∈ range 4, nu (4+m) p*OV p q (‖y-NP a‖^2) := by
    simp only [a, n, map_sum, map_smul, IW_ss, smul_eq_mul, LinearMap.sum_apply, LinearMap.smul_apply]
  have pc : PC m = ENN-78*par 5-13*par (6+m)-(13*OV 0 0 0+IW n n+IW a a)/2 := by
    have this (a b) : ‖NP a-NP b‖^2 = (RN a-RN b)^2 := by simp [nsq3, NP_co]
    simp only [PC, a, n, map_sum, map_smul, IW_ss, smul_eq_mul, LinearMap.sum_apply, LinearMap.smul_apply, this, sub_self, norm_zero, zero_pow two_ne_zero]
  have hh := halfs (fun i j : Fin 13 => OV 0 0 (‖z i-z j‖^2)) (fun i j => by rw [norm_sub_rev])
  --> hh : ∑ i, ∑ j < i, OV 0 0 (‖z i - z j‖ ^ 2) = (∑ i, ∑ j, OV 0 0 (‖z i - z j‖ ^ 2) - ∑ i, OV 0 0 (‖z i - z i‖ ^ 2)) / 2
  have c78 : ∑ i : Fin 13, ∑ j ∈ Iio i, par 5 = 78*par 5 := by simp [Fin.sum_univ_succ]; ring
  have c13 (c : ℝ) : ∑ i : Fin 13, c = 13*c := by simp
  simp only [sub_self, norm_zero, zero_pow two_ne_zero, c13] at hh
  --> hh : ∑ i, ∑ j < i, OV 0 0 (‖z i - z j‖ ^ 2) = (∑ i, ∑ j, OV 0 0 (‖z i - z j‖ ^ 2) - 13 * OV 0 0 0) / 2
  rw [XU, sum_sub_distrib, D]
  --> ⊢ UE (VE (4 + m) y) z + PC m + VP m y ≤ … + (∑ i, par 3 / 2 * GR (‖y - z i‖ ^ 2) + par 2 / 2 * (RH (fun q r => DV q (‖r‖ ^ 2)) y z - ∑ x, RH (fl x) y z ^ 2))
  generalize ∑ k, RH (fl k) y z^2 = Q at *
  --> Q : ℝ;  B : par 2 * Q ≤ …
  --> ⊢ UE (VE (4 + m) y) z + PC m + VP m y ≤ … + (∑ i, par 3 / 2 * GR (‖y - z i‖ ^ 2) + par 2 / 2 * (RH (fun q r => DV q (‖r‖ ^ 2)) y z - Q))
  simp only [UE, VE, VP, fE, gE, fP, gP, RH, sum_add_distrib, sum_sub_distrib, sum_neg_distrib, c78, c13, ← mul_sum, norm_sub_rev (z _) y]
  linarith
section
variable {E F : Type} [NormedAddCommGroup E] [NormedSpace ℝ E] [NormedAddCommGroup F] [NormedSpace ℝ F] {ψ : E → ℝ}
lemma Cc.comp (h : Cc ψ) {A : F → E} (sm : ContDiff ℝ (⊤ : ℕ∞) A) (P : E → F) (cP : Continuous P) (inv : ∀ z, P (A z) = z) : Cc (fun z => ψ (A z)) :=
  ⟨h.1.comp sm, HasCompactSupport.intro (h.2.image cP) fun z hz => by
    by_contra k; exact hz ⟨A z, subset_tsupport _ k, inv z⟩⟩
lemma Dv_comp (h : Differentiable ℝ ψ) {A : F → E} (k : Differentiable ℝ (fun z => ψ (A z))) {v w z} (e : ∀ t : ℝ, A (z+t•v) = A z+t•w) : Dv v (fun z => ψ (A z)) z = Dv w ψ (A z) :=
  (Dv_line k z v).unique (by simp only [e]; /-> ⊢ HasDerivAt (fun t => ψ (A z + t • w)) ((Dv w) ψ (A z)) 0 -/ exact Dv_line h (A z) w)
end
def EB (V : Fn) (E : ℝ) := ∀ χ : Cf 13 → ℝ, Cc χ → Pauli 7 χ → E*∫ z, χ z^2 ≤ AL*∑ i, KE i χ + ∫ z, UE V z*χ z^2
lemma VE_c (s y) : Continuous (VE s y) := by unfold VE; /-> ⊢ Continuous fun x => ∑ a ∈ range 4, GS (8 + a) (‖x - NP a‖ ^ 2) - GS s (‖x - y‖ ^ 2) -/ fun_prop
lemma UE_c {V : Space → ℝ} (h : Continuous V) : Continuous (UE V) := by unfold UE; /-> ⊢ Continuous fun z => ∑ i, (∑ j < i, GS 3 (‖z i - z j‖ ^ 2) + V (z i)) -/ fun_prop
lemma intK {n} {ψ : Cf n → ℝ} (h : Cc ψ) (σ : Fin 13 → Fin n) {U : Cf n → ℝ} (hU : Integrable fun x => U x*ψ x^2) (E : ℝ) :
    Integrable (fun x => AL*∑ i, (∑ k, Dv (vv (σ i) k) ψ x^2)/2 + U x*ψ x^2 - E*ψ x^2) ∧ ∫ x, (AL*∑ i, (∑ k, Dv (vv (σ i) k) ψ x^2)/2 + U x*ψ x^2 - E*ψ x^2) = AL*∑ i, KE (σ i) ψ + (∫ x, U x*ψ x^2) - E*∫ x, ψ x^2 := by
  have a (i k) : Integrable fun x => Dv (vv i k) ψ x^2 := (h.D _).dec.sq.int
  have b (i) := (integrable_finset_sum univ fun k _ => a (σ i) k).div_const 2
  --> b : ∀ (i : Fin 13), Integrable (fun x => (∑ i_1, (Dv (vv (σ i) i_1)) ψ x ^ 2) / 2) volume
  have c := (integrable_finset_sum univ fun i _ => b i).const_mul AL
  --> c : Integrable (fun x => AL * ∑ i, (∑ i_1, (Dv (vv (σ i) i_1)) ψ x ^ 2) / 2) volume
  have d := h.dec.sq.int.const_mul E
  --> d : Integrable (fun x => E * ψ x ^ 2) volume
  refine ⟨(c.add hU).sub d, ?_⟩
  --> ⊢ ∫ (x : Cf n), AL * ∑ i, (∑ k, (Dv (vv (σ i) k)) ψ x ^ 2) / 2 + U x * ψ x ^ 2 - E * ψ x ^ 2 = (AL * ∑ i, KE (σ i) ψ + ∫ (x : Cf n), U x * ψ x ^ 2) - E * ∫ (x : Cf n), ψ x ^ 2
  rw [integral_sub (by exact c.add hU) d, integral_add c hU, integral_const_mul, integral_const_mul, integral_finset_sum _ fun i _ => b i]
  --> ⊢ ((AL * ∑ i, ∫ (a : Cf n), (∑ i_1, (Dv (vv (σ i) i_1)) ψ a ^ 2) / 2) + ∫ (a : Cf n), U a * ψ a ^ 2) - E * ∫ (a : Cf n), ψ a ^ 2 = …
  simp only [integral_div, integral_finset_sum _ fun k _ => a _ k, KE]
theorem lower (k1 : POK1 = 1) (k2 : POK2 = 1) (k3 : POK3 = 1) (k4 : POK4 = 1) (k5 : POK5 = 1) {E : ℝ} (H : ∀ y, ∃ m < 2, EB (VE (4+m) y) (E-PC m-VP m y)) {ψ} (hψ : particles.IsState ψ) : E ≤ particles.energy ψ := by
  obtain ⟨b0, g0, bs, b1, o1, o2⟩ := ite1 k1
  --> b0 : 0 ≤ par 2;  g0 : 0 ≤ par 3;  bs : par 2 + 13 * (par 3 + par 4) ≤ 1
  --> b1 : par 2 * ∑ j ∈ range 6, oc 4 4 j / (4 * sb 4 j) ≤ 1;  o1 : rok (par 4 / 8) (-1) = 1
  --> o2 : ∀ a < 4, rok (par (8 + a) / 8) (-ZN a) = 1
  have h : Cc ψ := ⟨hψ.1, hψ.2.1⟩
  let L := Fin.last 13
  let f : Fin 14 → ℝ → ℝ := fun i s => if i = L then max (fP 0 s) (fP 1 s) else fE s
  let g : Fin 14 → ℕ → ℝ → ℝ := fun i a s => if i = L then max (gP 0 a s) (gP 1 a s) else gE a s
  have cf (i) : Continuous (f i) := by by_cases e : i = L <;> simp only [f, e, if_true, if_false, fP, fE, DV, GR] <;> fun_prop
  have cg (i a) : Continuous (g i a) := by by_cases e : i = L <;> simp only [g, e, if_true, if_false, gP, gE, DV] <;> fun_prop
  have S := smoothed h (s := -1) (by norm_num) f g (fun i => if i = L then par 4/8 else 0) (fun i a => if i = L then 0 else par (8+a)/8) cf cg
    (fun i => by
      --> i : Fin 14
      --> ⊢ (0 ≤ if i = L then par 4 / 8 else 0) ∧ ∀ r > 0, -1 * (-qq i / r - f i (r ^ 2)) ≤ (if i = L then par 4 / 8 else 0) / r ^ 2
      by_cases e : i = Fin.last 13 <;> simp only [f, L, qq, e, if_true, if_false]
      --> e : i = Fin.last 13
      --> ⊢ 0 ≤ par 4 / 8 ∧ ∀ r > 0, -1 * (-1 / r - max (fP 0 (r ^ 2)) (fP 1 (r ^ 2))) ≤ par 4 / 8 / r ^ 2
      · exact ⟨(ite1 o1).1, fun r hr => by linarith [max_le (fP_le k4 hr 0 (by omega) o1 g0) (fP_le k4 hr 1 (by omega) o1 g0)]⟩
      --> e : ¬i = Fin.last 13  ⊢ 0 ≤ 0 ∧ ∀ r > 0, -1 * (- -1 / r - fE (r ^ 2)) ≤ 0 / r ^ 2
      · exact ⟨le_rfl, fun r hr => by rw [zero_div, neg_neg]; /-> r : ℝ;  hr : r > 0  ⊢ -1 * (1 / r - fE (r ^ 2)) ≤ 0 -/ linarith [fE_le k2 hr]⟩)
    (fun i a ha => by
      --> i : Fin 14;  a : ℕ;  ha : a < 4
      --> ⊢ (0 ≤ if i = L then 0 else par (8 + a) / 8) ∧ ∀ r > 0, -1 * (qq i * ZN a / r - g i a (r ^ 2)) ≤ (if i = L then 0 else par (8 + a) / 8) / r ^ 2
      by_cases e : i = Fin.last 13 <;> simp only [g, L, qq, e, if_true, if_false]
      --> e : i = Fin.last 13
      --> ⊢ 0 ≤ 0 ∧ ∀ r > 0, -1 * (1 * ZN a / r - max (gP 0 a (r ^ 2)) (gP 1 a (r ^ 2))) ≤ 0 / r ^ 2
      · exact ⟨le_rfl, fun r hr => by rw [zero_div, one_mul]; /-> r : ℝ;  hr : r > 0  ⊢ -1 * (ZN a / r - max (gP 0 a (r ^ 2)) (gP 1 a (r ^ 2))) ≤ 0 -/ linarith [max_le (gP_le k5 hr 0 (by omega) ha) (gP_le k5 hr 1 (by omega) ha)]⟩
      --> e : ¬i = Fin.last 13
      --> ⊢ 0 ≤ par (8 + a) / 8 ∧ ∀ r > 0, -1 * (-1 * ZN a / r - gE a (r ^ 2)) ≤ par (8 + a) / 8 / r ^ 2
      · exact ⟨(ite1 (o2 a ha)).1, fun r hr => by rw [neg_one_mul (ZN a)]; /-> r : ℝ;  hr : r > 0  ⊢ -1 * (-ZN a / r - gE a (r ^ 2)) ≤ par (8 + a) / 8 / r ^ 2 -/ linarith [gE_le k3 hr ha (o2 a ha)]⟩)
  --> S : -1 * (particles.energy ψ - ∑ i, KE i ψ - ∫ (x : Cf 14), UU f g x * ψ x ^ 2) ≤ ∑ i, 8 * ((if i = L then par 4 / 8 else 0) + ∑ a ∈ range 4, if i = L then 0 else par (8 + a) / 8) * KE i ψ + ∑ i, (8 * (↑↑i - 1) * if i = L then par 4 / 8 else 0) * KE i ψ
  have ne (i : Fin 13) : i.castSucc ≠ L := (Fin.castSucc_lt_last i).ne
  have B0 : Bd ψ (UU f g) (particles.energy ψ - AL*∑ i : Fin 13, KE i.castSucc ψ - (1-13*par 4)*KE L ψ) := by
    refine ⟨(h.csq (UUc cf cg)).int, ?_⟩
    --> ⊢ ∫ (x : Fin 14 → Space), UU f g x * ψ x ^ 2 ≤ … - (1 - 13 * par 4) * KE L ψ
    simp only [Fin.sum_univ_castSucc (n := 13), ne, if_false, show Fin.last 13 = L from rfl, if_true, mul_zero, zero_mul, sum_const_zero, ← mul_sum, ← sum_div] at S
    --> S : -1 * (particles.energy ψ - (∑ i, KE i.castSucc ψ + KE L ψ) - ∫ (x : Cf 14), UU f g x * ψ x ^ 2) ≤ 8 * (0 + (∑ i ∈ range 4, par (8 + i)) / 8) * ∑ i, KE i.castSucc ψ + 8 * (par 4 / 8 + 0) * KE L ψ + (0 + 8 * (↑↑L - 1) * (par 4 / 8) * KE L ψ)
    simp only [AL, show ((L:ℕ):ℝ) = 13 by simp [L]] at S ⊢; /-> S : … ≤ … + (0 + 8 * (13 - 1) * (par 4 / 8) * KE L ψ)  ⊢ … ≤ particles.energy ψ - (1 - ∑ a ∈ range 4, par (8 + a)) * ∑ i, KE i.castSucc ψ - (1 - 13 * par 4) * KE L ψ -/ linarith
  have B1 (i : Fin 13) : Bd ψ (fun x => par 3/2*GR (‖x L-x i.castSucc‖^2)) (par 3*KE L ψ) := by
    have := (rfield h (relP (ne i)) (G := ES 11 (sa 5) (sb 5)) ((ES_sm 11 (sa 5) (sb 5)).comp (contDiff_norm_sq ℝ)) fun s _ => ES_d _ _ _ s).mul (c := par 3/2) (by positivity)
    --> this : Bd ψ (fun x => par 3 / 2 * (3 * ES 11 (sa 5) (sb 5) (‖x L - x i.castSucc‖ ^ 2) + 2 * ‖x L - x i.castSucc‖ ^ 2 * ES 11 (fun j => -sb 5 j * sa 5 j) (sb 5) (‖x L - x i.castSucc‖ ^ 2) - ‖x L - x i.castSucc‖ ^ 2 * ES 11 (sa 5) (sb 5) (‖x L - x i.castSucc‖ ^ 2) ^ 2)) (par 3 / 2 * ∑ k, ∫ (x : Fin 14 → Space), (Dv (vv L k)) ψ x ^ 2)
    simp only [GR, DS_eq]; convert this using 1; rw [KE]; /-> ⊢ par 3 * ((∑ k, ∫ (x : Cf (13 + 1)), (Dv (vv L k)) ψ x ^ 2) / 2) = par 3 / 2 * ∑ k, ∫ (x : Fin 14 → Space), (Dv (vv L k)) ψ x ^ 2 -/ ring
  have B2 (k) := vfield (f := fun x => RH (fl k) (x L) (fun i => x i.castSucc)) (g := fun x => RH (fl' k) (x L) (fun i => x i.castSucc)) h (vv L k)
    (by simp only [RH, fl, nsq3]; fun_prop) (fun x => by
      --> k : Fin 3;  x : Fin 14 → Space
      --> ⊢ HasDerivAt (fun t => RH (fl k) ((x + t • vv L k) L) fun i => (x + t • vv L k) i.castSucc) (RH (fl' k) (x L) fun i => x i.castSucc) 0
      simp only [RH, (relP (ne _)).tr, (relN L _).tr]
      --> ⊢ HasDerivAt (fun t => ∑ x_1, fl k 0 (x L - x x_1.castSucc + t • ee k) - ∑ x_1 ∈ range 4, ∑ x_2 ∈ range 4, nu x_1 x_2 * fl k x_2 (x L - NP x_1 + t • ee k)) (∑ x_1, fl' k 0 (x L - x x_1.castSucc) - ∑ a ∈ range 4, ∑ q ∈ range 4, nu a q * fl' k q (x L - NP a)) 0
      exact (HasDerivAt.fun_sum fun i _ => radd _ k (ES_d _ _ _ _)).sub (HasDerivAt.fun_sum fun a _ => HasDerivAt.fun_sum fun q _ => (radd _ k (ES_d _ _ _ _)).const_mul _))
  --> B2 : ∀ (k : Fin 3), Bd ψ (fun x => (RH (fl' k) (x L) fun i => x i.castSucc) - (RH (fl k) (x L) fun i => x i.castSucc) ^ 2) (∫ (x : Fin 14 → Space), (Dv (vv L k)) ψ x ^ 2)
  let U := fun x => UU f g x+XU (x L) (fun i => x i.castSucc)
  have B : Bd ψ U _ := B0.add ((Bd.sum univ fun i _ => B1 i).add ((Bd.sum univ fun k _ => B2 k).mul (c := par 2/2) (by positivity)))
  --> B : Bd ψ U (particles.energy ψ - AL * ∑ i, KE i.castSucc ψ - (1 - 13 * par 4) * KE L ψ + (∑ i, par 3 * KE L ψ + par 2 / 2 * ∑ i, ∫ (x : Fin 14 → Space), (Dv (vv L i)) ψ x ^ 2))
  obtain ⟨I1, I2⟩ := intK h Fin.castSucc B.1 E
  --> I1 : Integrable (fun x => AL * ∑ i, (∑ k, (Dv (vv i.castSucc k)) ψ x ^ 2) / 2 + U x * ψ x ^ 2 - E * ψ x ^ 2) volume
  --> I2 : ∫ (x : Cf 14), AL * ∑ i, (∑ k, (Dv (vv i.castSucc k)) ψ x ^ 2) / 2 + U x * ψ x ^ 2 - E * ψ x ^ 2 = (AL * ∑ i, KE i.castSucc ψ + ∫ (x : Cf 14), U x * ψ x ^ 2) - E * ∫ (x : Cf 14), ψ x ^ 2
  obtain ⟨J1, J2⟩ := fubI L I1
  --> J1 : Integrable (fun p => AL * ∑ i, (∑ k, (Dv (vv i.castSucc k)) ψ (L.insertNth p.1 p.2) ^ 2) / 2 + U (L.insertNth p.1 p.2) * ψ (L.insertNth p.1 p.2) ^ 2 - E * ψ (L.insertNth p.1 p.2) ^ 2) (volume.prod volume)
  --> J2 : ∫ (x : Cf (13 + 1)), AL * ∑ i, (∑ k, (Dv (vv i.castSucc k)) ψ x ^ 2) / 2 + U x * ψ x ^ 2 - E * ψ x ^ 2 = ∫ (y : Space) (z : Fin 13 → Space), AL * ∑ i, (∑ k, (Dv (vv i.castSucc k)) ψ (L.insertNth y z) ^ 2) / 2 + U (L.insertNth y z) * ψ (L.insertNth y z) ^ 2 - E * ψ (L.insertNth y z) ^ 2
  have P := J2.symm.trans I2
  --> P : ∫ (y : Space) (z : Fin 13 → Space), AL * ∑ i, (∑ k, (Dv (vv i.castSucc k)) ψ (L.insertNth y z) ^ 2) / 2 + U (L.insertNth y z) * ψ (L.insertNth y z) ^ 2 - E * ψ (L.insertNth y z) ^ 2 = (AL * ∑ i, KE i.castSucc ψ + ∫ (x : Cf 14), U x * ψ x ^ 2) - E * ∫ (x : Cf 14), ψ x ^ 2
  refine le_of_sub_nonneg (le_trans (le_trans (integral_nonneg_of_ae ?_) P.le) ?_)
  swap
  --> ⊢ (AL * ∑ i, KE i.castSucc ψ + ∫ (x : Cf 14), U x * ψ x ^ 2) - E * ∫ (x : Cf 14), ψ x ^ 2 ≤ particles.energy ψ - E
  · have b := B.2
    --> b : ∫ (x : Fin 14 → Space), U x * ψ x ^ 2 ≤ particles.energy ψ - AL * ∑ i, KE i.castSucc ψ - (1 - 13 * par 4) * KE L ψ + (∑ i, par 3 * KE L ψ + par 2 / 2 * ∑ i, ∫ (x : Fin 14 → Space), (Dv (vv L i)) ψ x ^ 2)
    have := mul_nonneg (sub_nonneg.2 bs) (KE0 L ψ)
    --> this : 0 ≤ (1 - (par 2 + 13 * (par 3 + par 4))) * KE L ψ
    rw [show ∑ k, ∫ x, Dv (vv L k) ψ x^2 = 2*KE L ψ by rw [KE]; ring] at b
    --> b : … ≤ … + (∑ i, par 3 * KE L ψ + par 2 / 2 * (2 * KE L ψ))
    simp only [sum_const, card_univ, Fintype.card_fin, nsmul_eq_mul, Nat.cast_ofNat] at b
    --> b : … ≤ … + (13 * (par 3 * KE L ψ) + par 2 / 2 * (2 * KE L ψ))
    rw [hψ.2.2.2]; /-> ⊢ (AL * ∑ i, KE i.castSucc ψ + ∫ (x : Cf 14), U x * ψ x ^ 2) - E * 1 ≤ particles.energy ψ - E -/ linarith
  --> ⊢ 0 ≤ᵐ[volume] fun x => ∫ (z : Fin 13 → Space), AL * ∑ i, (∑ k, (Dv (vv i.castSucc k)) ψ (L.insertNth x z) ^ 2) / 2 + U (L.insertNth x z) * ψ (L.insertNth x z) ^ 2 - E * ψ (L.insertNth x z) ^ 2
  filter_upwards [J1.prod_right_ae] with y hy
  --> y : Space
  --> hy : Integrable (fun y_1 => AL * ∑ i, (∑ k, (Dv (vv i.castSucc k)) ψ (L.insertNth y y_1) ^ 2) / 2 + U (L.insertNth y y_1) * ψ (L.insertNth y y_1) ^ 2 - E * ψ (L.insertNth y y_1) ^ 2) volume
  --> ⊢ 0 y ≤ ∫ (z : Fin 13 → Space), AL * ∑ i, (∑ k, (Dv (vv i.castSucc k)) ψ (L.insertNth y z) ^ 2) / 2 + U (L.insertNth y z) * ψ (L.insertNth y z) ^ 2 - E * ψ (L.insertNth y z) ^ 2
  obtain ⟨m, hm, e⟩ := H y
  --> m : ℕ;  hm : m < 2;  e : EB (VE (4 + m) y) (E - PC m - VP m y)
  simp only [L, Fin.insertNth_last'] at hy ⊢
  --> hy : Integrable (fun y_1 => AL * ∑ x, (∑ x_1, (Dv (vv x.castSucc x_1)) ψ (Fin.snoc y_1 y) ^ 2) / 2 + U (Fin.snoc y_1 y) * ψ (Fin.snoc y_1 y) ^ 2 - E * ψ (Fin.snoc y_1 y) ^ 2) volume
  --> ⊢ 0 y ≤ ∫ (z : Fin 13 → Space), AL * ∑ x, (∑ x_1, (Dv (vv x.castSucc x_1)) ψ (Fin.snoc z y) ^ 2) / 2 + U (Fin.snoc z y) * ψ (Fin.snoc z y) ^ 2 - E * ψ (Fin.snoc z y) ^ 2
  let A : Cf 13 → Cf 14 := fun z => Fin.snoc z y
  have c : Cc (fun z => ψ (A z)) := h.comp (contDiff_pi.2 fun i => by induction i using Fin.lastCases <;> simp only [A, Fin.snoc_last, Fin.snoc_castSucc] <;> fun_prop) (fun x i => x i.castSucc) (by fun_prop) (fun z => by simp [A])
  have e := e _ c (fun i j ij l z => by
    --> i j : Fin 13;  ij : i ≠ j;  l : ↑i < 7 ↔ ↑j < 7;  z : Fin 13 → Space
    --> ⊢ ψ (A (z ∘ ⇑(Equiv.swap i j))) = -ψ (A z)
    rw [← (allowed ψ).1 hψ.2.2.1 i.castSucc j.castSucc (by simpa using ij) (by simp only [lab, Fin.val_castSucc, i.2, j.2, l]) (A z)]
    --> ⊢ ψ (A (z ∘ ⇑(Equiv.swap i j))) = ψ (A z ∘ ⇑(Equiv.swap i.castSucc j.castSucc))
    refine congrArg ψ (funext fun k => ?_)
    --> k : Fin 14  ⊢ A (z ∘ ⇑(Equiv.swap i j)) k = (A z ∘ ⇑(Equiv.swap i.castSucc j.castSucc)) k
    induction k using Fin.lastCases
    --> ⊢ A (z ∘ ⇑(Equiv.swap i j)) (Fin.last 13) = (A z ∘ ⇑(Equiv.swap i.castSucc j.castSucc)) (Fin.last 13)
    · rw [Function.comp_apply, Equiv.swap_apply_of_ne_of_ne (ne i).symm (ne j).symm]; /-> ⊢ A (z ∘ ⇑(Equiv.swap i j)) (Fin.last 13) = A z L -/ simp only [A, L, Fin.snoc_last]
    --> ⊢ A (z ∘ ⇑(Equiv.swap i j)) i✝.castSucc = (A z ∘ ⇑(Equiv.swap i.castSucc j.castSucc)) i✝.castSucc
    · simp only [Function.comp_apply, A, (Fin.castSucc_injective 13).swap_apply, Fin.snoc_castSucc])
  --> e : (E - PC m - VP m y) * ∫ (z : Cf 13), ψ (A z) ^ 2 ≤ (AL * ∑ i, KE i fun z => ψ (A z)) + ∫ (z : Cf 13), UE (VE (4 + m) y) z * ψ (A z) ^ 2
  obtain ⟨K1, K2⟩ := intK c (fun i => i) (c.csq (UE_c (VE_c (4+m) y))).int (E-PC m-VP m y)
  --> K1 : Integrable (fun x => AL * ∑ i, (∑ k, (Dv (vv i k)) (fun z => ψ (A z)) x ^ 2) / 2 + UE (VE (4 + m) y) x * ψ (A x) ^ 2 - (E - PC m - VP m y) * ψ (A x) ^ 2) volume
  --> K2 : ∫ (x : Cf 13), AL * ∑ i, (∑ k, (Dv (vv i k)) (fun z => ψ (A z)) x ^ 2) / 2 + UE (VE (4 + m) y) x * ψ (A x) ^ 2 - (E - PC m - VP m y) * ψ (A x) ^ 2 = ((AL * ∑ i, KE i fun z => ψ (A z)) + ∫ (x : Cf 13), UE (VE (4 + m) y) x * ψ (A x) ^ 2) - (E - PC m - VP m y) * ∫ (x : Cf 13), ψ (A x) ^ 2
  refine le_trans (le_trans (sub_nonneg.2 e) K2.ge) (integral_mono K1 hy fun z => ?_)
  --> z : Cf 13
  --> ⊢ AL * ∑ i, (∑ k, (Dv (vv i k)) (fun z => ψ (A z)) z ^ 2) / 2 + UE (VE (4 + m) y) z * ψ (A z) ^ 2 - (E - PC m - VP m y) * ψ (A z) ^ 2 ≤ …
  have d (i k) : Dv (vv i k) (fun z => ψ (A z)) z = Dv (vv i.castSucc k) ψ (A z) := Dv_comp h.df c.df fun t => funext fun j => by
    --> i : Fin 13;  k : Fin 3;  t : ℝ;  j : Fin 14  ⊢ A (z + t • vv i k) j = (A z + t • vv i.castSucc k) j
    induction j using Fin.lastCases
    --> ⊢ A (z + t • vv i k) (Fin.last 13) = (A z + t • vv i.castSucc k) (Fin.last 13)
    · simp only [A, Pi.add_apply, Pi.smul_apply, Fin.snoc_last, vv]; rw [Pi.single_eq_of_ne (ne i).symm]; /-> ⊢ y = y + t • 0 -/ simp
    --> ⊢ A (z + t • vv i k) i✝.castSucc = (A z + t • vv i.castSucc k) i✝.castSucc
    · simp [A, vv, Pi.single_apply]
  have : UE (VE (4+m) y) z+PC m+VP m y ≤ U (A z) := by
    refine (pointw b0 b1 m y z).trans ?_
    --> ⊢ ∑ i, (∑ j < i, fE (‖z i - z j‖ ^ 2) + ∑ a ∈ range 4, gE a (‖z i - NP a‖ ^ 2)) + (∑ i, fP m (‖y - z i‖ ^ 2) + ∑ a ∈ range 4, gP m a (‖y - NP a‖ ^ 2)) + ENN + XU y z ≤ U (A z)
    simp only [U, UU, Fin.sum_univ_castSucc (n := 13), f, g, ne, if_false]
    simp only [L, if_true, Fin.sum_Iio_castSucc, Fin.Iio_last_eq_map, sum_map, Fin.castSuccEmb_apply, A, Fin.snoc_last, Fin.snoc_castSucc]
    --> ⊢ … ≤ ∑ i, (∑ j < i, fE (‖z i - z j‖ ^ 2) + ∑ a ∈ range 4, gE a (‖z i - NP a‖ ^ 2)) + (∑ x, max (fP 0 (‖y - z x‖ ^ 2)) (fP 1 (‖y - z x‖ ^ 2)) + ∑ x ∈ range 4, max (gP 0 x (‖y - NP x‖ ^ 2)) (gP 1 x (‖y - NP x‖ ^ 2))) + ENN + XU y fun i => z i
    gcongr <;> interval_cases m <;> simp
  simp only [d]
  --> ⊢ AL * ∑ x, (∑ x_1, (Dv (vv x.castSucc x_1)) ψ (A z) ^ 2) / 2 + UE (VE (4 + m) y) z * ψ (A z) ^ 2 - (E - PC m - VP m y) * ψ (A z) ^ 2 ≤ …
  linarith [mul_le_mul_of_nonneg_right this (sq_nonneg (ψ (A z)))]
lemma EB.mono {V : Fn} {E F : ℝ} (h : EB V E) (k : F ≤ E) : EB V F := fun χ c p =>
  (mul_le_mul_of_nonneg_right k (integral_nonneg fun z => sq_nonneg _)).trans (h χ c p)
lemma EB_rot {s y y' E} (n : ‖y'‖ = ‖y‖) (z : y' 2 = y 2) (h : EB (VE s y') E) : EB (VE s y) E := by
  let R := (ℝ ∙ (y'-y))ᗮ.reflection
  have Ry : R y' = y := Submodule.reflection_sub n
  have RN (a) : R (NP a) = NP a := Submodule.reflection_mem_subspace_eq_self (by
    --> a : ℕ  ⊢ NP a ∈ (ℝ ∙ (y' - y))ᗮ
    rw [Submodule.mem_orthogonal_singleton_iff_inner_right]; /-> ⊢ inner ℝ (y' - y) (NP a) = 0 -/ simp [PiLp.inner_apply, Fin.sum_univ_three, NP_co, z])
  clear_value R
  let A : Cf 13 → Cf 13 := fun z i => R (z i)
  have I (F : Cf 13 → ℝ) : ∫ z, F (A z) = ∫ z, F z :=
    (volume_preserving_pi fun _ : Fin 13 => R.measurePreserving).integral_comp (Homeomorph.piCongrRight fun _ : Fin 13 => R.toHomeomorph).measurableEmbedding F
  intro χ c p
  --> χ : Cf 13 → ℝ;  c : Cc χ;  p : Pauli 7 χ
  --> ⊢ E * ∫ (z : Cf 13), χ z ^ 2 ≤ AL * ∑ i, KE i χ + ∫ (z : Cf 13), UE (VE s y) z * χ z ^ 2
  have c' : Cc (fun z => χ (A z)) := c.comp (contDiff_pi.2 fun i => R.contDiff.comp (by fun_prop)) (fun z i => R.symm (z i)) (by fun_prop) (fun z => by simp [A])
  have := h _ c' fun i j a b z => p i j a b (A z)
  --> this : E * ∫ (z : Cf 13), χ (A z) ^ 2 ≤ (AL * ∑ i, KE i fun z => χ (A z)) + ∫ (z : Cf 13), UE (VE s y') z * χ (A z) ^ 2
  have U (z) : UE (VE s y') z = UE (VE s y) (A z) := by
    have this (x a) : ‖R x-NP a‖ = ‖x-NP a‖ := by rw [← R.norm_map (x-_), map_sub, RN]
    simp only [UE, VE, A, this, ← Ry, ← map_sub, R.norm_map]
  have K (i) : KE i (fun z => χ (A z)) = KE i χ := by
    rw [KE, KE, ← integral_finset_sum _ fun k _ => (c'.D _).dec.sq.int, ← integral_finset_sum _ fun k _ => (c.D _).dec.sq.int, ← I (fun z => ∑ k, Dv (vv i k) χ z^2)]
    --> ⊢ (∫ (a : Cf 13), ∑ i_1, (Dv (vv i i_1)) (fun z => χ (A z)) a ^ 2) / 2 = (∫ (z : Cf 13), ∑ k, (Dv (vv i k)) χ (A z) ^ 2) / 2
    congr 2; funext z
    --> z : Cf 13  ⊢ ∑ i_1, (Dv (vv i i_1)) (fun z => χ (A z)) z ^ 2 = ∑ k, (Dv (vv i k)) χ (A z) ^ 2
    have d (k) : Dv (vv i k) (fun z => χ (A z)) z = Dv (Pi.single i (R (ee k))) χ (A z) := Dv_comp c.df c'.df fun t => funext fun j => by
      --> k : Fin 3;  t : ℝ;  j : Fin 13  ⊢ A (z + t • vv i k) j = (A z + t • Pi.single i (R (ee k))) j
      by_cases e : j = i <;> simp [A, vv, e]
    let l := (fderiv ℝ χ (A z)).comp (ContinuousLinearMap.single ℝ (fun _ : Fin 13 => Space) i)
    have := (((EuclideanSpace.basisFun (Fin 3) ℝ).map R).norm_dual l).symm.trans ((EuclideanSpace.basisFun (Fin 3) ℝ).norm_dual l)
    --> this : ∑ i, l (((EuclideanSpace.basisFun (Fin 3) ℝ).map R) i) ^ 2 = ∑ i, l ((EuclideanSpace.basisFun (Fin 3) ℝ) i) ^ 2
    simp only [d, Dv_eq _ c.df]; /-> ⊢ ∑ x, (fderiv ℝ χ (A z)) (Pi.single i (R (ee x))) ^ 2 = ∑ x, (fderiv ℝ χ (A z)) (vv i x) ^ 2 -/ simpa [l, vv, ee] using this
  simp only [U, K] at this
  --> this : E * ∫ (z : Cf 13), χ (A z) ^ 2 ≤ AL * ∑ x, KE x χ + ∫ (z : Cf 13), UE (VE s y) (A z) * χ (A z) ^ 2
  rwa [I (fun z => χ z^2), I (fun z => UE (VE s y) z*χ z^2)] at this
lemma EB_avg {V : Space → ℝ} {W : ℕ → Space → ℝ} {w E : ℕ → ℝ} (cV : Continuous V) (cW : ∀ e, Continuous (W e)) (w0 : ∀ e < 4, 0 ≤ w e) (w1 : ∑ e ∈ range 4, w e = 1) (le : ∀ x, ∑ e ∈ range 4, w e*W e x ≤ V x) (h : ∀ e < 4, EB (W e) (E e)) : EB V (∑ e ∈ range 4, w e*E e) := by
  intro χ c p
  --> χ : Cf 13 → ℝ;  c : Cc χ;  p : Pauli 7 χ
  --> ⊢ (∑ e ∈ range 4, w e * E e) * ∫ (z : Cf 13), χ z ^ 2 ≤ AL * ∑ i, KE i χ + ∫ (z : Cf 13), UE V z * χ z ^ 2
  have A := sum_le_sum fun e (he : e ∈ range 4) => mul_le_mul_of_nonneg_left (h e (mem_range.1 he) χ c p) (w0 e (mem_range.1 he))
  --> A : ∑ i ∈ range 4, w i * (E i * ∫ (z : Cf 13), χ z ^ 2) ≤ ∑ i ∈ range 4, w i * (AL * ∑ i, KE i χ + ∫ (z : Cf 13), UE (W i) z * χ z ^ 2)
  simp only [mul_add, sum_add_distrib, ← mul_assoc, ← sum_mul, w1, one_mul] at A
  --> A : (∑ i ∈ range 4, w i * E i) * ∫ (z : Cf 13), χ z ^ 2 ≤ AL * ∑ i, KE i χ + ∑ x ∈ range 4, w x * ∫ (z : Cf 13), UE (W x) z * χ z ^ 2
  refine A.trans (add_le_add le_rfl ?_)
  --> ⊢ ∑ x ∈ range 4, w x * ∫ (z : Cf 13), UE (W x) z * χ z ^ 2 ≤ ∫ (z : Cf 13), UE V z * χ z ^ 2
  have i (e) := (c.csq (UE_c (cW e))).int.const_mul (w e)
  --> i : ∀ (e : ℕ), Integrable (fun x => w e * (UE (W e) x * χ x ^ 2)) volume
  simp only [← integral_const_mul]
  --> ⊢ ∑ x ∈ range 4, ∫ (a : Cf 13), w x * (UE (W x) a * χ a ^ 2) ≤ ∫ (z : Cf 13), UE V z * χ z ^ 2
  rw [← integral_finset_sum _ fun e _ => i e]
  --> ⊢ ∫ (a : Cf 13), ∑ i ∈ range 4, w i * (UE (W i) a * χ a ^ 2) ≤ ∫ (z : Cf 13), UE V z * χ z ^ 2
  refine integral_mono (integrable_finset_sum _ fun e _ => i e) (c.csq (UE_c cV)).int fun z => ?_
  --> z : Cf 13  ⊢ ∑ i ∈ range 4, w i * (UE (W i) z * χ z ^ 2) ≤ UE V z * χ z ^ 2
  simp only [← mul_assoc, ← sum_mul]; gcongr
  --> ⊢ ∑ i ∈ range 4, w i * UE (W i) z ≤ UE V z
  simp only [UE, mul_sum]; rw [sum_comm]; gcongr with i
  --> i : Fin 13;  a✝ : i ∈ univ
  --> ⊢ ∑ x ∈ range 4, w x * (∑ j < i, GS 3 (‖z i - z j‖ ^ 2) + W x (z i)) ≤ ∑ j < i, GS 3 (‖z i - z j‖ ^ 2) + V (z i)
  simp only [mul_add, sum_add_distrib, ← sum_mul, w1, one_mul]; gcongr; /-> ⊢ ∑ x ∈ range 4, w x * W x (z i) ≤ V (z i) -/ exact le _

end MPos

section MFock
-- deps: Base

def Dom {Y : Type} [MeasurableSpace Y] (w : Y → ℝ) : Submodule ℝ (Y → ℝ) where
  carrier := {f | Measurable f ∧ ∃ C, ∀ x, |f x| ≤ C * w x}
  zero_mem' := ⟨measurable_const, 0, by simp⟩
  add_mem' := fun ⟨m, C, h⟩ ⟨m', C', h'⟩ => ⟨m.add m', C + C', fun x => (abs_add_le _ _).trans (by linarith [h x, h' x])⟩
  smul_mem' := fun c f ⟨m, C, h⟩ => ⟨m.const_smul c, |c| * C, fun x => by
    simp only [Pi.smul_apply, smul_eq_mul, abs_mul, mul_assoc]; gcongr; exact h x⟩
lemma abmul {a b c d : ℝ} (h : |a| ≤ c) (k : |b| ≤ d) : |a * b| ≤ c * d := by
  rw [abs_mul]; exact mul_le_mul h k (abs_nonneg _) ((abs_nonneg _).trans h)
lemma Dom_int {Y : Type} [MeasureSpace Y] {w f g : Y → ℝ} (hw : Integrable fun x => w x * w x) (hf : f ∈ Dom w) (hg : g ∈ Dom w) :
    Integrable fun x => f x * g x := by
  obtain ⟨m, C, h⟩ := hf; obtain ⟨m', C', h'⟩ := hg
  --> m : Measurable f;  C : ℝ;  h : ∀ (x : Y), |f x| ≤ C * w x;  m' : Measurable g;  C' : ℝ
  --> h' : ∀ (x : Y), |g x| ≤ C' * w x
  exact (hw.const_mul (C * C')).mono' (m.mul m').aestronglyMeasurable (.of_forall fun x => (abmul (h x) (h' x)).trans_eq (by ring))
def PS {κ : Type} [Fintype κ] (M : κ → κ → ℝ) := ∀ x : κ → ℝ, 0 ≤ ∑ i, ∑ j, x i * x j * M i j
lemma PS.add {κ : Type} [Fintype κ] {M N : κ → κ → ℝ} (h : PS M) (k : PS N) : PS fun i j => M i j + N i j := fun x => by
  simp only [mul_add, sum_add_distrib]; exact add_nonneg (h x) (k x)
lemma PS.to {κ : Type} [Fintype κ] {M N : κ → κ → ℝ} (h : PS M) (k : ∀ i j, M i j = N i j) : PS N := fun x => by
  simpa only [k] using h x
lemma PS.mul {κ : Type} [Fintype κ] {M : κ → κ → ℝ} (h : PS M) {c : ℝ} (k : 0 ≤ c) : PS fun i j => M i j * c := fun x => by
  --> ⊢ 0 ≤ ∑ i, ∑ j, x i * x j * (fun i j => M i j * c) i j
  simp only [← mul_assoc, ← sum_mul]; /-> ⊢ 0 ≤ (∑ i, ∑ i_1, x i * x i_1 * M i i_1) * c -/ exact mul_nonneg (h x) k
def dl {κ : Type} [DecidableEq κ] (a b : κ) : ℝ := if a = b then 1 else 0
lemma dl_comm {κ : Type} [DecidableEq κ] (a b : κ) : dl a b = dl b a := by simp [dl, eq_comm]
structure RDM {ι : Type} [Fintype ι] [DecidableEq ι] (p : ℝ) (g : ι → ι → ℝ) (D : ι → ι → ι → ι → ℝ) : Prop where
  sg : ∀ a b, g a b = g b a
  sD : ∀ a b c d, D a b c d = D b a d c
  gs : PS fun i j : Option (ι × ι) => i.elim (j.elim p fun j => g j.1 j.2) fun i => j.elim (g i.1 i.2) fun j => dl i.1 j.1 * g i.2 j.2 + D i.2 j.1 i.1 j.2
  gt : PS fun i j : ι × ι => 3 * (dl i.1 j.1 * g i.2 j.2) - 2 * D i.2 j.1 j.2 i.1 - D i.2 j.1 i.1 j.2
  qq : PS fun i j : ι × ι => 4 * (dl i.1 j.1 * (dl i.2 j.2 * p)) - 2 * (dl i.1 j.2 * (dl i.2 j.1 * p)) - 2 * (dl i.1 j.1 * g j.2 i.2) - 2 * (dl i.2 j.2 * g j.1 i.1)
    + dl i.1 j.2 * g j.1 i.2 + dl i.2 j.1 * g j.2 i.1 + D j.1 j.2 i.1 i.2
  n1 : PS fun a c => 12 * g a c - ∑ b, D a b c b
  g2 : PS fun a c => 2 * (dl a c * p) - g a c

section Fock
variable {X : Type} [MeasureSpace X] [SigmaFinite (volume : Measure X)] {n : ℕ} {w f g : X → ℝ}
abbrev WW (X : Type) (n : ℕ) := (Fin n → X) → ℝ
abbrev OK (w : X → ℝ) (n : ℕ) := Dom fun z : Fin n → X => ∏ i, w (z i)
def an (f : X → ℝ) : WW X (n + 1) →ₗ[ℝ] WW X n where
  toFun F z := ip f fun x => F (Fin.cons x z)
  map_add' F G := funext fun z => (ip f).map_add _ _
  map_smul' c F := funext fun z => (ip f).map_smul c _
def tt (i : Fin (n + 1)) (f : X → ℝ) : WW X n →ₗ[ℝ] WW X (n + 1) where
  toFun F z := f (z i) * F (i.removeNth z)
  map_add' F G := by ext; /-> x✝ : Fin (n + 1) → X  ⊢ f (x✝ i) * (F + G) (i.removeNth x✝) = ((fun z => f (z i) * F (i.removeNth z)) + fun z => f (z i) * G (i.removeNth z)) x✝ -/ simp [mul_add]
  map_smul' c F := by ext; /-> x✝ : Fin (n + 1) → X  ⊢ f (x✝ i) * (c • F) (i.removeNth x✝) = ((RingHom.id ℝ) c • fun z => f (z i) * F (i.removeNth z)) x✝ -/ simp [mul_left_comm]
def cr (f : X → ℝ) : WW X n →ₗ[ℝ] WW X (n + 1) := ∑ i : Fin (n + 1), (-1 : ℝ) ^ (i : ℕ) • tt i f
lemma an_ap (F : WW X (n + 1)) (z) : an f F z = ip f fun x => F (Fin.cons x z) := rfl
lemma tt_ap (i) (F : WW X n) (z) : tt i f F z = f (z i) * F (i.removeNth z) := rfl
lemma cr0 (F : WW X 0) (x z) : cr f F (Fin.cons x z) = f x * F z := by simp [cr, tt_ap]
lemma crS (F : WW X (n + 1)) (x z) : cr f F (Fin.cons x z) = f x * F z - cr f (fun u => F (Fin.cons x u)) z := by
  have e (i : Fin (n + 1)) : i.succ.removeNth (Fin.cons x z : Fin (n + 2) → X) = Fin.cons x (i.removeNth z) := by
    ext j; /-> j : Fin (n + 1)  ⊢ i.succ.removeNth (Fin.cons x z) j = Fin.cons x (i.removeNth z) j -/ induction j using Fin.cases <;> simp [Fin.removeNth]
  rw [cr, Fin.sum_univ_succ]; /-> ⊢ ((-1) ^ ↑0 • tt 0 f + ∑ i, (-1) ^ ↑i.succ • tt i.succ f) F (Fin.cons x z) = … -/ simp [cr, tt_ap, e, pow_succ, sub_eq_add_neg]
def Anti (G : WW X (n + 1)) := ∀ (i : Fin (n + 1)) x z, G (i.insertNth x z) = (-1) ^ (i : ℕ) * G (Fin.cons x z)
lemma Anti.sw {G : WW X (n + 2)} (h : Anti G) (x y z) : G (Fin.cons x (Fin.cons y z)) = -G (Fin.cons y (Fin.cons x z)) := by
  have := h (Fin.succ 0) y (Fin.cons x z)
  --> this : G ((Fin.succ 0).insertNth y (Fin.cons x z)) = (-1) ^ ↑(Fin.succ 0) * G (Fin.cons y (Fin.cons x z))
  rw [Fin.insertNth_succ_cons] at this; /-> this : G (Fin.cons x (Fin.insertNth 0 y z)) = (-1) ^ ↑(Fin.succ 0) * G (Fin.cons y (Fin.cons x z)) -/ simpa using this
lemma Anti.sec {G : WW X (n + 2)} (h : Anti G) (x) : Anti fun z => G (Fin.cons x z) := fun i y z => by
  --> ⊢ (fun z => G (Fin.cons x z)) (i.insertNth y z) = (-1) ^ ↑i * (fun z => G (Fin.cons x z)) (Fin.cons y z)
  have := h i.succ y (Fin.cons x z)
  --> this : G (i.succ.insertNth y (Fin.cons x z)) = (-1) ^ ↑i.succ * G (Fin.cons y (Fin.cons x z))
  rw [Fin.insertNth_succ_cons, h.sw] at this; /-> this : G (Fin.cons x (i.insertNth y z)) = (-1) ^ ↑i.succ * -G (Fin.cons x (Fin.cons y z)) -/ simpa [pow_succ] using this
lemma Anti.of {G : WW X (n + 2)} (h : ∀ x, Anti fun z => G (Fin.cons x z)) (k : ∀ x y z, G (Fin.cons x (Fin.cons y z)) = -G (Fin.cons y (Fin.cons x z))) : Anti G := fun i x z => by
  --> ⊢ G (i.insertNth x z) = (-1) ^ ↑i * G (Fin.cons x z)
  induction i using Fin.cases with
  --> ⊢ G (Fin.insertNth 0 x z) = (-1) ^ ↑0 * G (Fin.cons x z)
  | zero => simp
  | succ i =>
    --> i : Fin (n + 1)  ⊢ G (i.succ.insertNth x z) = (-1) ^ ↑i.succ * G (Fin.cons x z)
    rw [← Fin.cons_self_tail z, Fin.insertNth_succ_cons, k]; /-> ⊢ G (Fin.cons (z 0) (i.insertNth x (Fin.tail z))) = (-1) ^ ↑i.succ * -G (Fin.cons (z 0) (Fin.cons x (Fin.tail z))) -/ simpa [pow_succ] using h (z 0) i x (Fin.tail z)
lemma Anti1 (G : WW X 1) : Anti G := fun i x z => by obtain rfl := Fin.fin_one_eq_zero i; /-> ⊢ G (Fin.insertNth 0 x z) = (-1) ^ ↑0 * G (Fin.cons x z) -/ simp
lemma Anti.cr {F : WW X (n + 1)} (h : Anti F) (f) : Anti (cr f F) := by
  induction n with
  --> F : WW X (0 + 1)
  | zero => exact .of (fun _ => Anti1 _) fun x y z => by simp only [crS, cr0]; /-> x y : X;  z : Fin 0 → X  ⊢ f x * F (Fin.cons y z) - f y * F (Fin.cons x z) = -(f y * F (Fin.cons x z) - f x * F (Fin.cons y z)) -/ ring
  | succ n ih =>
    --> ih : ∀ {F : WW X (n + 1)}, Anti F → Anti ((_root_.cr f) F);  F : WW X (n + 1 + 1)
    refine .of (fun x i y z => ?_) fun x y z => ?_
    --> x : X;  i : Fin (n + 1 + 1);  y : X;  z : Fin (n + 1) → X
    --> ⊢ (fun z => (_root_.cr f) F (Fin.cons x z)) (i.insertNth y z) = (-1) ^ ↑i * (fun z => (_root_.cr f) F (Fin.cons x z)) (Fin.cons y z)
    · dsimp only; rw [crS, crS F, h, ih (h.sec x)]; /-> ⊢ f x * ((-1) ^ ↑i * F (Fin.cons y z)) - (-1) ^ ↑i * (_root_.cr f) (fun z => F (Fin.cons x z)) (Fin.cons y z) = (-1) ^ ↑i * (f x * F (Fin.cons y z) - (_root_.cr f) (fun u => F (Fin.cons x u)) (Fin.cons y z)) -/ ring
    --> x y : X;  z : Fin (n + 1) → X
    --> ⊢ (_root_.cr f) F (Fin.cons x (Fin.cons y z)) = -(_root_.cr f) F (Fin.cons y (Fin.cons x z))
    · have : (fun u => F (Fin.cons x (Fin.cons y u))) = -fun u => F (Fin.cons y (Fin.cons x u)) := funext (h.sw x y)
      simp only [crS, this, map_neg, Pi.neg_apply]; /-> ⊢ f x * F (Fin.cons y z) - (f y * F (Fin.cons x z) - -(_root_.cr f) (fun u => F (Fin.cons y (Fin.cons x u))) z) = -(f y * F (Fin.cons x z) - (f x * F (Fin.cons y z) - (_root_.cr f) (fun u => F (Fin.cons y (Fin.cons x u))) z)) -/ ring
lemma Anti.an {F : WW X (n + 2)} (h : Anti F) (f) : Anti (an f F) := fun i x z => by
  --> ⊢ (_root_.an f) F (i.insertNth x z) = (-1) ^ ↑i * (_root_.an f) F (Fin.cons x z)
  simp only [an_ap]; rw [funext fun y => h.sec y i x z]; /-> ⊢ ((ip f) fun y => (-1) ^ ↑i * (fun z => F (Fin.cons y z)) (Fin.cons x z)) = (-1) ^ ↑i * (ip f) fun x_1 => F (Fin.cons x_1 (Fin.cons x z)) -/ exact (ip f).map_smul _ _
lemma car (F : WW X (n + 1)) : an g (cr f F) = ip g f • F - cr f (an g F) := by
  ext z; simp only [an_ap, crS]
  --> z : Fin (n + 1) → X
  --> ⊢ ((ip g) fun x => f x * F z - (cr f) (fun u => F (Fin.cons x u)) z) = ((ip g) f • F - (cr f) ((an g) F)) z
  simp only [cr, LinearMap.sum_apply, LinearMap.smul_apply, Finset.sum_apply, Pi.sub_apply, Pi.smul_apply, smul_eq_mul, tt_ap, an_ap, ip_def, mul_sub, mul_sum, II_sub, II_sum]
  --> ⊢ ((II fun x => g x * (f x * F z)) - ∑ i, II fun x => g x * ((-1) ^ ↑i * (f (z i) * F (Fin.cons x (i.removeNth z))))) = (II fun x => g x * f x) * F z - ∑ c, (-1) ^ ↑c * (f (z c) * II fun x => g x * F (Fin.cons x (c.removeNth z)))
  congr 1
  --> ⊢ (II fun x => g x * (f x * F z)) = (II fun x => g x * f x) * F z
  · simp only [← mul_assoc, II_mulr]
  --> ⊢ (∑ i, II fun x => g x * ((-1) ^ ↑i * (f (z i) * F (Fin.cons x (i.removeNth z))))) = ∑ c, (-1) ^ ↑c * (f (z c) * II fun x => g x * F (Fin.cons x (c.removeNth z)))
  · simp only [mul_left_comm (g _), II_mul]
lemma fubX (i : Fin (n + 1)) {F : WW X (n + 1)} (h : Integrable F) :
    Integrable (fun z => ∫ x, F (i.insertNth x z)) ∧ ∫ z, F z = ∫ z, ∫ x, F (i.insertNth x z) := by
  have m := (volume_preserving_piFinSuccAbove (fun _ : Fin (n + 1) => X) i).symm
  --> m : MeasurePreserving (⇑(MeasurableEquiv.piFinSuccAbove (fun x => X) i).symm) volume volume
  have k := m.integrable_comp_of_integrable h
  --> k : Integrable (F ∘ ⇑(MeasurableEquiv.piFinSuccAbove (fun x => X) i).symm) volume
  exact ⟨Integrable.integral_prod_right k, (m.integral_comp' F).symm.trans (integral_prod_symm _ k)⟩
@[fun_prop] lemma mcons {Y : Type} [MeasurableSpace Y] {a : Y → X} {b : Y → Fin n → X} (ha : Measurable a) (hb : Measurable b) :
    Measurable fun y => (Fin.cons (a y) (b y) : Fin (n + 1) → X) :=
  measurable_pi_iff.2 fun i => by induction i using Fin.cases <;> simp <;> fun_prop
lemma OK_sec {F} (h : F ∈ OK w (n + 1)) (z) : (fun x => F (Fin.cons x z)) ∈ Dom w := by
  obtain ⟨m, C, h⟩ := h
  --> m : Measurable F;  C : ℝ;  h : ∀ (x : Fin (n + 1) → X), |F x| ≤ C * (fun z => ∏ i, w (z i)) x
  exact ⟨m.comp (mcons measurable_id measurable_const), C * ∏ i, w (z i), fun x => (h _).trans_eq (by simp [Fin.prod_univ_succ]; /-> x : X  ⊢ C * (w x * ∏ x, w (z x)) = (C * ∏ x, w (z x)) * w x -/ ring)⟩
lemma OK_tt {F} (hf : f ∈ Dom w) (h : F ∈ OK w n) (i) : tt i f F ∈ OK w (n + 1) := by
  obtain ⟨m, C, h⟩ := h; obtain ⟨m', C', h'⟩ := hf
  --> m : Measurable F;  C : ℝ;  h : ∀ (x : Fin n → X), |F x| ≤ C * (fun z => ∏ i, w (z i)) x
  --> m' : Measurable f;  C' : ℝ;  h' : ∀ (x : X), |f x| ≤ C' * w x
  exact ⟨(m'.comp (measurable_pi_apply i)).mul (m.comp (measurable_pi_iff.2 fun j => measurable_pi_apply _)), C * C', fun z =>
    (abmul (h' _) (h _)).trans_eq (by simp only [Fin.prod_univ_succAbove _ i, Fin.removeNth]; /-> z : Fin (n + 1) → X  ⊢ C' * w (z i) * (C * ∏ i_1, w (z (i.succAbove i_1))) = C * C' * (w (z i) * ∏ i_1, w (z (i.succAbove i_1))) -/ ring)⟩
lemma OK_cr {F} (hf : f ∈ Dom w) (h : F ∈ OK w n) : cr f F ∈ OK w (n + 1) := by
  rw [cr, LinearMap.sum_apply]; /-> ⊢ ∑ d, ((-1) ^ ↑d • tt d f) F ∈ OK w (n + 1) -/ exact sum_mem fun i _ => Submodule.smul_mem _ _ (OK_tt hf h i)
def BB : WW X n →ₗ[ℝ] WW X n →ₗ[ℝ] ℝ := (n.factorial : ℝ)⁻¹ • ip
lemma BB_ap (F G : WW X n) : BB F G = (n.factorial : ℝ)⁻¹ * ip F G := rfl
lemma BB_comm (F G : WW X n) : BB F G = BB G F := by rw [BB_ap, ip_comm, BB_ap]
variable (hw : Integrable fun x => w x * w x)
include hw
lemma OK_int {F G} (h : F ∈ OK w n) (k : G ∈ OK w n) : Integrable fun z => F z * G z :=
  Dom_int (by simp only [← prod_mul_distrib]; exact Integrable.fintype_prod (f := fun _ x => w x * w x) fun _ => hw) h k
lemma an_eq {F} (hf : f ∈ Dom w) (h : F ∈ OK w (n + 1)) (z) : an f F z = ∫ x, f x * F (Fin.cons x z) := by
  rw [an_ap, ip_def, II_eq (Dom_int hw hf (OK_sec h z))]
lemma OK_an {F} (hf : f ∈ Dom w) (h : F ∈ OK w (n + 1)) : an f F ∈ OK w n := by
  rw [funext (an_eq hw hf h)]
  --> ⊢ (fun x => ∫ (x_1 : X), f x_1 * F (Fin.cons x_1 x)) ∈ OK w n
  obtain ⟨m, C, h⟩ := h; obtain ⟨m', C', h'⟩ := hf
  --> m : Measurable F;  C : ℝ;  h : ∀ (x : Fin (n + 1) → X), |F x| ≤ C * (fun z => ∏ i, w (z i)) x
  --> m' : Measurable f;  C' : ℝ;  h' : ∀ (x : X), |f x| ≤ C' * w x
  refine ⟨(StronglyMeasurable.integral_prod_right' (f := fun p : (Fin n → X) × X => f p.2 * F (Fin.cons p.2 p.1)) (Measurable.stronglyMeasurable (by fun_prop))).measurable, C * C' * ∫ x, w x * w x, fun z => ?_⟩
  --> z : Fin n → X  ⊢ |… z| ≤ (C * C' * ∫ (x : X), w x * w x) * (fun z => ∏ i, w (z i)) z
  refine (norm_integral_le_of_norm_le (hw.const_mul (C * C' * ∏ i, w (z i))) (f := fun x => f x * F (Fin.cons x z)) (.of_forall fun x => (abmul (h' x) (h _)).trans_eq ?_)).trans_eq ?_
  --> x : X
  --> ⊢ C' * w x * (C * (fun z => ∏ i, w (z i)) (Fin.cons x z)) = (C * C' * ∏ i, w (z i)) * (w x * w x)
  · simp [Fin.prod_univ_succ]; /-> ⊢ C' * w x * (C * (w x * ∏ x, w (z x))) = (C * C' * ∏ x, w (z x)) * (w x * w x) -/ ring
  --> ⊢ ∫ (x : X), (C * C' * ∏ i, w (z i)) * (w x * w x) = (C * C' * ∫ (x : X), w x * w x) * (fun z => ∏ i, w (z i)) z
  · rw [integral_const_mul]; /-> ⊢ (C * C' * ∏ i, w (z i)) * ∫ (a : X), w a * w a = (C * C' * ∫ (x : X), w x * w x) * (fun z => ∏ i, w (z i)) z -/ ring
lemma an_an {F} (hf : f ∈ Dom w) (hg : g ∈ Dom w) (h : F ∈ OK w (n + 2)) (a : Anti F) : an f (an g F) = -an g (an f F) := by
  ext z
  --> z : Fin n → X  ⊢ (an f) ((an g) F) z = (-(an g) ((an f) F)) z
  rw [Pi.neg_apply, an_eq hw hf (OK_an hw hg h), an_eq hw hg (OK_an hw hf h)]
  --> ⊢ ∫ (x : X), f x * (an g) F (Fin.cons x z) = -∫ (x : X), g x * (an f) F (Fin.cons x z)
  simp only [an_eq hw hf h, an_eq hw hg h, ← integral_const_mul, ← integral_neg]
  --> ⊢ ∫ (x : X) (a : X), f x * (g a * F (Fin.cons a (Fin.cons x z))) = ∫ (a : X) (a_1 : X), -(g a * (f a_1 * F (Fin.cons a_1 (Fin.cons a z))))
  rw [integral_integral_swap]
  --> ⊢ ∫ (y : X) (x : X), f x * (g y * F (Fin.cons y (Fin.cons x z))) = …
  · congr with x; congr with y; rw [a.sw]; /-> x y : X  ⊢ f y * (g x * -F (Fin.cons y (Fin.cons x z))) = -(g x * (f y * F (Fin.cons y (Fin.cons x z)))) -/ ring
  --> ⊢ Integrable (Function.uncurry fun x a => f x * (g a * F (Fin.cons a (Fin.cons x z)))) (volume.prod volume)
  obtain ⟨m, C, h⟩ := h; obtain ⟨m', C', h'⟩ := hf; obtain ⟨m2, C2, h2⟩ := hg
  --> m : Measurable F;  C : ℝ;  h : ∀ (x : Fin (n + 2) → X), |F x| ≤ C * (fun z => ∏ i, w (z i)) x
  --> m' : Measurable f;  C' : ℝ;  h' : ∀ (x : X), |f x| ≤ C' * w x;  m2 : Measurable g;  C2 : ℝ
  --> h2 : ∀ (x : X), |g x| ≤ C2 * w x
  refine ((hw.mul_prod hw).const_mul (C * C' * C2 * ∏ i, w (z i))).mono' (Measurable.aestronglyMeasurable (by unfold Function.uncurry; fun_prop)) (.of_forall fun x => (abmul (h' _) (abmul (h2 _) (h _))).trans_eq ?_)
  --> x : X × X
  --> ⊢ C' * w x.1 * (C2 * w x.2 * (C * (fun z => ∏ i, w (z i)) (Fin.cons x.2 (Fin.cons x.1 z)))) = (C * C' * C2 * ∏ i, w (z i)) * (w x.1 * w x.1 * (w x.2 * w x.2))
  simp [Fin.prod_univ_succ]; /-> ⊢ C' * w x.1 * (C2 * w x.2 * (C * (w x.2 * (w x.1 * ∏ x, w (z x))))) = (C * C' * C2 * ∏ x, w (z x)) * (w x.1 * w x.1 * (w x.2 * w x.2)) -/ ring
lemma tt_adj {F G} (hf : f ∈ Dom w) (h : F ∈ OK w n) (k : G ∈ OK w (n + 1)) (i : Fin (n + 1)) (c : ℝ) (a : ∀ x z, G (i.insertNth x z) = c * G (Fin.cons x z)) :
    ip (tt i f F) G = c * ip F (an f G) := by
  have I := OK_int hw (OK_tt hf h i) k
  --> I : Integrable (fun z => (tt i f) F z * G z) volume
  rw [ip_def, ip_def, II_eq I, II_eq (OK_int hw h (OK_an hw hf k)), (fubX i I).2]
  --> ⊢ ∫ (z : Fin n → X) (x : X), (tt i f) F (i.insertNth x z) * G (i.insertNth x z) = c * ∫ (x : Fin n → X), F x * (an f) G x
  simp only [an_eq hw hf k, ← integral_const_mul, a, tt_ap]
  --> ⊢ ∫ (z : Fin n → X) (x : X), f (i.insertNth x z i) * F (i.removeNth (i.insertNth x z)) * (c * G (Fin.cons x z)) = ∫ (a : Fin n → X) (a_1 : X), c * (F a * (f a_1 * G (Fin.cons a_1 a)))
  congr with z; congr with x; simp; /-> z : Fin n → X;  x : X  ⊢ f x * F z * (c * G (Fin.cons x z)) = c * (F z * (f x * G (Fin.cons x z))) -/ ring
lemma cr_adj {F G} (hf : f ∈ Dom w) (h : F ∈ OK w n) (k : G ∈ OK w (n + 1)) (a : Anti G) : BB (cr f F) G = BB F (an f G) := by
  simp only [BB_ap, cr, LinearMap.sum_apply, LinearMap.smul_apply, map_sum, map_smul, fun i => tt_adj hw hf h k i _ (a i), smul_eq_mul]
  --> ⊢ ∑ x, (-1) ^ ↑x * ((↑(n + 1).factorial)⁻¹ * ((-1) ^ ↑x * (ip F) ((an f) G))) = (↑n.factorial)⁻¹ * (ip F) ((an f) G)
  simp [← mul_assoc, ← mul_pow, Nat.factorial_succ, mul_left_comm ((-1 : ℝ) ^ _)]
  --> ⊢ ∑ x, (↑n.factorial)⁻¹ * (↑n + 1)⁻¹ * (-1) ^ ↑x * (-1) ^ ↑x * (ip F) ((an f) G) = …
  simp only [mul_assoc _ ((-1:ℝ)^_) ((-1:ℝ)^_), ← mul_pow]; simp; /-> ⊢ (↑n + 1) * ((↑n.factorial)⁻¹ * (↑n + 1)⁻¹ * (ip F) ((an f) G)) = (↑n.factorial)⁻¹ * (ip F) ((an f) G) -/ first | (field_simp; done) | (left; field_simp)
lemma ipPS {κ : Type} [Fintype κ] {u : κ → WW X n} (h : ∀ i, u i ∈ OK w n) : PS fun i j => ip (u i) (u j) := fun x => by
  --> ⊢ 0 ≤ ∑ i, ∑ j, x i * x j * (fun i j => (ip (u i)) (u j)) i j
  have k : ∑ i, x i • u i ∈ OK w n := sum_mem fun i _ => Submodule.smul_mem _ _ (h i)
  have : 0 ≤ ip (∑ i, x i • u i) (∑ i, x i • u i) := by rw [ip_def, II_eq (OK_int hw k k)]; /-> ⊢ 0 ≤ ∫ (x_1 : Fin n → X), (∑ i, x i • u i) x_1 * (∑ i, x i • u i) x_1 -/ exact integral_nonneg fun _ => mul_self_nonneg _
  rw [map_sum ip, LinearMap.sum_apply] at this
  --> this : 0 ≤ ∑ d, (ip (x d • u d)) (∑ i, x i • u i)
  refine this.trans_eq (sum_congr rfl fun i _ => ?_)
  --> i : κ;  x✝ : i ∈ univ
  --> ⊢ (ip (x i • u i)) (∑ i, x i • u i) = ∑ j, x i * x j * (fun i j => (ip (u i)) (u j)) i j
  rw [map_sum]; congr with j; simp; /-> j : κ  ⊢ x j * (x i * (ip (u i)) (u j)) = x i * x j * (ip (u i)) (u j) -/ ring
lemma BBPS {κ : Type} [Fintype κ] {u : κ → WW X n} (h : ∀ i, u i ∈ OK w n) : PS fun i j => BB (u i) (u j) :=
  ((ipPS hw h).mul (c := (n.factorial : ℝ)⁻¹) (by positivity)).to fun i j => mul_comm _ _
omit hw in
structure FS (w : X → ℝ) (F : WW X (n + 1)) : Prop where
  ok : F ∈ OK w (n + 1)
  an : Anti F
lemma bessPS {κ J : Type} [Fintype κ] [Fintype J] [DecidableEq J] {φ : J → X → ℝ} (hφ : ∀ j, φ j ∈ Dom w) (on : ∀ i j, ip (φ i) (φ j) = dl i j)
    {u : κ → WW X (n + 1)} (h : ∀ i, u i ∈ OK w (n + 1)) : PS fun i k => ip (u i) (u k) - ∑ j, ip (an (φ j) (u i)) (an (φ j) (u k)) := by
  have o (i) : u i - ∑ j, tt 0 (φ j) (an (φ j) (u i)) ∈ OK w (n + 1) := sub_mem (h i) (sum_mem fun j _ => OK_tt (hφ j) (OK_an hw (hφ j) (h i)) 0)
  have A (i j G) (k : G ∈ OK w (n + 1)) := tt_adj hw (hφ j) (OK_an hw (hφ j) (h i)) k 0 1 (by simp)
  --> A : ∀ (i : κ) (j : J), ∀ G ∈ OK w (n + 1), (ip ((tt 0 (φ j)) ((an (φ j)) (u i)))) G = 1 * (ip ((an (φ j)) (u i))) ((an (φ j)) G)
  have e (i j) (F : WW X n) : an (φ i) (tt 0 (φ j) F) = dl i j • F := by
    ext z; /-> z : Fin n → X  ⊢ (an (φ i)) ((tt 0 (φ j)) F) z = (dl i j • F) z -/ simp [an_ap, tt_ap, ← on, ip_def, ← mul_assoc, II_mulr]
  refine (ipPS hw o).to fun i k => ?_
  --> i k : κ
  --> ⊢ (ip (u i - ∑ j, (tt 0 (φ j)) ((an (φ j)) (u i)))) (u k - ∑ j, (tt 0 (φ j)) ((an (φ j)) (u k))) = …
  rw [map_sub ip, map_sum ip, LinearMap.sub_apply, LinearMap.sum_apply]
  --> ⊢ (ip (u i)) … - ∑ d, (ip ((tt 0 (φ d)) ((an (φ d)) (u i)))) (u k - ∑ j, (tt 0 (φ j)) ((an (φ j)) (u k))) = …
  simp only [A _ _ _ (o k)]
  --> ⊢ … - ∑ x, 1 * (ip ((an (φ x)) (u i))) ((an (φ x)) …) = …
  simp [e, dl, ip_comm (u i) (tt _ _ _), A _ _ _ (h i), ip_comm (an _ (u k))]
theorem fock {ι : Type} [Fintype ι] [DecidableEq ι] {φ : ι → Bool → X → ℝ} (hφ : ∀ a s, φ a s ∈ Dom w) (on : ∀ a s b t, ip (φ a s) (φ b t) = if s = t then dl a b else 0)
    {Ψ : WW X 13} (h : FS w Ψ) : RDM (BB Ψ Ψ) (fun a b => ∑ s, BB (an (φ a s) Ψ) (an (φ b s) Ψ))
      (fun a b c d => ∑ s, ∑ t, BB (an (φ b t) (an (φ a s) Ψ)) (an (φ d t) (an (φ c s) Ψ))) := by
  have A {n} {F : WW X (n + 2)} (h : FS w F) (a s) : FS w (an (φ a s) F) := ⟨OK_an hw (hφ a s) h.1, h.2.an _⟩
  have C {n} {F : WW X (n + 1)} (h : FS w F) (a s) : FS w (cr (φ a s) F) := ⟨OK_cr (hφ a s) h.1, h.2.cr _⟩
  have L {n} {F : WW X (n + 1)} {G} (h : FS w F) (k : FS w G) (a s) := cr_adj hw (hφ a s) h.1 k.1 k.2
  --> L : ∀ {n : ℕ} {F : WW X (n + 1)} {G : WW X (n + 1 + 1)}, FS w F → FS w G → ∀ (a : ι) (s : Bool), (BB ((cr (φ a s)) F)) G = (BB F) ((an (φ a s)) G)
  have R {n} {F : WW X (n + 1)} {G} (h : FS w F) (k : FS w G) (a s) : BB G (cr (φ a s) F) = BB (an (φ a s) G) F := by rw [BB_comm, L h k, BB_comm]
  have CC {n} {F G : WW X (n + 2)} (h : FS w F) (k : FS w G) (a s b t) : BB (cr (φ a s) F) (cr (φ b t) G) =
      (if s = t then dl a b else 0) * BB F G - BB (an (φ b t) F) (an (φ a s) G) := by
    rw [L h (C k b t), car, map_sub, map_smul, on, R (A k a s) h]; /-> ⊢ (if s = t then dl a b else 0) • (BB F) G - … = (if s = t then dl a b else 0) * (BB F) G - (BB ((an (φ b t)) F)) ((an (φ a s)) G) -/ rfl
  have S (a s b t) := an_an hw (hφ a s) (hφ b t) h.1 h.2
  --> S : ∀ (a : ι) (s : Bool) (b : ι) (t : Bool), (an (φ a s)) ((an (φ b t)) Ψ) = -(an (φ b t)) ((an (φ a s)) Ψ)
  have E1 (a s b t) := L (A h b t) h a s
  --> E1 : ∀ (a : ι) (s : Bool) (b : ι) (t : Bool), (BB ((cr (φ a s)) ((an (φ b t)) Ψ))) Ψ = (BB ((an (φ b t)) Ψ)) ((an (φ a s)) Ψ)
  have E2 (a s b t) := R (A h b t) h a s
  --> E2 : ∀ (a : ι) (s : Bool) (b : ι) (t : Bool), (BB Ψ) ((cr (φ a s)) ((an (φ b t)) Ψ)) = (BB ((an (φ a s)) Ψ)) ((an (φ b t)) Ψ)
  have E3 (b t d v) := CC (A h b t) (A h d v)
  --> E3 : ∀ (b : ι) (t : Bool) (d : ι) (v : Bool) (a : ι) (s : Bool) (b_1 : ι) (t_1 : Bool), (BB ((cr (φ a s)) ((an (φ b t)) Ψ))) ((cr (φ b_1 t_1)) ((an (φ d v)) Ψ)) = (if s = t_1 then dl a b_1 else 0) * (BB ((an (φ b t)) Ψ)) ((an (φ d v)) Ψ) - (BB ((an (φ b_1 t_1)) ((an (φ b t)) Ψ))) ((an (φ a s)) ((an (φ d v)) Ψ))
  have O (i : ι × ι) (s t) := (C (A h i.2 t) i.1 s).1
  --> O : ∀ (i : ι × ι) (s t : Bool), (cr (φ i.1 s)) ((an (φ i.2 t)) Ψ) ∈ OK w (11 + 1 + 1)
  constructor
  --> ⊢ ∀ (a b : ι), ∑ s, (BB ((an (φ a s)) Ψ)) ((an (φ b s)) Ψ) = ∑ s, (BB ((an (φ b s)) Ψ)) ((an (φ a s)) Ψ)
  · intro a b; /-> a b : ι -/ simp only [BB_comm]
  --> ⊢ ∀ (a b c d : ι), … = ∑ s, ∑ t, (BB ((an (φ a t)) ((an (φ b s)) Ψ))) ((an (φ c t)) ((an (φ d s)) Ψ))
  · intro a b c d; rw [sum_comm]; congr with s; congr with t; rw [S b, S d]; /-> a b c d : ι;  s t : Bool  ⊢ (BB (-(an (φ a t)) ((an (φ b s)) Ψ))) (-(an (φ c t)) ((an (φ d s)) Ψ)) = … -/ simp
  --> ⊢ PS fun i j => i.elim (j.elim ((BB Ψ) Ψ) fun j => ∑ s, (BB ((an (φ j.1 s)) Ψ)) ((an (φ j.2 s)) Ψ)) fun i => j.elim (∑ s, (BB ((an (φ i.1 s)) Ψ)) ((an (φ i.2 s)) Ψ)) fun j => dl i.1 j.1 * ∑ s, (BB ((an (φ i.2 s)) Ψ)) ((an (φ j.2 s)) Ψ) + ∑ s, ∑ t, (BB ((an (φ j.1 t)) ((an (φ i.2 s)) Ψ))) ((an (φ j.2 t)) ((an (φ i.1 s)) Ψ))
  · refine (BBPS hw (u := fun i : Option (ι × ι) => i.elim Ψ fun i => ∑ s, cr (φ i.1 s) (an (φ i.2 s) Ψ)) ?_).to ?_
    --> ⊢ ∀ (i : Option (ι × ι)), (i.elim Ψ fun i => ∑ s, (cr (φ i.1 s)) ((an (φ i.2 s)) Ψ)) ∈ OK w 13
    · rintro (_ | i); /-> ⊢ (none.elim Ψ fun i => ∑ s, (cr (φ i.1 s)) ((an (φ i.2 s)) Ψ)) ∈ OK w 13 -/ exacts [h.1, sum_mem fun s _ => O i s s]
    --> ⊢ ∀ (i j : Option (ι × ι)), (BB (i.elim Ψ fun i => ∑ s, (cr (φ i.1 s)) ((an (φ i.2 s)) Ψ))) (j.elim Ψ fun i => ∑ s, (cr (φ i.1 s)) ((an (φ i.2 s)) Ψ)) = …
    rintro (_ | ⟨a, b⟩) (_ | ⟨c, d⟩)
    --> ⊢ (BB (none.elim Ψ …)) (none.elim Ψ …) = none.elim (none.elim ((BB Ψ) Ψ) …) fun i => none.elim … …
    · rfl
    --> c d : ι
    --> ⊢ (BB (none.elim Ψ …)) ((some (c, d)).elim Ψ …) = none.elim ((some (c, d)).elim ((BB Ψ) Ψ) …) fun i => (some (c, d)).elim … …
    · simp [E2]
    --> a b : ι
    --> ⊢ (BB ((some (a, b)).elim Ψ …)) (none.elim Ψ …) = (some (a, b)).elim (none.elim ((BB Ψ) Ψ) …) fun i => none.elim … …
    · simp [E1, BB_comm (an (φ b _) Ψ)]
    --> a b c d : ι
    --> ⊢ (BB ((some (a, b)).elim Ψ …)) ((some (c, d)).elim Ψ …) = (some (a, b)).elim ((some (c, d)).elim ((BB Ψ) Ψ) …) fun i => (some (c, d)).elim … …
    · simp [E3]; rw [S a _ d, S a _ d, S a _ d, S a _ d]; simp only [map_neg]; ring
  --> ⊢ PS fun i j => 3 * (dl i.1 j.1 * ∑ s, (BB ((an (φ i.2 s)) Ψ)) ((an (φ j.2 s)) Ψ)) - 2 * ∑ s, ∑ t, (BB ((an (φ j.1 t)) ((an (φ i.2 s)) Ψ))) ((an (φ i.1 t)) ((an (φ j.2 s)) Ψ)) - ∑ s, ∑ t, (BB ((an (φ j.1 t)) ((an (φ i.2 s)) Ψ))) ((an (φ j.2 t)) ((an (φ i.1 s)) Ψ))
  · have p1 := BBPS hw (O · true false)
    --> p1 : PS fun i j => (BB ((cr (φ i.1 true)) ((an (φ i.2 false)) Ψ))) ((cr (φ j.1 true)) ((an (φ j.2 false)) Ψ))
    have p2 := BBPS hw (O · false true)
    --> p2 : PS fun i j => (BB ((cr (φ i.1 false)) ((an (φ i.2 true)) Ψ))) ((cr (φ j.1 false)) ((an (φ j.2 true)) Ψ))
    refine (((p1.add p1).add (p2.add p2)).add (BBPS hw fun i => sub_mem (O i true true) (O i false false))).to ?_
    rintro ⟨a, b⟩ ⟨c, d⟩
    --> a b c d : ι  ⊢ (long)
    simp [E3]; rw [S a _ d, S a _ d, S a _ d, S a _ d]; simp only [map_neg]; ring
  · have p (s t) := BBPS hw fun i : ι × ι => (C (C h i.2 t) i.1 s).1
    --> p : ∀ (s t : Bool), PS fun i j => (BB ((cr (φ i.1 s)) ((cr (φ i.2 t)) Ψ))) ((cr (φ j.1 s)) ((cr (φ j.2 t)) Ψ))
    --> ⊢ (long)
    refine (((p true true).add (p true false)).add ((p false true).add (p false false))).to ?_
    rintro ⟨a, b⟩ ⟨c, d⟩
    --> a b c d : ι  ⊢ (long)
    simp only [CC (C h _ _) (C h _ _), CC h h, car, on, map_sub, map_smul, LinearMap.sub_apply, LinearMap.smul_apply, E1, E2, E3]
    simp [dl_comm c b]; ring
  --> ⊢ PS fun a c => 12 * ∑ s, (BB ((an (φ a s)) Ψ)) ((an (φ c s)) Ψ) - ∑ b, ∑ s, ∑ t, … ((an (φ b t)) ((an (φ c s)) Ψ))
  · have p (s) := bessPS hw (φ := fun j : ι × Bool => φ j.1 j.2) (fun j => hφ _ _) (by rintro ⟨a, s⟩ ⟨b, t⟩; by_cases e : s = t <;> simp [on, dl, e]) fun a => (A h a s).1
    --> p : ∀ (s : Bool), PS fun i k => (ip ((an (φ i s)) Ψ)) ((an (φ k s)) Ψ) - ∑ j, (ip ((an (φ j.1 j.2)) ((an (φ i s)) Ψ))) ((an (φ j.1 j.2)) ((an (φ k s)) Ψ))
    refine (((p true).add (p false)).mul (c := (Nat.factorial 11 : ℝ)⁻¹) (by positivity)).to fun a c => ?_
    --> a c : ι
    --> ⊢ ((ip ((an (φ a true)) Ψ)) ((an (φ c true)) Ψ) - ∑ j, (ip ((an (φ j.1 j.2)) ((an (φ a true)) Ψ))) ((an (φ j.1 j.2)) ((an (φ c true)) Ψ)) + ((ip ((an (φ a false)) Ψ)) ((an (φ c false)) Ψ) - ∑ j, (ip ((an (φ j.1 j.2)) ((an (φ a false)) Ψ))) ((an (φ j.1 j.2)) ((an (φ c false)) Ψ)))) * (↑(Nat.factorial 11))⁻¹ = …
    simp only [Fintype.sum_prod_type, Fintype.sum_bool, sum_add_distrib, BB_ap, ← mul_sum]
    norm_num [Nat.factorial]; ring
  --> ⊢ PS fun a c => 2 * (dl a c * (BB Ψ) Ψ) - ∑ s, (BB ((an (φ a s)) Ψ)) ((an (φ c s)) Ψ)
  · have p (s) := BBPS hw fun a => (C h a s).1
    --> p : ∀ (s : Bool), PS fun i j => (BB ((cr (φ i s)) Ψ)) ((cr (φ j s)) Ψ)
    refine ((p true).add (p false)).to fun a c => ?_
    --> a c : ι
    --> ⊢ (BB ((cr (φ a true)) Ψ)) ((cr (φ c true)) Ψ) + (BB ((cr (φ a false)) Ψ)) ((cr (φ c false)) Ψ) = …
    simp [CC h h, BB_comm (an (φ c _) Ψ)]; /-> ⊢ dl a c * (BB Ψ) Ψ - (BB ((an (φ a true)) Ψ)) ((an (φ c true)) Ψ) + (dl a c * (BB Ψ) Ψ - (BB ((an (φ a false)) Ψ)) ((an (φ c false)) Ψ)) = 2 * (dl a c * (BB Ψ) Ψ) - ((BB ((an (φ a true)) Ψ)) ((an (φ c true)) Ψ) + (BB ((an (φ a false)) Ψ)) ((an (φ c false)) Ψ)) -/ ring
end Fock

end MFock

section MElec
-- deps: Fock Pos
open Numerics
section Elec
variable {n : ℕ}
def en1 (V : Fn) (i : Fin n) (χ : Cf n → ℝ) := AL * KE i χ + ∫ z, V (z i) * χ z ^ 2
def en2 (i j : Fin n) (χ : Cf n → ℝ) := ∫ z, GS 3 (‖z i - z j‖ ^ 2) * χ z ^ 2
instance : (volume : Measure (Space × Space)).IsAddHaarMeasure := Measure.prod.instIsAddHaarMeasure _ _
def tp (f g : Fn) (x : Space × Space) := f x.1 * g x.2
lemma fubL {F : Cf (n + 1) → ℝ} {G : Cf n → ℝ} (hF : Integrable F) (hG : Integrable G) (h : ∀ z, G z ≤ ∫ x, F (Fin.cons x z)) : II G ≤ ∫ z, F z := by
  obtain ⟨a, b⟩ := fubX 0 hF
  --> a : Integrable (fun z => ∫ (x : Space), F (Fin.insertNth 0 x z)) volume
  --> b : ∫ (z : Fin (n + 1) → Space), F z = ∫ (z : Fin n → Space) (x : Space), F (Fin.insertNth 0 x z)
  simp only [Fin.insertNth_zero'] at a b
  --> a : Integrable (fun z => ∫ (x : Space), F (Fin.cons x z)) volume
  --> b : ∫ (z : Fin (n + 1) → Space), F z = ∫ (z : Fin n → Space) (x : Space), F (Fin.cons x z)
  rw [b, II_eq hG]; /-> ⊢ ∫ (x : Cf n), G x ≤ ∫ (z : Fin n → Space) (x : Space), F (Fin.cons x z) -/ exact integral_mono hG a h
structure Wg (w : Space → ℝ) : Prop where
  d : Dec w
  p : ∀ x, 0 < w x
lemma Wg.i {w} (h : Wg w) : Integrable fun x => w x * w x := (h.d.mul h.d).int
lemma Wg.ok {w} (h : Wg w) {ψ : Cf n → ℝ} (k : Cc ψ) : ψ ∈ OK w n := by
  have p (z : Cf n) : 0 < ∏ i, w (z i) := prod_pos fun i _ => h.p _
  have c := h.d.1
  --> c : Continuous w
  obtain ⟨C, e⟩ := (k.2.mul_right (f' := fun z => (∏ i, w (z i))⁻¹)).exists_bound_of_continuous (k.1.continuous.mul (Continuous.inv₀ (by fun_prop) fun z => (p z).ne'))
  --> C : ℝ;  e : ∀ (x : Cf n), ‖(ψ * fun z => (∏ i, w (z i))⁻¹) x‖ ≤ C
  refine ⟨k.1.continuous.measurable, C, fun z => ?_⟩
  --> z : Fin n → Space  ⊢ |ψ z| ≤ C * (fun z => ∏ i, w (z i)) z
  have := e z
  --> this : ‖(ψ * fun z => (∏ i, w (z i))⁻¹) z‖ ≤ C
  rwa [Pi.mul_apply, norm_mul, norm_inv, norm_of_nonneg (p z).le, mul_inv_le_iff₀ (p z)] at this
lemma smcons {E : Type} [NormedAddCommGroup E] [NormedSpace ℝ E] {a : E → Space} {b : E → Cf n} (h : ContDiff ℝ (⊤ : ℕ∞) a) (k : ContDiff ℝ (⊤ : ℕ∞) b) :
    ContDiff ℝ (⊤ : ℕ∞) fun x => (Fin.cons (a x) (b x) : Cf (n + 1)) := contDiff_pi.2 (Fin.cases h (contDiff_pi.1 k))
variable {ι : Type} [Fintype ι] {f : ι → Fn} {w V : Space → ℝ}
def Hyp1 (f : ι → Fn) (V : Fn) (M : ι → ι → ℝ) := ∀ u, Cc u → ∑ a, ∑ b, M a b * (ip (f a) u * ip (f b) u) ≤ AL * TT u u + PV V u u
def Hyp2 (f : ι → Fn) (X : ι → ι → ι → ι → ℝ) := ∀ h, Dec h → ∑ a, ∑ b, ∑ c, ∑ d, X a b c d * (ip (tp (f a) (f b)) h * ip (tp (f c) (f d)) h) ≤ ∫ x, KG 3 x * h x ^ 2
lemma spat1 (hw : Wg w) (hf : ∀ a, f a ∈ Dom w) (cV : Continuous V) {M} (H : Hyp1 f V M) {ψ : Cf (n + 1) → ℝ} (h : Cc ψ) :
    ∑ a, ∑ b, M a b * ip (an (f a) ψ) (an (f b) ψ) ≤ en1 V 0 ψ := by
  have o (a) := OK_an hw.i (hf a) (hw.ok h)
  --> o : ∀ (a : ι), (an (f a)) ψ ∈ OK w n
  have d1 (k) := (h.D (vv 0 k)).dec.sq.int
  --> d1 : ∀ (k : Fin 3), Integrable (fun x => (Dv (vv 0 k)) ψ x ^ 2) volume
  have d2 := (h.csq (g := fun z => V (z 0)) (by fun_prop)).int
  --> d2 : Integrable (fun x => V (x 0) * ψ x ^ 2) volume
  have d : Integrable fun z => AL * ((∑ k, Dv (vv 0 k) ψ z ^ 2) * 2⁻¹) + V (z 0) * ψ z ^ 2 := (((integrable_finset_sum _ fun k _ => d1 k).mul_const _).const_mul _).add d2
  have := fubL d (G := fun z => ∑ a, ∑ b, M a b * (an (f a) ψ z * an (f b) ψ z))
    (integrable_finset_sum _ fun a _ => integrable_finset_sum _ fun b _ => (OK_int hw.i (o a) (o b)).const_mul _) fun z => by
      --> z : Cf n
      --> ⊢ ∑ a, ∑ b, M a b * ((an (f a)) ψ z * (an (f b)) ψ z) ≤ ∫ (x : Space), AL * ((∑ k, (Dv (vv 0 k)) ψ (Fin.cons x z) ^ 2) * 2⁻¹) + V (Fin.cons x z 0) * ψ (Fin.cons x z) ^ 2
      have u : Cc fun x : Space => ψ (Fin.cons x z) := h.comp (smcons contDiff_id contDiff_const) (· 0) (by fun_prop) fun _ => rfl
      have e (k x) : Dv (vv 0 k) ψ (Fin.cons x z) = Dv (ee k) (fun x : Space => ψ (Fin.cons x z)) x :=
        (Dv_comp (A := fun x : Space => (Fin.cons x z : Cf (n + 1))) h.df u.df fun t => funext (Fin.cases (by simp [vv]) (by simp [vv]))).symm
      refine (H _ u).trans_eq ?_
      --> ⊢ ((AL * (TT fun x => ψ (Fin.cons x z)) fun x => ψ (Fin.cons x z)) + ((PV V) fun x => ψ (Fin.cons x z)) fun x => ψ (Fin.cons x z)) = …
      simp only [e, Fin.cons_zero]
      --> ⊢ … = ∫ (x : Space), AL * ((∑ x_1, (Dv (ee x_1)) (fun x => ψ (Fin.cons x z)) x ^ 2) * 2⁻¹) + V x * ψ (Fin.cons x z) ^ 2
      rw [← II_eq]
      --> ⊢ … = II fun x => …
      · simp only [II_add, II_mul, II_mulr, II_sum, TT_def, PV_def, ip_def, sq, div_eq_mul_inv]
      --> ⊢ Integrable (fun x => …) volume
      exact (((integrable_finset_sum _ fun k _ => (u.D _).dec.sq.int).mul_const _).const_mul _).add (u.csq cV).int
  --> this : (II fun z => ∑ a, ∑ b, M a b * ((an (f a)) ψ z * (an (f b)) ψ z)) ≤ ∫ (z : Cf (n + 1)), AL * ((∑ k, (Dv (vv 0 k)) ψ z ^ 2) * 2⁻¹) + V (z 0) * ψ z ^ 2
  rw [← II_eq d] at this
  --> this : … ≤ II fun z => …
  simpa only [II_add, II_mul, II_mulr, II_sum, ip_def, en1, KE, II_eq (d1 _), II_eq d2, div_eq_mul_inv] using this
lemma spat2 (hw : Wg w) (hf : ∀ a, f a ∈ Dom w) (cf : ∀ a, Continuous (f a)) {X} (H : Hyp2 f X) {ψ : Cf (n + 2) → ℝ} (h : Cc ψ) :
    ∑ a, ∑ b, ∑ c, ∑ d, X a b c d * ip (an (f b) (an (f a) ψ)) (an (f d) (an (f c) ψ)) ≤ en2 0 1 ψ := by
  have o (a) := OK_an hw.i (hf a) (hw.ok h)
  --> o : ∀ (a : ι), (an (f a)) ψ ∈ OK w (n + 1)
  have o2 (a b) := OK_an hw.i (hf b) (o a)
  --> o2 : ∀ (a b : ι), (an (f b)) ((an (f a)) ψ) ∈ OK w n
  obtain ⟨d, e⟩ := fubX 0 (h.csq (g := fun z => GS 3 (‖z 0 - z 1‖ ^ 2)) (by fun_prop)).int
  --> d : Integrable (fun z => ∫ (x : Space), GS 3 (‖Fin.insertNth 0 x z 0 - Fin.insertNth 0 x z 1‖ ^ 2) * ψ (Fin.insertNth 0 x z) ^ 2) volume
  --> e : ∫ (z : Fin (n + 1 + 1) → Space), GS 3 (‖z 0 - z 1‖ ^ 2) * ψ z ^ 2 = ∫ (z : Fin (n + 1) → Space) (x : Space), GS 3 (‖Fin.insertNth 0 x z 0 - Fin.insertNth 0 x z 1‖ ^ 2) * ψ (Fin.insertNth 0 x z) ^ 2
  simp only [Fin.insertNth_zero'] at d e
  --> d : Integrable (fun z => ∫ (x : Space), GS 3 (‖Fin.cons x z 0 - Fin.cons x z 1‖ ^ 2) * ψ (Fin.cons x z) ^ 2) volume
  --> e : … = ∫ (z : Fin (n + 1) → Space) (x : Space), GS 3 (‖Fin.cons x z 0 - Fin.cons x z 1‖ ^ 2) * ψ (Fin.cons x z) ^ 2
  have := fubL d (G := fun z => ∑ a, ∑ b, ∑ c, ∑ d, X a b c d * (an (f b) (an (f a) ψ) z * an (f d) (an (f c) ψ) z))
    (by iterate 4 refine integrable_finset_sum _ fun _ _ => ?_
        --> x✝⁷ : ι;  x✝⁶ : x✝⁷ ∈ univ;  x✝⁵ : ι;  x✝⁴ : x✝⁵ ∈ univ;  x✝³ : ι;  x✝² : x✝³ ∈ univ;  x✝¹ : ι
        --> x✝ : x✝¹ ∈ univ
        --> ⊢ Integrable (fun z => X x✝⁷ x✝⁵ x✝³ x✝¹ * ((an (f x✝⁵)) ((an (f x✝⁷)) ψ) z * (an (f x✝¹)) ((an (f x✝³)) ψ) z)) volume
        exact (OK_int hw.i (o2 _ _) (o2 _ _)).const_mul _) fun z => by
      --> z : Cf n
      --> ⊢ ∑ a, ∑ b, ∑ c, ∑ d, X a b c d * ((an (f b)) ((an (f a)) ψ) z * (an (f d)) ((an (f c)) ψ) z) ≤ ∫ (x : Space) (x_1 : Space), GS 3 (‖Fin.cons x_1 (Fin.cons x z) 0 - Fin.cons x_1 (Fin.cons x z) 1‖ ^ 2) * ψ (Fin.cons x_1 (Fin.cons x z)) ^ 2
      have u : Cc fun x : Space × Space => ψ (Fin.cons x.1 (Fin.cons x.2 z)) :=
        h.comp (smcons contDiff_fst (smcons contDiff_snd contDiff_const)) (fun r => (r 0, r 1)) (by fun_prop) fun _ => rfl
      have e (a b) : an (f b) (an (f a) ψ) z = ip (tp (f a) (f b)) fun x => ψ (Fin.cons x.1 (Fin.cons x.2 z)) := by
        have i := (u.cmul (g := tp (f a) (f b)) (((cf a).comp continuous_fst).mul ((cf b).comp continuous_snd))).int
        --> i : Integrable (fun x => tp (f a) (f b) x * ψ (Fin.cons x.1 (Fin.cons x.2 z))) volume
        rw [an_eq hw.i (hf b) (o a), ip_def, II_eq i]
        --> ⊢ ∫ (x : Space), f b x * (an (f a)) ψ (Fin.cons x z) = ∫ (x : Space × Space), tp (f a) (f b) x * ψ (Fin.cons x.1 (Fin.cons x.2 z))
        refine Eq.trans ?_ (integral_prod_symm _ i).symm
        --> ⊢ … = ∫ (y : Space) (x : Space), tp (f a) (f b) (x, y) * ψ (Fin.cons (x, y).1 (Fin.cons (x, y).2 z))
        simp only [an_eq hw.i (hf a) (hw.ok h), ← integral_const_mul, tp]
        --> ⊢ ∫ (x : Space) (a_1 : Space), f b x * (f a a_1 * ψ (Fin.cons a_1 (Fin.cons x z))) = ∫ (y : Space) (x : Space), f a x * f b y * ψ (Fin.cons x (Fin.cons y z))
        congr! 4; /-> x✝¹ x✝ : Space  ⊢ f b x✝¹ * (f a x✝ * ψ (Fin.cons x✝ (Fin.cons x✝¹ z))) = f a x✝ * f b x✝¹ * ψ (Fin.cons x✝ (Fin.cons x✝¹ z)) -/ ring
      simp only [e]
      --> ⊢ ∑ x, ∑ x_1, ∑ x_2, ∑ x_3, X x x_1 x_2 x_3 * (((ip (tp (f x) (f x_1))) fun x => ψ (Fin.cons x.1 (Fin.cons x.2 z))) * (ip (tp (f x_2) (f x_3))) fun x => ψ (Fin.cons x.1 (Fin.cons x.2 z))) ≤ …
      exact (H _ u.dec).trans_eq (integral_prod_symm _ (u.csq (g := KG 3) (by unfold KG; fun_prop)).int)
  --> this : (II fun z => ∑ a, ∑ b, ∑ c, ∑ d, X a b c d * ((an (f b)) ((an (f a)) ψ) z * (an (f d)) ((an (f c)) ψ) z)) ≤ ∫ (z : Cf (n + 1)) (x : Space), GS 3 (‖Fin.cons x z 0 - Fin.cons x z 1‖ ^ 2) * ψ (Fin.cons x z) ^ 2
  rw [← e] at this
  --> this : … ≤ ∫ (z : Fin (n + 1 + 1) → Space), GS 3 (‖z 0 - z 1‖ ^ 2) * ψ z ^ 2
  simpa only [II_mul, II_sum, ip_def, en2] using this
instance : MeasureSpace Bool := ⟨Measure.count⟩
instance : IsFiniteMeasure (volume : Measure Bool) := inferInstanceAs (IsFiniteMeasure Measure.count)
lemma volB (b : Bool) : volume ({b} : Set Bool) = 1 := Measure.count_singleton b
def sp (s : Fin n → Bool) (F : WW (Space × Bool) n) : Cf n → ℝ := fun r => F fun i => (r i, s i)
def so (f : Fn) (σ : Bool) (x : Space × Bool) : ℝ := if x.2 = σ then f x.1 else 0
lemma sp_ok {F} (h : F ∈ OK (fun x : Space × Bool => w x.1) n) (s) : sp s F ∈ OK w n := by
  obtain ⟨m, C, h⟩ := h
  --> m : Measurable F;  C : ℝ
  --> h : ∀ (x : Fin n → Space × Bool), |F x| ≤ C * (fun z => ∏ i, (fun x => w x.1) (z i)) x
  exact ⟨m.comp (by fun_prop), C, fun r => h _⟩
lemma Wg.j (h : Wg w) : Integrable fun x : Space × Bool => w x.1 * w x.1 := h.i.comp_fst volume
lemma so_ok {f : Fn} (h : f ∈ Dom w) (σ) : so f σ ∈ Dom fun x : Space × Bool => w x.1 := by
  obtain ⟨m, C, h⟩ := h
  --> m : Measurable f;  C : ℝ;  h : ∀ (x : Space), |f x| ≤ C * w x
  refine ⟨Measurable.ite (measurable_snd (measurableSet_singleton σ)) (m.comp measurable_fst) measurable_const, C, fun x => le_trans ?_ (h x.1)⟩
  --> x : Space × Bool  ⊢ |so f σ x| ≤ |f x.1|
  unfold so; /-> ⊢ |if x.2 = σ then f x.1 else 0| ≤ |f x.1| -/ split_ifs <;> simp
lemma so_ip (hw : Wg w) {f : Fn} (h : f ∈ Dom w) (σ) {g} (k : g ∈ Dom fun x : Space × Bool => w x.1) : ip (so f σ) g = ∫ x, f x * g (x, σ) := by
  have i := Dom_int hw.j (so_ok h σ) k
  --> i : Integrable (fun x => so f σ x * g x) volume
  rw [ip_def, II_eq i]
  --> ⊢ ∫ (x : Space × Bool), so f σ x * g x = ∫ (x : Space), f x * g (x, σ)
  refine (integral_prod_symm _ i).trans ?_
  --> ⊢ ∫ (y : Bool) (x : Space), so f σ (x, y) * g (x, y) = ∫ (x : Space), f x * g (x, σ)
  rw [integral_fintype Integrable.of_finite]
  --> ⊢ ∑ x, volume.real {x} • ∫ (x_1 : Space), so f σ (x_1, x) * g (x_1, x) = ∫ (x : Space), f x * g (x, σ)
  cases σ <;> simp [so, Measure.real, volB]
lemma sp_ip (hw : Wg w) {F G} (h : F ∈ OK (fun x : Space × Bool => w x.1) n) (k : G ∈ OK (fun x : Space × Bool => w x.1) n) : ip F G = ∑ s, ip (sp s F) (sp s G) := by
  have i := OK_int hw.j h k
  --> i : Integrable (fun z => F z * G z) volume
  have m := (volume_measurePreserving_arrowProdEquivProdArrow Space Bool (Fin n)).symm
  --> m : MeasurePreserving (⇑(MeasurableEquiv.arrowProdEquivProdArrow Space Bool (Fin n)).symm) volume volume
  simp only [ip_def, II_eq i, II_eq (OK_int hw.i (sp_ok h _) (sp_ok k _))]
  --> ⊢ ∫ (x : Fin n → Space × Bool), F x * G x = ∑ s, ∫ (x : Fin n → Space), sp s F x * sp s G x
  rw [← m.integral_comp']
  --> ⊢ ∫ (x : (Fin n → Space) × (Fin n → Bool)), F ((MeasurableEquiv.arrowProdEquivProdArrow Space Bool (Fin n)).symm x) * G ((MeasurableEquiv.arrowProdEquivProdArrow Space Bool (Fin n)).symm x) ∂volume = …
  refine (integral_prod_symm _ (m.integrable_comp_of_integrable i)).trans ?_
  --> ⊢ ∫ (y : Fin n → Bool) (x : Fin n → Space), ((fun z => F z * G z) ∘ ⇑…) (x, y) = …
  rw [integral_fintype Integrable.of_finite]
  --> ⊢ ∑ x, volume.real {x} • ∫ (x_1 : Fin n → Space), … (x_1, x) = …
  refine sum_congr rfl fun s _ => ?_
  --> s : Fin n → Bool;  x✝ : s ∈ univ  ⊢ volume.real {s} • ∫ (x : Fin n → Space), … (x, s) = …
  rw [Measure.real, volume_pi, Measure.pi_singleton]
  --> ⊢ (∏ i, volume {s i}).toReal • … = …
  simp only [volB, prod_const_one, ENNReal.toReal_one, one_smul]; /-> ⊢ ∫ (x : Fin n → Space), ((fun z => F z * G z) ∘ ⇑(MeasurableEquiv.arrowProdEquivProdArrow Space Bool (Fin n)).symm) (x, s) = ∫ (x : Fin n → Space), sp s F x * sp s G x -/ rfl
lemma sp_an (hw : Wg w) {f : Fn} (hf : f ∈ Dom w) {F} (h : F ∈ OK (fun x : Space × Bool => w x.1) (n + 1)) (σ s) : sp s (an (so f σ) F) = an f (sp (Fin.cons σ s) F) := by
  ext z
  --> z : Cf n  ⊢ sp s ((an (so f σ)) F) z = (an f) (sp (Fin.cons σ s) F) z
  rw [an_eq hw.i hf (sp_ok h _), sp, an_ap, so_ip hw hf σ (OK_sec h _)]
  --> ⊢ ∫ (x : Space), f x * F (Fin.cons (x, σ) fun i => (z i, s i)) = ∫ (x : Space), f x * sp (Fin.cons σ s) F (Fin.cons x z)
  congr! 3 with x
  --> x : Space  ⊢ F (Fin.cons (x, σ) fun i => (z i, s i)) = sp (Fin.cons σ s) F (Fin.cons x z)
  exact congrArg F (funext (Fin.cases rfl fun _ => rfl))
lemma sumcons (F : (Fin (n + 1) → Bool) → ℝ) : ∑ s, F s = ∑ σ, ∑ s, F (Fin.cons σ s) := by
  rw [← Equiv.sum_comp (Fin.consEquiv fun _ => Bool), Fintype.sum_prod_type]; rfl
def sgR (σ : Equiv.Perm (Fin n)) : ℝ := (Equiv.Perm.sign σ : ℤ)
lemma sgR_mul (a b : Equiv.Perm (Fin n)) : sgR (a * b) = sgR a * sgR b := by simp [sgR]
lemma sgR_sq (a : Equiv.Perm (Fin n)) : sgR a ^ 2 = 1 := by unfold sgR; rcases Int.units_eq_one_or (Equiv.Perm.sign a) with h | h <;> simp [h]
def pm (σ : Equiv.Perm (Fin n)) (χ : Cf n → ℝ) : Cf n → ℝ := fun z => χ (z ∘ σ)
lemma Cc.pm {χ : Cf n → ℝ} (h : Cc χ) (σ) : Cc (pm σ χ) :=
  h.comp (A := fun (z : Cf n) i => z (σ i)) (by fun_prop) (fun z i => z (σ.symm i)) (by fun_prop) (by simp)
lemma Cc.sml {χ : Cf n → ℝ} (h : Cc χ) (c : ℝ) : Cc (c • χ) := ⟨h.1.const_smul c, h.2.smul_left (f := fun _ => c)⟩
lemma intpm (σ : Equiv.Perm (Fin n)) (F : Cf n → ℝ) : ∫ z : Cf n, F (z ∘ σ) = ∫ z, F z :=
  (volume_measurePreserving_piCongrLeft (fun _ => Space) σ).symm.integral_comp' F
lemma stabA {s : Fin n → Bool} {χ : Cf n → ℝ} (h : ∀ i j, i ≠ j → s i = s j → ∀ x, χ (x ∘ Equiv.swap i j) = -χ x) (σ : Equiv.Perm (Fin n)) (e : ∀ i, s (σ i) = s i) (z : Cf n) : χ (z ∘ σ) = sgR σ * χ z := by
  induction' hk : σ.support.card using Nat.strong_induction_on with k ih generalizing σ z
  --> k : ℕ
  --> ih : ∀ m < k, ∀ (σ : Equiv.Perm (Fin n)), (∀ (i : Fin n), s (σ i) = s i) → ∀ (z : Cf n), #σ.support = m → χ (z ∘ ⇑σ) = sgR σ * χ z
  --> hk : #σ.support = k
  by_cases o : ∀ i, σ i = i
  --> o : ∀ (i : Fin n), σ i = i
  · obtain rfl : σ = 1 := Equiv.ext o
    --> ⊢ χ (z ∘ ⇑1) = sgR 1 * χ z
    simp [sgR]
  --> o : ¬∀ (i : Fin n), σ i = i
  obtain ⟨i, o⟩ := not_forall.1 o
  --> i : Fin n;  o : ¬σ i = i
  have := ih _ (hk ▸ Equiv.Perm.card_support_swap_mul o) (Equiv.swap i (σ i) * σ) (fun j => by
    --> j : Fin n  ⊢ s ((Equiv.swap i (σ i) * σ) j) = s j
    rw [Equiv.Perm.mul_apply, Equiv.apply_swap_eq_self (e i).symm, e]) (z ∘ Equiv.swap i (σ i)) rfl
  --> this : χ ((z ∘ ⇑(Equiv.swap i (σ i))) ∘ ⇑(Equiv.swap i (σ i) * σ)) = sgR (Equiv.swap i (σ i) * σ) * χ (z ∘ ⇑(Equiv.swap i (σ i)))
  rw [h _ _ (Ne.symm o) (e i).symm] at this
  --> this : χ ((z ∘ ⇑(Equiv.swap i (σ i))) ∘ ⇑(Equiv.swap i (σ i) * σ)) = sgR (Equiv.swap i (σ i) * σ) * -χ z
  simpa [Function.comp_def, sgR, Ne.symm o] using this
lemma spinA {t : Fin (n + 1) → Bool} {χ : Cf (n + 1) → ℝ} (c : Cc χ) (hw : Wg w) (h : ∀ i j, i ≠ j → t i = t j → ∀ x, χ (x ∘ Equiv.swap i j) = -χ x) :
    ∃ Ψ : WW (Space × Bool) (n + 1), FS (fun x => w x.1) Ψ ∧ (∀ s, Cc (sp s Ψ)) ∧ ∀ q : (Cf (n + 1) → ℝ) → ℝ, (∀ (c : ℝ) ψ, q (c • ψ) = c ^ 2 * q ψ) → 0 ≤ ∑ s, q (sp s Ψ) → 0 ≤ ∑ σ, q (pm σ χ) := by
  let Φ (z : Fin (n + 1) → Space × Bool) := if (fun i => (z i).2) = t then χ (fun i => (z i).1) else 0
  let Ψ : WW (Space × Bool) (n + 1) := ∑ σ : Equiv.Perm (Fin (n + 1)), sgR σ • fun z => Φ (z ∘ σ)
  let S (s : Fin (n + 1) → Bool) := univ.filter fun σ : Equiv.Perm (Fin (n + 1)) => s ∘ σ = t
  have mS (s σ) : σ ∈ S s ↔ ∀ i, s (σ i) = t i := by simp [S, funext_iff]
  have e (s) : sp s Ψ = ∑ σ ∈ S s, sgR σ • pm σ χ := by
    ext z; simp only [sp, Ψ, Finset.sum_apply]
    --> z : Cf (n + 1)
    --> ⊢ (∑ c, (sgR c • fun z => Φ (z ∘ ⇑c)) fun i => (z i, s i)) = ∑ c ∈ S s, (sgR c • pm c χ) z
    simp only [S, sum_filter, Φ, Pi.smul_apply, smul_ite, smul_zero]; /-> ⊢ (∑ x, if (fun i => (((fun i => (z i, s i)) ∘ ⇑x) i).2) = t then sgR x • χ fun i => (((fun i => (z i, s i)) ∘ ⇑x) i).1 else 0) = ∑ a, if s ∘ ⇑a = t then sgR a • pm a χ z else 0 -/ rfl
  have k (s σ) (m : σ ∈ S s) : sp s Ψ = ((S s).card * sgR σ) • pm σ χ := by
    rw [e, mul_smul, Nat.cast_smul_eq_nsmul, ← sum_const]
    --> ⊢ ∑ σ ∈ S s, sgR σ • pm σ χ = ∑ _x ∈ S s, sgR σ • pm σ χ
    refine sum_congr rfl fun τ l => funext fun z => ?_
    --> τ : Equiv.Perm (Fin (n + 1));  l : τ ∈ S s;  z : Cf (n + 1)
    --> ⊢ (sgR τ • pm τ χ) z = (sgR σ • pm σ χ) z
    obtain ⟨ρ, rfl⟩ := mul_left_surjective σ τ
    --> ρ : Equiv.Perm (Fin (n + 1));  l : (fun x => σ * x) ρ ∈ S s
    --> ⊢ (sgR ((fun x => σ * x) ρ) • pm ((fun x => σ * x) ρ) χ) z = (sgR σ • pm σ χ) z
    have : pm (σ * ρ) χ z = sgR ρ * pm σ χ z := stabA h ρ (fun i => ((mS _ _).1 m _).symm.trans ((mS _ _).1 l i)) (z ∘ σ)
    simp only [Pi.smul_apply, smul_eq_mul, this, sgR_mul]
    --> ⊢ sgR σ * sgR ρ * (sgR ρ * pm σ χ z) = sgR σ * pm σ χ z
    linear_combination sgR σ * pm σ χ z * sgR_sq ρ
  have K (s σ) (m : σ ∈ S s) : (S t).card = (S s).card := card_equiv (Equiv.mulLeft σ) fun ρ => by simp [mS, (mS _ _).1 m]
  refine ⟨Ψ, ⟨Submodule.sum_mem _ fun σ _ => Submodule.smul_mem _ _ ?_, fun i x z => ?_⟩, fun s => ?_, fun q hq p => ?_⟩
  --> σ : Equiv.Perm (Fin (n + 1));  x✝ : σ ∈ univ  ⊢ (fun z => Φ (z ∘ ⇑σ)) ∈ OK (fun x => w x.1) (n + 1)
  · obtain ⟨m, C, b⟩ := hw.ok c
    --> m : Measurable χ;  C : ℝ;  b : ∀ (x : Fin (n + 1) → Space), |χ x| ≤ C * (fun z => ∏ i, w (z i)) x
    refine ⟨Measurable.ite (measurableSet_eq_fun (by simp only [Function.comp]; fun_prop) measurable_const) (m.comp (by simp only [Function.comp]; fun_prop)) measurable_const, C, fun z => ?_⟩
    --> z : Fin (n + 1) → Space × Bool
    --> ⊢ |(fun z => Φ (z ∘ ⇑σ)) z| ≤ C * (fun z => ∏ i, (fun x => w x.1) (z i)) z
    beta_reduce; rw [← Equiv.prod_comp σ]
    --> ⊢ |Φ (z ∘ ⇑σ)| ≤ C * ∏ i, w (z (σ i)).1
    refine le_trans ?_ (b fun i => (z (σ i)).1)
    --> ⊢ |Φ (z ∘ ⇑σ)| ≤ |χ fun i => (z (σ i)).1|
    simp only [Φ]; /-> ⊢ |if (fun i => ((z ∘ ⇑σ) i).2) = t then χ fun i => ((z ∘ ⇑σ) i).1 else 0| ≤ |χ fun i => (z (σ i)).1| -/ split_ifs <;> simp
  --> i : Fin (n + 1);  x : Space × Bool;  z : Fin n → Space × Bool
  --> ⊢ Ψ (i.insertNth x z) = (-1) ^ ↑i * Ψ (Fin.cons x z)
  · simp only [Ψ, Finset.sum_apply, mul_sum, ← Fin.cons_comp_cycleRange]
    --> ⊢ ∑ c, (sgR c • fun z => Φ (z ∘ ⇑c)) (Fin.cons x z ∘ ⇑i.cycleRange) = ∑ i_1, (-1) ^ ↑i * (sgR i_1 • fun z => Φ (z ∘ ⇑i_1)) (Fin.cons x z)
    refine Fintype.sum_equiv (Equiv.mulLeft i.cycleRange) _ _ fun σ => ?_
    --> σ : Equiv.Perm (Fin (n + 1))
    --> ⊢ (sgR σ • fun z => Φ (z ∘ ⇑σ)) (Fin.cons x z ∘ ⇑i.cycleRange) = (-1) ^ ↑i * (sgR ((Equiv.mulLeft i.cycleRange) σ) • fun z => Φ (z ∘ ⇑((Equiv.mulLeft i.cycleRange) σ))) (Fin.cons x z)
    have : (-1 : ℝ) ^ (i : ℕ) = sgR i.cycleRange := by simp [sgR]
    simp only [this, Equiv.coe_mulLeft, sgR_mul, Pi.smul_apply, smul_eq_mul, ← mul_assoc, ← sq, sgR_sq, one_mul]; /-> ⊢ sgR σ * Φ ((Fin.cons x z ∘ ⇑i.cycleRange) ∘ ⇑σ) = sgR σ * Φ (Fin.cons x z ∘ ⇑(i.cycleRange * σ)) -/ rfl
  --> s : Fin (n + 1) → Bool  ⊢ Cc (sp s Ψ)
  · obtain o | ⟨σ, m⟩ := (S s).eq_empty_or_nonempty
    --> o : S s = ∅
    · simpa [e, o] using c.sml 0
    --> σ : Equiv.Perm (Fin (n + 1));  m : σ ∈ S s
    rw [k s σ m]; /-> ⊢ Cc ((↑(#(S s)) * sgR σ) • pm σ χ) -/ exact (c.pm σ).sml _
  --> q : (Cf (n + 1) → ℝ) → ℝ;  hq : ∀ (c : ℝ) (ψ : Cf (n + 1) → ℝ), q (c • ψ) = c ^ 2 * q ψ
  --> p : 0 ≤ ∑ s, q (sp s Ψ)
  have E (s) : q (sp s Ψ) = (S t).card * ∑ σ ∈ S s, q (pm σ χ) := by
    obtain o | ⟨σ, m⟩ := (S s).eq_empty_or_nonempty
    --> o : S s = ∅
    · simpa [e, o] using hq 0 0
    --> σ : Equiv.Perm (Fin (n + 1));  m : σ ∈ S s
    have p : ((S s).card : ℝ) ≠ 0 := Nat.cast_ne_zero.2 (card_ne_zero_of_mem m)
    apply mul_left_cancel₀ p
    --> ⊢ ↑(#(S s)) * q (sp s Ψ) = ↑(#(S s)) * (↑(#(S t)) * ∑ σ ∈ S s, q (pm σ χ))
    rw [K s σ m, ← mul_assoc, mul_sum, ← nsmul_eq_mul, ← sum_const]
    --> ⊢ ∑ _x ∈ S s, q (sp s Ψ) = ∑ i ∈ S s, ↑(#(S s)) * ↑(#(S s)) * q (pm i χ)
    exact sum_congr rfl fun σ m => by rw [k s σ m, hq, mul_pow, sgR_sq]; /-> m✝ : σ✝ ∈ S s  ⊢ ↑(#(S s)) ^ 2 * 1 * q (pm σ χ) = ↑(#(S s)) * ↑(#(S s)) * q (pm σ χ) -/ ring
  simp only [E, ← mul_sum] at p
  --> p : 0 ≤ ↑(#(S t)) * ∑ i, ∑ σ ∈ S i, q (pm σ χ)
  refine (nonneg_of_mul_nonneg_right p (Nat.cast_pos.2 (card_pos.2 ⟨1, by simp [mS]⟩))).trans_eq ?_
  --> ⊢ ∑ i, ∑ σ ∈ S i, q (pm σ χ) = ∑ σ, q (pm σ χ)
  simp only [S, sum_filter, ← Equiv.eq_comp_symm]
  --> ⊢ (∑ x, ∑ a, if x = t ∘ ⇑(Equiv.symm a) then q (pm a χ) else 0) = ∑ σ, q (pm σ χ)
  rw [sum_comm]; /-> ⊢ (∑ y, ∑ x, if x = t ∘ ⇑(Equiv.symm y) then q (pm y χ) else 0) = ∑ σ, q (pm σ χ) -/ simp
lemma pairA (B : Fin (n + 2) → Fin (n + 2) → ℝ) (h : 0 ≤ ∑ σ : Equiv.Perm (Fin (n + 2)), B (σ 0) (σ 1)) : 0 ≤ ∑ i, (∑ j, B i j - B i i) := by
  have : 0 ≤ ∑ σ : Equiv.Perm (Fin (n + 2)), ∑ i, ∑ j ∈ univ.erase i, B (σ i) (σ j) := by
    rw [sum_comm]; refine sum_nonneg fun i _ => ?_
    --> i : Fin (n + 2);  x✝ : i ∈ univ  ⊢ 0 ≤ ∑ x, ∑ j ∈ univ.erase i, B (x i) (x j)
    rw [sum_comm]; refine sum_nonneg fun j m => h.trans_eq (Eq.symm ?_)
    --> j : Fin (n + 2);  m : j ∈ univ.erase i  ⊢ ∑ x, B (x i) (x j) = ∑ σ, B (σ 0) (σ 1)
    refine Fintype.sum_equiv (Equiv.mulRight (Equiv.swap 0 i * Equiv.swap 1 (Equiv.swap 0 i j))) _ _ fun σ => ?_
    --> σ : Equiv.Perm (Fin (n + 2))
    --> ⊢ B (σ i) (σ j) = B (((Equiv.mulRight (Equiv.swap 0 i * Equiv.swap 1 ((Equiv.swap 0 i) j))) σ) 0) (((Equiv.mulRight (Equiv.swap 0 i * Equiv.swap 1 ((Equiv.swap 0 i) j))) σ) 1)
    have : Equiv.swap 1 (Equiv.swap 0 i j) 0 = 0 := Equiv.swap_apply_of_ne_of_ne (by simp) (by
      --> ⊢ 0 ≠ (Equiv.swap 0 i) j
      rw [ne_comm, Ne, Equiv.swap_apply_eq_iff]; /-> ⊢ ¬j = (Equiv.swap 0 i) 0 -/ simpa using m)
    simp [this]
  have e (σ : Equiv.Perm (Fin (n + 2))) : ∑ i, ∑ j ∈ univ.erase i, B (σ i) (σ j) = ∑ i, (∑ j, B i j - B i i) :=
    Fintype.sum_equiv σ _ _ fun i => by rw [sum_erase_eq_sub (mem_univ i), Equiv.sum_comp σ]
  simp only [e, sum_const, nsmul_eq_mul] at this
  --> this : 0 ≤ ↑(#univ) * ∑ i, (∑ j, B i j - B i i)
  exact nonneg_of_mul_nonneg_right this (Nat.cast_pos.2 univ_nonempty.card_pos)
lemma spinB (cV : Continuous V) {χ : Cf (n + 2) → ℝ} (c : Cc χ) (a b E : ℝ) (h : 0 ≤ ∑ σ, (en1 V 0 (pm σ χ) * a + en2 0 1 (pm σ χ) / 2 - E * (∫ z, pm σ χ z ^ 2) * b)) :
    (n + 2) * (n + 1) * (E * (∫ z, χ z ^ 2) * b) ≤ (n + 1) * (∑ i, en1 V i χ) * a + ∑ i, ∑ j ∈ Iio i, en2 i j χ := by
  have := pairA (fun i j => en1 V i χ * a + en2 i j χ / 2 - E * (∫ z, χ z ^ 2) * b) (h.trans_eq (Fintype.sum_equiv (Equiv.inv _) _ _ fun σ => by
    --> σ : Equiv.Perm (Fin (n + 2))
    --> ⊢ en1 V 0 (pm σ χ) * a + en2 0 1 (pm σ χ) / 2 - (E * ∫ (z : Cf (n + 2)), pm σ χ z ^ 2) * b = en1 V (((Equiv.inv (Equiv.Perm (Fin (n + 2)))) σ) 0) χ * a + en2 (((Equiv.inv (Equiv.Perm (Fin (n + 2)))) σ) 0) (((Equiv.inv (Equiv.Perm (Fin (n + 2)))) σ) 1) χ / 2 - (E * ∫ (z : Cf (n + 2)), χ z ^ 2) * b
    have e (k z) : Dv (vv 0 k) (pm σ χ) z = Dv (vv (σ.symm 0) k) χ (z ∘ σ) :=
      Dv_comp (A := fun z : Cf (n + 2) => z ∘ σ) c.df (c.pm σ).df fun t => funext fun i => by simp [vv, Pi.single_apply, Equiv.eq_symm_apply]
    simp only [en1, en2, KE, e]
    congr 3
    --> ⊢ AL * ((∑ x, ∫ (x_1 : Cf (n + 2)), (Dv (vv ((Equiv.symm σ) 0) x)) χ (x_1 ∘ ⇑σ) ^ 2) / 2) + ∫ (z : Cf (n + 2)), V (z 0) * pm σ χ z ^ 2 = AL * ((∑ k, ∫ (x : Cf (n + 2)), (Dv (vv … k)) χ x ^ 2) / 2) + ∫ (z : Cf (n + 2)), V (z …) * χ z ^ 2
    · congr 1
      --> ⊢ AL * ((∑ x, ∫ (x_1 : Cf (n + 2)), (Dv (vv ((Equiv.symm σ) 0) x)) χ (x_1 ∘ ⇑σ) ^ 2) / 2) = AL * ((∑ k, ∫ (x : Cf (n + 2)), (Dv (vv (((Equiv.inv (Equiv.Perm (Fin (n + 2)))) σ) 0) k)) χ x ^ 2) / 2)
      · congr! 3; /-> x✝ : Fin 3;  a✝ : x✝ ∈ univ  ⊢ ∫ (x : Cf (n + 2)), (Dv (vv ((Equiv.symm σ) 0) x✝)) χ (x ∘ ⇑σ) ^ 2 = ∫ (x : Cf (n + 2)), (Dv (vv … x✝)) χ x ^ 2 -/ exact intpm σ fun z => Dv _ χ z ^ 2
      --> ⊢ ∫ (z : Cf (n + 2)), V (z 0) * pm σ χ z ^ 2 = ∫ (z : Cf (n + 2)), V (z (((Equiv.inv (Equiv.Perm (Fin (n + 2)))) σ) 0)) * χ z ^ 2
      symm; rw [← intpm σ]; /-> ⊢ ∫ (z : Cf (n + 2)), V ((z ∘ ⇑σ) …) * χ (z ∘ ⇑σ) ^ 2 = ∫ (z : Cf (n + 2)), V (z 0) * pm σ χ z ^ 2 -/ simp [pm]
    --> ⊢ ∫ (z : Cf (n + 2)), GS 3 (‖z 0 - z 1‖ ^ 2) * pm σ χ z ^ 2 = ∫ (z : Cf (n + 2)), GS 3 (‖z … - z …‖ ^ 2) * χ z ^ 2
    · symm; rw [← intpm σ]; /-> ⊢ ∫ (z : Cf (n + 2)), GS 3 (‖(z ∘ ⇑σ) … - (z ∘ ⇑σ) …‖ ^ 2) * χ (z ∘ ⇑σ) ^ 2 = ∫ (z : Cf (n + 2)), GS 3 (‖z 0 - z 1‖ ^ 2) * pm σ χ z ^ 2 -/ simp [pm]
    --> ⊢ ∫ (z : Cf (n + 2)), pm σ χ z ^ 2 = ∫ (z : Cf (n + 2)), χ z ^ 2
    exact intpm σ fun z => χ z ^ 2))
  --> this : 0 ≤ ∑ i, (∑ j, (en1 V i χ * a + en2 i j χ / 2 - (E * ∫ (z : Cf (n + 2)), χ z ^ 2) * b) - (en1 V i χ * a + en2 i i χ / 2 - (E * ∫ (z : Cf (n + 2)), χ z ^ 2) * b))
  rw [halfs _ fun i j => by simp only [en2, norm_sub_rev]]
  --> ⊢ … ≤ ((↑n + 1) * ∑ i, en1 V i χ) * a + (∑ i, ∑ j, en2 i j χ - ∑ i, en2 i i χ) / 2
  simp only [sum_sub_distrib, sum_add_distrib, sum_const, card_univ, Fintype.card_fin, nsmul_eq_mul, ← mul_sum, ← sum_mul, ← sum_div] at this
  --> this : 0 ≤ ↑(n + 2) * ((∑ i, en1 V i χ) * a) + (∑ i, ∑ i_1, en2 i i_1 χ) / 2 - ↑(n + 2) * (↑(n + 2) * ((E * ∫ (z : Cf (n + 2)), χ z ^ 2) * b)) - ((∑ i, en1 V i χ) * a + (∑ i, en2 i i χ) / 2 - ↑(n + 2) * ((E * ∫ (z : Cf (n + 2)), χ z ^ 2) * b))
  push_cast at this; /-> this : 0 ≤ (↑n + 2) * ((∑ i, en1 V i χ) * a) + (∑ i, ∑ i_1, en2 i i_1 χ) / 2 - (↑n + 2) * ((↑n + 2) * …) - (… - (↑n + 2) * …) -/ linarith
theorem elec [DecidableEq ι] (df : ∀ a, Dec (f a)) (on : ∀ a b, ip (f a) (f b) = dl a b) (cV : Continuous V) {M X} {E : ℝ} (h1 : Hyp1 f V M) (h2 : Hyp2 f X)
    (h3 : ∀ p g D, RDM p g D → E * p ≤ (∑ a, ∑ b, ∑ c, ∑ d, X a b c d * D a b c d) / 2 + ∑ a, ∑ b, M a b * g a b) : EB V E := by
  intro χ c P
  --> χ : Cf 13 → ℝ;  c : Cc χ;  P : Pauli 7 χ
  --> ⊢ E * ∫ (z : Cf 13), χ z ^ 2 ≤ AL * ∑ i, KE i χ + ∫ (z : Cf 13), UE V z * χ z ^ 2
  obtain ⟨w, hw, hf⟩ : ∃ w, Wg w ∧ ∀ a, f a ∈ Dom w := by
    have d (a) : Dec fun x => |f a x| := ⟨(df a).1.abs, by simpa only [abs_abs] using (df a).2⟩
    have g : Dec fun x : Space => exp (-1 * ‖x - 0‖ ^ 2) := decG one_pos _
    refine ⟨fun x => ∑ a, |f a x| + exp (-1 * ‖x - 0‖ ^ 2), ⟨Dec.add (Dec.sum _ fun a _ => d a) g, fun x => by positivity⟩, fun a => ⟨(df a).1.measurable, 1, fun x => ?_⟩⟩
    --> a : ι;  x : Space  ⊢ |f a x| ≤ 1 * (fun x => ∑ a, |f a x| + rexp (-1 * ‖x - 0‖ ^ 2)) x
    rw [one_mul]; /-> ⊢ |f a x| ≤ (fun x => ∑ a, |f a x| + rexp (-1 * ‖x - 0‖ ^ 2)) x -/ exact le_add_of_le_of_nonneg (single_le_sum (f := fun a => |f a x|) (by simp) (mem_univ a)) (exp_pos _).le
  obtain ⟨Ψ, F, C, Q⟩ := spinA (n := 12) (t := fun i => decide (i.val < 7)) c hw fun i j h e => P i j h (by simpa using e)
  --> Ψ : WW (Space × Bool) (12 + 1);  F : FS (fun x => w x.1) Ψ
  --> C : ∀ (s : Fin (12 + 1) → Bool), Cc (sp s Ψ)
  --> Q : ∀ (q : (Cf (12 + 1) → ℝ) → ℝ), (∀ (c : ℝ) (ψ : Cf (12 + 1) → ℝ), q (c • ψ) = c ^ 2 * q ψ) → 0 ≤ ∑ s, q (sp s Ψ) → 0 ≤ ∑ σ, q (pm σ χ)
  have φ (a σ) := so_ok (hf a) σ
  --> φ : ∀ (a : ι) (σ : Bool), so (f a) σ ∈ Dom fun x => w x.1
  have o1 (a σ) := OK_an hw.j (φ a σ) F.ok
  --> o1 : ∀ (a : ι) (σ : Bool), (an (so (f a) σ)) Ψ ∈ OK (fun x => w x.1) 12
  have o2 (a σ b τ) := OK_an hw.j (φ b τ) (o1 a σ)
  --> o2 : ∀ (a : ι) (σ : Bool) (b : ι) (τ : Bool), (an (so (f b) τ)) ((an (so (f a) σ)) Ψ) ∈ OK (fun x => w x.1) 11
  have R := h3 _ _ _ (fock hw.j φ (fun a s b t => by
    --> a : ι;  s : Bool;  b : ι;  t : Bool  ⊢ (ip (so (f a) s)) (so (f b) t) = if s = t then dl a b else 0
    rw [so_ip hw (hf a) s (φ b t), ← on, ip_eq (df a) (df b)]; simp only [so]; split_ifs <;> simp) F)
  --> R : E * (BB Ψ) Ψ ≤ (∑ a, ∑ b, ∑ c, ∑ d, X a b c d * ∑ s, ∑ t, (BB ((an (so (f b) t)) ((an (so (f a) s)) Ψ))) ((an (so (f d) t)) ((an (so (f c) s)) Ψ))) / 2 + ∑ a, ∑ b, M a b * ∑ s, (BB ((an (so (f a) s)) Ψ)) ((an (so (f b) s)) Ψ)
  have A := sum_le_sum fun s (_ : s ∈ univ) => spat1 hw hf cV h1 (C s)
  --> A : ∑ i, ∑ a, ∑ b, M a b * (ip ((an (f a)) (sp i Ψ))) ((an (f b)) (sp i Ψ)) ≤ ∑ i, en1 V 0 (sp i Ψ)
  have B := sum_le_sum fun s (_ : s ∈ univ) => spat2 hw hf (fun a => (df a).1) h2 (C s)
  --> B : ∑ i, ∑ a, ∑ b, ∑ c, ∑ d, X a b c d * (ip ((an (f b)) ((an (f a)) (sp i Ψ)))) ((an (f d)) ((an (f c)) (sp i Ψ))) ≤ ∑ i, en2 0 1 (sp i Ψ)
  simp only [sum_comm (γ := Fin 13 → Bool) (α := ι), ← mul_sum] at A B
  --> A : ∑ x, ∑ x_1, M x x_1 * ∑ i, (ip ((an (f x)) (sp i Ψ))) ((an (f x_1)) (sp i Ψ)) ≤ ∑ i, en1 V 0 (sp i Ψ)
  --> B : ∑ x, ∑ x_1, ∑ x_2, ∑ x_3, X x x_1 x_2 x_3 * ∑ i, (ip ((an (f x_1)) ((an (f x)) (sp i Ψ)))) ((an (f x_3)) ((an (f x_2)) (sp i Ψ))) ≤ ∑ i, en2 0 1 (sp i Ψ)
  have a (a b) : ∑ s, ip (an (f a) (sp s Ψ)) (an (f b) (sp s Ψ)) = ∑ σ, ip (an (so (f a) σ) Ψ) (an (so (f b) σ) Ψ) := by
    rw [sumcons]; /-> ⊢ ∑ σ, ∑ s, (ip ((an (f a)) (sp (Fin.cons σ s) Ψ))) ((an (f b)) (sp (Fin.cons σ s) Ψ)) = … -/ simp only [sp_ip hw (o1 _ _) (o1 _ _), sp_an hw (hf _) F.ok]
  have b (a b c d) : ∑ s, ip (an (f b) (an (f a) (sp s Ψ))) (an (f d) (an (f c) (sp s Ψ))) = ∑ σ, ∑ τ, ip (an (so (f b) τ) (an (so (f a) σ) Ψ)) (an (so (f d) τ) (an (so (f c) σ) Ψ)) := by
    rw [sumcons]; refine sum_congr rfl fun σ _ => ?_
    --> σ : Bool;  x✝ : σ ∈ univ
    --> ⊢ ∑ s, (ip ((an (f b)) ((an (f a)) (sp (Fin.cons σ s) Ψ)))) ((an (f d)) ((an (f c)) (sp (Fin.cons σ s) Ψ))) = …
    rw [sumcons]; /-> ⊢ ∑ σ_1, ∑ s, (ip ((an (f b)) ((an (f a)) (sp (Fin.cons σ (Fin.cons σ_1 s)) Ψ)))) ((an (f d)) ((an (f c)) (sp (Fin.cons σ (Fin.cons σ_1 s)) Ψ))) = … -/ simp only [sp_ip hw (o2 _ _ _ _) (o2 _ _ _ _), sp_an hw (hf _) F.ok, sp_an hw (hf _) (o1 _ _)]
  simp only [a] at A
  --> A : ∑ x, ∑ x_1, M x x_1 * ∑ σ, (ip ((an (so (f x) σ)) Ψ)) ((an (so (f x_1) σ)) Ψ) ≤ ∑ i, en1 V 0 (sp i Ψ)
  simp only [b] at B
  --> B : ∑ x, ∑ x_1, ∑ x_2, ∑ x_3, X x x_1 x_2 x_3 * ∑ σ, ∑ τ, (ip ((an (so (f x_1) τ)) ((an (so (f x) σ)) Ψ))) ((an (so (f x_3) τ)) ((an (so (f x_2) σ)) Ψ)) ≤ ∑ i, en2 0 1 (sp i Ψ)
  simp only [BB_ap, ← mul_sum, mul_left_comm _ (_ : ℝ)⁻¹, sp_ip hw F.ok F.ok, ip_eq (C _).dec (C _).dec, ← sq] at R
  --> R : (↑(Nat.factorial 13))⁻¹ * (E * ∑ x, ∫ (x_1 : Cf (12 + 1)), sp x Ψ x_1 ^ 2) ≤ ((↑(Nat.factorial 11))⁻¹ * ∑ i, ∑ i_1, ∑ i_2, ∑ i_3, X i i_1 i_2 i_3 * ∑ i_4, ∑ i_5, (ip ((an (so (f i_1) i_5)) ((an (so (f i) i_4)) Ψ))) ((an (so (f i_3) i_5)) ((an (so (f i_2) i_4)) Ψ))) / 2 + (↑(Nat.factorial 12))⁻¹ * ∑ i, ∑ i_1, M i i_1 * ∑ i_2, (ip ((an (so (f i) i_2)) Ψ)) ((an (so (f i_1) i_2)) Ψ)
  have := spinB (n := 11) cV c 12⁻¹ 156⁻¹ E (Q (fun ψ => en1 V 0 ψ * 12⁻¹ + en2 0 1 ψ / 2 - E * (∫ z, ψ z ^ 2) * 156⁻¹) (fun c ψ => by
    --> c : ℝ;  ψ : Cf (12 + 1) → ℝ
    --> ⊢ en1 V 0 (c • ψ) * 12⁻¹ + en2 0 1 (c • ψ) / 2 - (E * ∫ (z : Cf (12 + 1)), (c • ψ) z ^ 2) * 156⁻¹ = c ^ 2 * (en1 V 0 ψ * 12⁻¹ + en2 0 1 ψ / 2 - (E * ∫ (z : Cf (12 + 1)), ψ z ^ 2) * 156⁻¹)
    simp only [en1, en2, KE, map_smul, Pi.smul_apply, smul_eq_mul, mul_pow, mul_left_comm _ (c ^ 2), integral_const_mul, ← mul_sum]; ring) (by
    --> ⊢ 0 ≤ ∑ s, (en1 V 0 (sp s Ψ) * 12⁻¹ + en2 0 1 (sp s Ψ) / 2 - (E * ∫ (z : Cf (12 + 1)), sp s Ψ z ^ 2) * 156⁻¹)
    simp only [sum_sub_distrib, sum_add_distrib, ← mul_sum, ← sum_mul, ← sum_div]
    --> ⊢ 0 ≤ (∑ i, en1 V 0 (sp i Ψ)) * 12⁻¹ + (∑ i, en2 0 1 (sp i Ψ)) / 2 - (E * ∑ i, ∫ (z : Cf (12 + 1)), sp i Ψ z ^ 2) * 156⁻¹
    simp only [Nat.factorial] at R; push_cast at R; /-> R : 6227020800⁻¹ * (E * ∑ x, ∫ (x_1 : Cf 13), sp x Ψ x_1 ^ 2) ≤ (39916800⁻¹ * ∑ x, ∑ x_1, ∑ x_2, ∑ x_3, X x x_1 x_2 x_3 * ∑ x_4, ∑ x_5, (ip ((an (so (f x_1) x_5)) ((an (so (f x) x_4)) Ψ))) ((an (so (f x_3) x_5)) ((an (so (f x_2) x_4)) Ψ))) / 2 + 479001600⁻¹ * ∑ x, ∑ x_1, M x x_1 * ∑ x_2, (ip ((an (so (f x) x_2)) Ψ)) ((an (so (f x_1) x_2)) Ψ) -/ linarith))
  --> this : (↑11 + 2) * (↑11 + 1) * ((E * ∫ (z : Cf (11 + 2)), χ z ^ 2) * 156⁻¹) ≤ ((↑11 + 1) * ∑ i, en1 V i χ) * 12⁻¹ + ∑ i, ∑ j < i, en2 i j χ
  have e : ∫ z, UE V z * χ z ^ 2 = ∑ i, (∑ j ∈ Iio i, en2 i j χ + ∫ z, V (z i) * χ z ^ 2) := by
    have d1 (i j : Fin 13) := II_eq (c.csq (g := fun z => GS 3 (‖z i - z j‖ ^ 2)) (by fun_prop)).int
    --> d1 : ∀ (i j : Fin 13), (II fun x => GS 3 (‖x i - x j‖ ^ 2) * χ x ^ 2) = ∫ (x : Cf 13), GS 3 (‖x i - x j‖ ^ 2) * χ x ^ 2
    have d2 (i : Fin 13) := II_eq (c.csq (g := fun z => V (z i)) (by fun_prop)).int
    --> d2 : ∀ (i : Fin 13), (II fun x => V (x i) * χ x ^ 2) = ∫ (x : Cf 13), V (x i) * χ x ^ 2
    rw [← II_eq (c.csq (UE_c cV)).int]
    --> ⊢ (II fun x => UE V x * χ x ^ 2) = ∑ i, (∑ j < i, en2 i j χ + ∫ (z : Cf 13), V (z i) * χ z ^ 2)
    simp only [UE, sum_mul, add_mul, II_sum, II_add, d1, d2, en2]
  simp only [e, en1, sum_add_distrib, ← mul_sum] at this ⊢
  --> this : … ≤ (↑11 + 1) * (AL * ∑ i, KE i χ + ∑ x, ∫ (z : Cf (11 + 2)), V (z x) * χ z ^ 2) * 12⁻¹ + ∑ i, ∑ j < i, en2 i j χ
  --> ⊢ E * ∫ (z : Cf 13), χ z ^ 2 ≤ AL * ∑ i, KE i χ + (∑ x, ∑ j < x, en2 x j χ + ∑ x, ∫ (z : Cf 13), V (z x) * χ z ^ 2)
  push_cast at this; /-> this : (11 + 2) * (11 + 1) * ((E * ∫ (z : Cf 13), χ z ^ 2) * 156⁻¹) ≤ (11 + 1) * (AL * ∑ x, KE x χ + ∑ x, ∫ (z : Cf 13), V (z x) * χ z ^ 2) * 12⁻¹ + ∑ x, ∑ x_1 < x, en2 x x_1 χ -/ linarith
end Elec

end MElec

section MQF
-- deps: Coul
open Numerics
def QF (n : ℕ) (M : ℕ → ℕ → ℝ) (x : ℕ → ℝ) := ∑ i ∈ range n, ∑ j ∈ range n, x i*M i j*x j
def dot (n : ℕ) (x y : ℕ → ℝ) := ∑ i ∈ range n, x i*y i
def MF (n m : ℕ) (M : ℕ → ℕ → ℝ) : (ℕ → ℝ) →ₗ[ℝ] (ℕ → ℝ) →ₗ[ℝ] ℝ :=
  ∑ i ∈ range n, ∑ j ∈ range m, M i j • (LinearMap.mul ℝ ℝ).compl₁₂ (LinearMap.proj i) (LinearMap.proj j)
lemma MF_def (n m M x y) : MF n m M x y = ∑ i ∈ range n, x i*∑ j ∈ range m, y j*M i j := by
  simp only [MF, LinearMap.sum_apply, mul_sum]; refine sum_congr rfl fun i _ => sum_congr rfl fun j _ => ?_
  --> i : ℕ;  x✝¹ : i ∈ range n;  j : ℕ;  x✝ : j ∈ range m
  --> ⊢ ((M i j • (LinearMap.mul ℝ ℝ).compl₁₂ (LinearMap.proj i) (LinearMap.proj j)) x) y = x i * (y j * M i j)
  change M i j*(x i*y j) = _; /-> ⊢ M i j * (x i * y j) = x i * (y j * M i j) -/ ring
lemma QF_MF (n M x) : QF n M x = MF n n M x x := by
  simp only [MF_def, QF, mul_sum]; /-> ⊢ ∑ i ∈ range n, ∑ j ∈ range n, x i * M i j * x j = ∑ x_1 ∈ range n, ∑ i ∈ range n, x x_1 * (x i * M x_1 i) -/ exact sum_congr rfl fun i _ => sum_congr rfl fun j _ => by ring
lemma QF_lc {V : Type} [AddCommGroup V] [Module ℝ V] (B : V →ₗ[ℝ] V →ₗ[ℝ] ℝ) (n x) (f g : ℕ → V) : B (lc n x f) (lc n x g) = QF n (fun i j => B (f i) (g j)) x := by
  rw [QF_MF, MF_def, lc2]
lemma lc_ap {α : Type} (n x) (f : ℕ → α → ℝ) (a) : lc n x f a = ∑ i ∈ range n, x i*f i a := by simp [lc]
lemma QF_tr (n m M x) (A : ℕ → ℕ → ℝ) : QF m M (fun a => ∑ i ∈ range n, x i*A a i) = QF n (fun i j => ∑ a ∈ range m, A a i*∑ b ∈ range m, A b j*M a b) x := by
  have : (fun a => ∑ i ∈ range n, x i*A a i) = lc n x fun i a => A a i := by ext; /-> ⊢ ∑ i ∈ range n, x i * A x✝ i = lc n x (fun i a => A a i) x✝ -/ rw [lc_ap]
  rw [QF_MF, this, QF_lc]; /-> ⊢ QF n (fun i j => ((MF m m M) fun a => A a i) fun a => A a j) x = … -/ simp only [MF_def]
lemma QF_add (n M N x) : QF n (fun i j => M i j+N i j) x = QF n M x+QF n N x := by simp only [QF, mul_add, add_mul, sum_add_distrib]
lemma QF_sub (n M N x) : QF n (fun i j => M i j-N i j) x = QF n M x-QF n N x := by simp only [QF, mul_sub, sub_mul, sum_sub_distrib]
lemma QF_mul (n c M x) : QF n (fun i j => c*M i j) x = c*QF n M x := by simp only [QF, mul_sum]; exact sum_congr rfl fun i _ => sum_congr rfl fun j _ => by ring
lemma QF_dg (n x) (c : ℕ → ℝ) : QF n (fun i j => if i = j then c i else 0) x = ∑ i ∈ range n, c i*x i^2 := by
  refine sum_congr rfl fun i h => ?_
  simp only [mul_ite, ite_mul, mul_zero, zero_mul, sum_ite_eq, h, if_true]; ring
lemma QF_cg {n M N x y} (h : ∀ i < n, x i = y i) (k : ∀ i < n, ∀ j < n, M i j = N i j) : QF n M x = QF n N y :=
  sum_congr rfl fun i a => sum_congr rfl fun j b => by rw [mem_range] at a b; /-> a : i < n;  b : j < n  ⊢ x i * M i j * x j = y i * N i j * y j -/ rw [h i a, h j b, k i a j b]
lemma QF_sum (n m x) (M : ℕ → ℕ → ℕ → ℝ) : QF n (fun i j => ∑ k ∈ range m, M k i j) x = ∑ k ∈ range m, QF n (M k) x := by
  induction m with
  | zero => simp [QF]
  | succ m h => simp only [sum_range_succ]; rw [QF_add, h]
lemma QF_r1 (n x) (a b : ℕ → ℝ) : QF n (fun i j => a i*b j) x = dot n x a*dot n x b := by
  simp only [QF, dot, sum_mul_sum]; exact sum_congr rfl fun i _ => sum_congr rfl fun j _ => by ring
lemma QF_ps {n M} (h : psd n M) (x) : 0 ≤ QF n M x := h x
lemma pdsolve {n M} {ε : ℝ} (p : 0 < ε) (h : ∀ x, ∑ i ∈ range n, ε*x i^2 ≤ QF n M x) (e : ℕ → ℝ) : ∃ x : ℕ → ℝ, ∀ i < n, ∑ j ∈ range n, x j*M i j = e i := by
  let A : Matrix (Fin n) (Fin n) ℝ := fun i j => M i j
  let ex (x : Fin n → ℝ) (i : ℕ) := if h : i < n then x ⟨i, h⟩ else 0
  have q x (i : Fin n) : ex x i = x i := by simp [ex]
  have m x (i : Fin n) : ∑ j ∈ range n, ex x j*M i j = A.mulVecLin x i := by rw [sum_range]; /-> ⊢ ∑ i_1, ex x ↑i_1 * M ↑i ↑i_1 = A.mulVecLin x i -/ exact sum_congr rfl fun j _ => by rw [q, mul_comm]
  have : Function.Injective A.mulVecLin := by
    rw [injective_iff_map_eq_zero]; intro x z
    --> x : Fin n → ℝ;  z : A.mulVecLin x = 0  ⊢ x = 0
    have := h (ex x)
    --> this : ∑ i ∈ range n, ε * ex x i ^ 2 ≤ QF n M (ex x)
    rw [QF_MF, MF_def, sum_range, sum_range] at this; simp only [m, z, q, Pi.zero_apply, mul_zero, sum_const_zero] at this
    --> this : ∑ x_1, ε * x x_1 ^ 2 ≤ 0
    ext i; have := (single_le_sum (f := fun i => ε*x i^2) (fun _ _ => by positivity) (mem_univ i)).trans this
    --> i : Fin n;  this : ε * x i ^ 2 ≤ 0  ⊢ x i = 0 i
    by_contra c; have c : x i ≠ 0 := c
    --> ⊢ False
    have : 0 < ε*x i^2 := by positivity
    linarith
  obtain ⟨x, h⟩ := LinearMap.injective_iff_surjective.1 this fun i => e i
  --> x : Fin n → ℝ;  h : A.mulVecLin x = fun i => e ↑i
  exact ⟨ex x, fun i k => by rw [m x ⟨i, k⟩, h]⟩
lemma bazb {n R X} {ε : ℝ} (p : 0 < ε) (h : ∀ x, ∑ i ∈ range n, ε*x i^2 ≤ QF n R x) (k : psd n fun i j => R i j-∑ a ∈ range n, R a i*∑ b ∈ range n, R b j*X a b) (e) : ∃ x, QF n X e ≤ 2*dot n x e-QF n R x := by
  obtain ⟨x, s⟩ := pdsolve p h e
  --> x : ℕ → ℝ;  s : ∀ i < n, ∑ j ∈ range n, x j * R i j = e i
  have a := QF_ps k x
  --> a : 0 ≤ QF n (fun i j => R i j - ∑ a ∈ range n, R a i * ∑ b ∈ range n, R b j * X a b) x
  rw [QF_sub, ← QF_tr, QF_cg s fun _ _ _ _ => rfl] at a
  --> a : 0 ≤ QF n R x - QF n X e
  have : dot n x e = QF n R x := by rw [QF_MF, MF_def]; /-> ⊢ dot n x e = ∑ i ∈ range n, x i * ∑ j ∈ range n, x j * R i j -/ exact sum_congr rfl fun i h => by rw [s i (mem_range.1 h)]
  exact ⟨x, by linarith⟩

end MQF

section MSdp
-- deps: Elec QF NSdp
open Numerics
def raw (l : ℕ) := lc (dim 2) (oR l) ca
def oφ (a : ℕ) := lc (oN a) (fun d => oC a (oO a+d)) fun d => ca (oO a+d)
lemma oφ1 (a) : H1 (oφ a) := h1lc _ _ fun _ => ca_h1 _
lemma oφ_raw (k : SOK1 = 1) {a} (h : a < dim 4) : oφ a = lc (dim 4) (oV a) raw := by
  obtain ⟨_, l, z⟩ := (ite1 k).2 a h
  --> left✝ : 0 < oD a;  l : oO a + oN a ≤ dim 2;  z : ∀ c < dim 2, oO a ≤ c ∧ c < oO a + oN a ∨ oC a c = 0
  unfold raw; rw [lclc]; change _ = ∑ c ∈ _, oC a c • ca c
  --> ⊢ oφ a = ∑ c ∈ range (dim 2), oC a c • ca c
  rw [← sum_subset (s₁ := Ico (oO a) (oO a+oN a)), sum_Ico_eq_sum_range, Nat.add_sub_cancel_left]; /-> ⊢ oφ a = ∑ k ∈ range (oN a), oC a (oO a + k) • ca (oO a + k) -/ rfl
  --> ⊢ Ico (oO a) (oO a + oN a) ⊆ range (dim 2)
  · intro c; simp only [mem_Ico, mem_range]; /-> c : ℕ  ⊢ oO a ≤ c ∧ c < oO a + oN a → c < dim 2 -/ omega
  --> ⊢ ∀ x ∈ range (dim 2), x ∉ Ico (oO a) (oO a + oN a) → oC a x • ca x = 0
  · intro c m n; /-> c : ℕ;  m : c ∈ range (dim 2);  n : c ∉ Ico (oO a) (oO a + oN a)  ⊢ oC a c • ca c = 0 -/ rw [(z c (mem_range.1 m)).resolve_left (by rwa [mem_Ico] at n), zero_smul]
lemma oAr_e (r k) : oAr r k=oA r := by
  unfold oAr; split_ifs with h
  --> h : oAk k = r  ⊢ oAt k = oA r
  · rw [oAt,h]
  --> h : ¬oAk k = r  ⊢ oA r = oA r
  · rfl
lemma o1r_e (q c b e) : o1r q c b e=o1f q c b := by
  unfold o1r; split_ifs with h
  --> h : e < oen (oqc q) ∧ oel (oqc q) e 0 = c ∧ oel (oqc q) e 1 = b  ⊢ o1t q e = o1f q c b
  · rw [o1t,if_pos h.1,h.2.1,h.2.2]
  --> h : ¬(e < oen (oqc q) ∧ oel (oqc q) e 0 = c ∧ oel (oqc q) e 1 = b)  ⊢ o1f q c b = o1f q c b
  · rfl
lemma oA_z (H : oZZ=1) {q s} (hq : q<tn (dim 2)) (hs : s<tn (dim 2)) (h : oqc q≠oqc s) : oA (tri q s)=0 := by
  unfold oZZ at H; split_ifs at H with g
  --> g : ∀ q < tn (dim 2), ∀ s < q + 1, oqc q = oqc s ∨ oA (tri q s) = 0;  H : 1 = 1
  rcases le_total s q with l|l
  --> l : s ≤ q
  · exact (g q (by simpa using hq) s (by simpa [Nat.lt_succ_iff] using l)).resolve_left h
  --> l : q ≤ s
  · rw [show tri q s=tri s q by simp only [tri,max_comm,min_comm]]
    --> ⊢ oA (tri s q) = 0
    exact (g s (by simpa using hs) q (by simpa [Nat.lt_succ_iff] using l)).resolve_left h.symm
lemma o2_e (q r) : o2 q r=o2f q (ta r) (tb r) := by
  unfold o2; split_ifs with h
  --> h : oZZ = 1 ∧ q < tn (dim 2) ∧ oZ (oqc q) (ta r) (tb r) = 0  ⊢ 0 = o2f q (ta r) (tb r)
  · obtain ⟨H,hq,z⟩ := h
    --> H : oZZ = 1;  hq : q < tn (dim 2);  z : oZ (oqc q) (ta r) (tb r) = 0
    simp only [o2f,o1,o1r_e,o1f,oAr_e]
    --> ⊢ 0 = ∑ x ∈ range (oN (ta r)), oC (ta r) (oO (ta r) + x) * ∑ x_1 ∈ range (oN (tb r)), oC (tb r) (oO (tb r) + x_1) * oA (tri q (tri (oO (ta r) + x) (oO (tb r) + x_1)))
    refine (sum_eq_zero fun c hc => mul_eq_zero_of_right _ (sum_eq_zero fun d hd => mul_eq_zero_of_right _ ?_)).symm
    --> c : ℕ;  hc : c ∈ range (oN (ta r));  d : ℕ;  hd : d ∈ range (oN (tb r))
    --> ⊢ oA (tri q (tri (oO (ta r) + c) (oO (tb r) + d))) = 0
    rw [oZ] at z
    --> z : (∑ c ∈ range (oN (ta r)), ∑ d ∈ range (oN (tb r)), if tri (oO (ta r) + c) (oO (tb r) + d) < tn (dim 2) then if oqc q = oqc (tri (oO (ta r) + c) (oO (tb r) + d)) then 1 else 0 else 1) = 0
    have y := sum_eq_zero_iff.1 (sum_eq_zero_iff.1 z c hc) d hd
    --> y : (if tri (oO (ta r) + c) (oO (tb r) + d) < tn (dim 2) then if oqc q = oqc (tri (oO (ta r) + c) (oO (tb r) + d)) then 1 else 0 else 1) = 0
    split_ifs at y with u v
    --> u : tri (oO (ta r) + c) (oO (tb r) + d) < tn (dim 2)
    --> v : ¬oqc q = oqc (tri (oO (ta r) + c) (oO (tb r) + d));  y : 0 = 0
    exact oA_z H hq u v
  --> h : ¬(oZZ = 1 ∧ q < tn (dim 2) ∧ oZ (oqc q) (ta r) (tb r) = 0)
  --> ⊢ o2f q (ta r) (tb r) = o2f q (ta r) (tb r)
  · rfl
lemma o4_spec (a b e f) : o4 (tri a b) (tri e f) = JJ (KG 0) (oφ a*oφ b) (oφ e*oφ f) := by
  have q c d : oA (tri c d) = JJ (KG 0) (pr c) (pr d) := by rw [oA, ao_spec]; /-> ⊢ ((JJ (KG 0)) (pr (ta (tri c d)))) (pr (tb (tri c d))) = ((JJ (KG 0)) (pr c)) (pr d) -/ exact sym2 (fun c d => JJ (KG 0) (pr c) (pr d)) (fun _ _ => JJ_comm 0 (pr_int _) (pr_int _)) c d
  have s := sym2 (fun a b => oφ a*oφ b) fun _ _ => mul_comm _ _
  --> s : ∀ (i j : ℕ), oφ (ta (tri i j)) * oφ (tb (tri i j)) = oφ i * oφ j
  rw [← s a b, ← s e f]
  --> ⊢ o4 (tri a b) (tri e f) = ((JJ (KG 0)) (oφ (ta (tri a b)) * oφ (tb (tri a b)))) (oφ (ta (tri e f)) * oφ (tb (tri e f)))
  refine Eq.trans ?_ (lcmul ((JJ (KG 0)).flip _) ..).symm
  --> ⊢ o4 (tri a b) (tri e f) = ∑ i ∈ range (oN (ta (tri a b))), oC (ta (tri a b)) (oO (ta (tri a b)) + i) * ∑ j ∈ range (oN (tb (tri a b))), oC (tb (tri a b)) (oO (tb (tri a b)) + j) * ((LinearMap.flip (JJ (KG 0))) …) (ca (oO (ta (tri a b)) + i) * ca (oO (tb (tri a b)) + j))
  simp only [o4, o4f, o3, o2_e, o2f, o1, o1r_e, o1f, oAr_e, q, pr_tri, LinearMap.flip_apply, oφ, lcmul]
lemma cmpl {σ τ : Type} [DecidableEq σ] [DecidableEq τ] (S : Finset σ) (P : Finset τ) (c : S.card = P.card) (U : σ → τ → ℝ) (w : σ → ℝ) (h : ∀ s ∈ S, ∀ t ∈ S, w t*∑ p ∈ P, U s p*U t p = if s = t then 1 else 0) (A B : τ → ℝ) :
    ∑ p ∈ P, A p*B p = ∑ s ∈ S, w s*(∑ p ∈ P, U s p*A p)*∑ p ∈ P, U s p*B p := by
  have e := (Matrix.mul_eq_one_comm_of_equiv (A := Matrix.of fun (s : S) (p : P) => U s p) (B := Matrix.of fun (p : P) (s : S) => w s*U s p) (Finset.equivOfCardEq c)).1 (by
    --> ⊢ ((Matrix.of fun s p => U ↑s ↑p) * Matrix.of fun p s => w ↑s * U ↑s ↑p) = 1
    ext s t; simp only [Matrix.mul_apply, Matrix.one_apply, Matrix.of_apply, Subtype.ext_iff]
    --> s t : ↥S  ⊢ ∑ j, U ↑s ↑j * (w ↑t * U ↑t ↑j) = if ↑s = ↑t then 1 else 0
    rw [← h s s.2 t t.2, mul_sum, ← sum_coe_sort P]; /-> ⊢ ∑ j, U ↑s ↑j * (w ↑t * U ↑t ↑j) = ∑ i, w ↑t * (U ↑s ↑i * U ↑t ↑i) -/ exact sum_congr rfl fun _ _ => by ring)
  --> e : ((Matrix.of fun p s => w ↑s * U ↑s ↑p) * Matrix.of fun s p => U ↑s ↑p) = 1
  have k p (a : p ∈ P) q (b : q ∈ P) : ∑ s ∈ S, w s*U s p*U s q = if p = q then 1 else 0 := by
    have := congr_fun₂ e ⟨p, a⟩ ⟨q, b⟩
    --> this : ((Matrix.of fun p s => w ↑s * U ↑s ↑p) * Matrix.of fun s p => U ↑s ↑p) ⟨p, a⟩ ⟨q, b⟩ = 1 ⟨p, a⟩ ⟨q, b⟩
    rw [← sum_coe_sort S]; /-> ⊢ ∑ i, w ↑i * U (↑i) p * U (↑i) q = if p = q then 1 else 0 -/ simpa only [Matrix.mul_apply, Matrix.one_apply, Matrix.of_apply, Subtype.ext_iff] using this
  trans ∑ p ∈ P, ∑ q ∈ P, (∑ s ∈ S, w s*U s p*U s q)*(A p*B q)
  --> ⊢ ∑ p ∈ P, A p * B p = ∑ p ∈ P, ∑ q ∈ P, (∑ s ∈ S, w s * U s p * U s q) * (A p * B q)
  · refine sum_congr rfl fun p a => ?_
    --> p : τ;  a : p ∈ P  ⊢ A p * B p = ∑ q ∈ P, (∑ s ∈ S, w s * U s p * U s q) * (A p * B q)
    rw [sum_congr rfl fun q b => by rw [k p a q b]]; /-> ⊢ A p * B p = ∑ q ∈ P, (if p = q then 1 else 0) * (A p * B q) -/ simp [a]
  --> ⊢ ∑ p ∈ P, ∑ q ∈ P, (∑ s ∈ S, w s * U s p * U s q) * (A p * B q) = …
  simp only [sum_mul]; rw [sum_congr rfl fun _ _ => sum_comm, sum_comm]
  --> ⊢ ∑ y ∈ S, ∑ x ∈ P, ∑ x_1 ∈ P, w y * U y x * U y x_1 * (A x * B x_1) = …
  refine sum_congr rfl fun s _ => ?_
  --> s : σ;  x✝ : s ∈ S  ⊢ ∑ x ∈ P, ∑ x_1 ∈ P, w s * U s x * U s x_1 * (A x * B x_1) = …
  rw [mul_assoc, sum_mul_sum]; simp only [mul_sum]; /-> ⊢ … = ∑ x ∈ P, ∑ i ∈ P, w s * (U s x * A x * (U s i * B i)) -/ exact sum_congr rfl fun i _ => sum_congr rfl fun j _ => by ring
def SS := (range (dim 5)).sigma fun b => range (bn b)
lemma offb (M : ℕ → ℕ → ℕ → ℕ → ℝ) {ε : ℝ} (p : 0 < ε) (h : ∑ b ∈ range (dim 5), ∑ i ∈ range (bn b), ∑ c ∈ range (dim 5), ∑ j ∈ range (bn c), (if b = c then 0 else M b i c j^2) ≤ ε^2) (x : ℕ → ℕ → ℝ) :
    ∑ s ∈ SS, ∑ t ∈ SS, x s.1 s.2*M s.1 s.2 t.1 t.2*x t.1 t.2 ≤ ∑ b ∈ range (dim 5), QF (bn b) (fun i j => M b i b j+if i = j then ε else 0) (x b) := by
  have c := sum_mul_sq_le_sq_mul_sq (SS ×ˢ SS) (fun p => if p.1.1 = p.2.1 then 0 else M p.1.1 p.1.2 p.2.1 p.2.2) fun p => x p.1.1 p.1.2*x p.2.1 p.2.2
  --> c : (∑ i ∈ SS ×ˢ SS, (if i.1.fst = i.2.fst then 0 else M i.1.fst i.1.snd i.2.fst i.2.snd) * (x i.1.fst i.1.snd * x i.2.fst i.2.snd)) ^ 2 ≤ (∑ i ∈ SS ×ˢ SS, (if i.1.fst = i.2.fst then 0 else M i.1.fst i.1.snd i.2.fst i.2.snd) ^ 2) * ∑ i ∈ SS ×ˢ SS, (x i.1.fst i.1.snd * x i.2.fst i.2.snd) ^ 2
  simp only [sum_product, mul_pow, ← sum_mul_sum] at c
  --> c : (∑ x_1 ∈ SS, ∑ x_2 ∈ SS, (if x_1.fst = x_2.fst then 0 else M x_1.fst x_1.snd x_2.fst x_2.snd) * (x x_1.fst x_1.snd * x x_2.fst x_2.snd)) ^ 2 ≤ (∑ x ∈ SS, ∑ x_1 ∈ SS, (if x.fst = x_1.fst then 0 else M x.fst x.snd x_1.fst x_1.snd) ^ 2) * ((∑ i ∈ SS, x i.fst i.snd ^ 2) * ∑ i ∈ SS, x i.fst i.snd ^ 2)
  have d := le_of_sq_le_sq (b := ε*∑ s ∈ SS, x s.1 s.2^2) (c.trans (by
    --> ⊢ (∑ x ∈ SS, ∑ x_1 ∈ SS, (if x.fst = x_1.fst then 0 else M x.fst x.snd x_1.fst x_1.snd) ^ 2) * ((∑ i ∈ SS, x i.fst i.snd ^ 2) * ∑ i ∈ SS, x i.fst i.snd ^ 2) ≤ (ε * ∑ s ∈ SS, x s.fst s.snd ^ 2) ^ 2
    rw [mul_pow, ← sq]; gcongr; simpa only [SS, sum_sigma, ite_pow, zero_pow two_ne_zero] using h)) (by positivity)
  --> d : ∑ x_1 ∈ SS, ∑ x_2 ∈ SS, (if x_1.fst = x_2.fst then 0 else M x_1.fst x_1.snd x_2.fst x_2.snd) * (x x_1.fst x_1.snd * x x_2.fst x_2.snd) ≤ ε * ∑ s ∈ SS, x s.fst s.snd ^ 2
  have e b : QF (bn b) (fun i j => M b i b j+if i = j then ε else 0) (x b) = _ := QF_add ..
  --> e : ∀ (b : ℕ), QF (bn b) (fun i j => M b i b j + if i = j then ε else 0) (x b) = QF (bn b) (fun i => M b i b) (x b) + QF (bn b) (fun i j => if i = j then ε else 0) (x b)
  simp only [e, QF_dg, sum_add_distrib]
  --> ⊢ … ≤ ∑ x_1 ∈ range (dim 5), QF (bn x_1) (fun i => M x_1 i x_1) (x x_1) + ∑ x_1 ∈ range (dim 5), ∑ i ∈ range (bn x_1), ε * x x_1 i ^ 2
  have f : ε*∑ s ∈ SS, x s.1 s.2^2 = ∑ b ∈ range (dim 5), ∑ i ∈ range (bn b), ε*x b i^2 := by simp only [SS, sum_sigma, mul_sum]
  have g : ∑ b ∈ range (dim 5), QF (bn b) (fun i j => M b i b j) (x b) = ∑ s ∈ SS, ∑ t ∈ SS, if s.1 = t.1 then x s.1 s.2*M s.1 s.2 t.1 t.2*x t.1 t.2 else 0 := by
    simp only [SS, sum_sigma]; refine sum_congr rfl fun b m => ?_
    --> b : ℕ;  m : b ∈ range (dim 5)
    --> ⊢ … = ∑ x_1 ∈ range (bn b), ∑ x_2 ∈ range (dim 5), ∑ x_3 ∈ range (bn x_2), if b = x_2 then x b x_1 * M b x_1 x_2 x_3 * x x_2 x_3 else 0
    simp only [sum_ite_irrel, sum_const_zero, sum_ite_eq, m, if_true, QF]
  rw [← f, g]; refine le_trans (le_of_eq ?_) (add_le_add le_rfl d)
  --> ⊢ … = (∑ s ∈ SS, ∑ t ∈ SS, if s.fst = t.fst then x s.fst s.snd * M s.fst s.snd t.fst t.snd * x t.fst t.snd else 0) + ∑ x_1 ∈ SS, ∑ x_2 ∈ SS, (if x_1.fst = x_2.fst then 0 else M x_1.fst x_1.snd x_2.fst x_2.snd) * (x x_1.fst x_1.snd * x x_2.fst x_2.snd)
  simp only [← sum_add_distrib]; /-> ⊢ … = ∑ x_1 ∈ SS, ∑ x_2 ∈ SS, ((if x_1.fst = x_2.fst then x x_1.fst x_1.snd * M x_1.fst x_1.snd x_2.fst x_2.snd * x x_2.fst x_2.snd else 0) + …) -/ exact sum_congr rfl fun i _ => sum_congr rfl fun j _ => by split_ifs <;> ring
lemma Rv (k : SOK4 = 1) {r : ℝ} (h : 0 ≤ r) (a b : ℝ) : 2*(b*a) ≤ GS 3 (r^2)*a^2+GS 0 (r^2)*b*b := by
  obtain ⟨j, w, c⟩ := rcell h
  --> j : ℕ;  w : ℕ → ℝ;  c : RC r j w
  have A := c.gs 1 0; have B := c.gs 1 3
  --> A : Gd 2 w (fun e => rsum j e 1 0) (1 * GS 0 (r ^ 2))
  --> B : Gd 2 w (fun e => rsum j e 1 3) (1 * GS 3 (r ^ 2))
  obtain ⟨p0, q0⟩ := ite1 k j c.lt 0 (by omega); obtain ⟨p1, q1⟩ := ite1 k j c.lt 1 (by omega)
  --> p0 : 0 < rsum j 0 1 0;  q0 : ∀ f < 2, 2 ≤ rsum j 0 1 0 * rsum j f 1 3 + rsum j f 1 0 * rsum j 0 1 3
  --> p1 : 0 < rsum j 1 1 0;  q1 : ∀ f < 2, 2 ≤ rsum j 1 1 0 * rsum j f 1 3 + rsum j f 1 0 * rsum j 1 1 3
  have x := q0 0 (by omega); have y := q0 1 (by omega); have z := q1 1 (by omega)
  --> x : 2 ≤ rsum j 0 1 0 * rsum j 0 1 3 + rsum j 0 1 0 * rsum j 0 1 3
  --> y : 2 ≤ rsum j 0 1 0 * rsum j 1 1 3 + rsum j 1 1 0 * rsum j 0 1 3
  --> z : 2 ≤ rsum j 1 1 0 * rsum j 1 1 3 + rsum j 1 1 0 * rsum j 1 1 3
  obtain ⟨w0, w1⟩ := c.wt
  --> w0 : ∀ (e : ℕ), 0 ≤ w e;  w1 : ∑ e ∈ range 2, w e = 1
  simp only [Gd, sum_range_succ, sum_range_zero, zero_add, one_mul] at A B w1
  --> A : w 0 * rsum j 0 1 0 + w 1 * rsum j 1 1 0 ≤ GS 0 (r ^ 2)
  --> B : w 0 * rsum j 0 1 3 + w 1 * rsum j 1 1 3 ≤ GS 3 (r ^ 2);  w1 : w 0 + w 1 = 1
  have u := w0 0; have v := w0 1
  --> u : 0 ≤ w 0;  v : 0 ≤ w 1
  clear q0 q1 k c
  generalize rsum j 0 1 0 = R0, rsum j 1 1 0 = R1, rsum j 0 1 3 = v0, rsum j 1 1 3 = v1, GS 0 (r^2) = R, GS 3 (r^2) = V at *
  --> R0 R1 v0 v1 R V : ℝ;  p0 : 0 < R0;  p1 : 0 < R1;  x : 2 ≤ R0 * v0 + R0 * v0
  --> y : 2 ≤ R0 * v1 + R1 * v0;  z : 2 ≤ R1 * v1 + R1 * v1;  A : w 0 * R0 + w 1 * R1 ≤ R
  --> B : w 0 * v0 + w 1 * v1 ≤ V  ⊢ 2 * (b * a) ≤ V * a ^ 2 + R * b * b
  have P : 0 < w 0*R0+w 1*R1 := by rcases le_total R0 R1 with h | h <;> nlinarith
  have Q : 1 ≤ (w 0*R0+w 1*R1)*(w 0*v0+w 1*v1) := by
    have : (w 0+w 1)^2 = 1 := by rw [w1]; /-> ⊢ 1 ^ 2 = 1 -/ ring
    nlinarith only [this, mul_le_mul_of_nonneg_left x (mul_nonneg u u), mul_le_mul_of_nonneg_left y (mul_nonneg u v), mul_le_mul_of_nonneg_left z (mul_nonneg v v)]
  have S : 0 < w 0*v0+w 1*v1 := pos_of_mul_pos_right (by linarith) P.le
  have T : 1 ≤ R*V := Q.trans (mul_le_mul A B S.le (by linarith))
  refine le_of_mul_le_mul_left ?_ (P.trans_le A)
  --> ⊢ R * (2 * (b * a)) ≤ R * (V * a ^ 2 + R * b * b)
  nlinarith only [sq_nonneg (a-R*b), mul_le_mul_of_nonneg_right T (sq_nonneg a)]
lemma tpD {f g : Space → ℝ} (a : Dec f) (b : Dec g) : Dec (tp f g) := by
  obtain ⟨c, s, p, C, h⟩ := a; obtain ⟨d, t, q, D, k⟩ := b
  --> c : Continuous f;  s : ℝ;  p : s > 0;  C : ℝ;  h : ∀ (x : Space), |f x| ≤ C * rexp (-s * ‖x‖ ^ 2)
  --> d : Continuous g;  t : ℝ;  q : t > 0;  D : ℝ;  k : ∀ (x : Space), |g x| ≤ D * rexp (-t * ‖x‖ ^ 2)
  refine ⟨by unfold tp; fun_prop, min s t, lt_min p q, |C*D|, fun x => (abmul (h x.1) (k x.2)).trans ?_⟩
  --> x : Space × Space
  --> ⊢ C * rexp (-s * ‖x.1‖ ^ 2) * (D * rexp (-t * ‖x.2‖ ^ 2)) ≤ |C * D| * rexp (-min s t * ‖x‖ ^ 2)
  rw [mul_mul_mul_comm, ← exp_add]; refine mul_le_mul (le_abs_self _) (exp_le_exp.2 ?_) (exp_pos _).le (abs_nonneg _)
  --> ⊢ -s * ‖x.1‖ ^ 2 + -t * ‖x.2‖ ^ 2 ≤ -min s t * ‖x‖ ^ 2
  have := min_le_left s t; have := min_le_right s t; have := sq_nonneg ‖x.1‖; have := sq_nonneg ‖x.2‖
  --> this✝² : min s t ≤ s;  this✝¹ : min s t ≤ t;  this✝ : 0 ≤ ‖x.1‖ ^ 2;  this : 0 ≤ ‖x.2‖ ^ 2
  rw [Prod.norm_def]; /-> ⊢ -s * ‖x.1‖ ^ 2 + -t * ‖x.2‖ ^ 2 ≤ -min s t * max ‖x.1‖ ‖x.2‖ ^ 2 -/ rcases max_choice ‖x.1‖ ‖x.2‖ with e | e <;> rw [e] <;> nlinarith
def KP := ∀ b, b < dim 5 → psd (bn b) (fun i j => bR b i b j) ∧ psd (bn b) (fun i j => bM b i j)
lemma baz (k1 : SOK1 = 1) (k2 : SOK2 = 1) (k3 : SOK3 = 1) (k4 : SOK4 = 1) (kp : KP) : Hyp2 (fun a : Fin (dim 4) => oφ a) fun a b c d => zXX a b c d := by
  intro h dh
  --> h : Space × Space → ℝ;  dh : Dec h
  --> ⊢ ∑ a, ∑ b, ∑ c, ∑ d, (fun a b c d => zXX ↑a ↑b ↑c ↑d) a b c d * ((ip (tp ((fun a => oφ ↑a) a) ((fun a => oφ ↑a) b))) h * (ip (tp ((fun a => oφ ↑a) c) ((fun a => oφ ↑a) d))) h) ≤ ∫ (x : Space × Space), KG 3 x * h x ^ 2
  obtain ⟨p, oR, oX⟩ := ite1 k3
  --> p : 0 < par 12
  --> oR : (∑ b ∈ range (dim 5), ∑ i ∈ range (bn b), ∑ c ∈ range (dim 5), ∑ j ∈ range (bn c), if b = c then 0 else bR b i c j ^ 2) ≤ par 12 ^ 2
  --> oX : (∑ b ∈ range (dim 5), ∑ i ∈ range (bn b), ∑ c ∈ range (dim 5), ∑ j ∈ range (bn c), if b = c then 0 else bX b i c j ^ 2) ≤ par 12 ^ 2
  let P := range (dim 4) ×ˢ range (dim 4)
  let F b i := lc (be b i) (bc b i) fun e => tp (oφ (ba b i e 0)) (oφ (ba b i e 1))
  let e b i := ip (F b i) h
  have U b i (A : ℕ × ℕ → ℝ) : ∑ p ∈ P, bU b i p.1 p.2*A p = ∑ e ∈ range (be b i), bc b i e*A (ba b i e 0, ba b i e 1) := by
    simp only [bU, sum_mul]; rw [sum_comm]; refine sum_congr rfl fun e _ => ?_
    --> e : ℕ;  x✝ : e ∈ range (be b i)
    --> ⊢ ∑ x ∈ P, (if ba b i e 0 = x.1 ∧ ba b i e 1 = x.2 then bc b i e else 0) * A x = …
    have l k : ba b i e k < dim 4 := by have := (ite1 k1).1; unfold ba; /-> this : 0 < dim 4  ⊢ min (bad b i e k) (dim 4 - 1) < dim 4 -/ omega
    rw [sum_eq_single_of_mem (ba b i e 0, ba b i e 1) (by simp [P, l])]; /-> ⊢ (if ba b i e 0 = (ba b i e 0, ba b i e 1).1 ∧ ba b i e 1 = (ba b i e 0, ba b i e 1).2 then bc b i e else 0) * A (ba b i e 0, ba b i e 1) = … -/ simp
    --> ⊢ ∀ b_1 ∈ P, b_1 ≠ (ba b i e 0, ba b i e 1) → (if ba b i e 0 = b_1.1 ∧ ba b i e 1 = b_1.2 then bc b i e else 0) * A b_1 = 0
    intro p _ n; /-> p : ℕ × ℕ;  a✝ : p ∈ P;  n : p ≠ (ba b i e 0, ba b i e 1)  ⊢ (if ba b i e 0 = p.1 ∧ ba b i e 1 = p.2 then bc b i e else 0) * A p = 0 -/ rw [if_neg fun h => n (Prod.ext h.1.symm h.2.symm), zero_mul]
  have C := cmpl SS P (by simpa [SS, P] using (ite1 k2).1) (fun s p => bU s.1 s.2 p.1 p.2) (fun s => bw s.1 s.2) (by
    --> ⊢ ∀ s ∈ SS, ∀ t ∈ SS, bw t.fst t.snd * ∑ p ∈ P, bU s.fst s.snd p.1 p.2 * bU t.fst t.snd p.1 p.2 = if s = t then 1 else 0
    rintro ⟨b, i⟩ m ⟨c, j⟩ n; simp only [SS, mem_sigma, mem_range] at m n
    --> b i c j : ℕ;  m : b < dim 5 ∧ i < bn b;  n : c < dim 5 ∧ j < bn c
    --> ⊢ bw ⟨c, j⟩.fst ⟨c, j⟩.snd * ∑ p ∈ P, bU ⟨b, i⟩.fst ⟨b, i⟩.snd p.1 p.2 * bU ⟨c, j⟩.fst ⟨c, j⟩.snd p.1 p.2 = if ⟨b, i⟩ = ⟨c, j⟩ then 1 else 0
    rw [U]; refine ((ite1 k2).2 b m.1 i m.2 c n.1 j n.2).trans ?_; /-> ⊢ ↑(if b = c ∧ i = j then 1 else 0) = if ⟨b, i⟩ = ⟨c, j⟩ then 1 else 0 -/ simp)
  --> C : ∀ (A B : ℕ × ℕ → ℝ), ∑ p ∈ P, A p * B p = ∑ s ∈ SS, (bw s.fst s.snd * ∑ p ∈ P, bU s.fst s.snd p.1 p.2 * A p) * ∑ p ∈ P, bU s.fst s.snd p.1 p.2 * B p
  simp only [U] at C
  --> C : ∀ (A B : ℕ × ℕ → ℝ), ∑ p ∈ P, A p * B p = ∑ x ∈ SS, (bw x.fst x.snd * ∑ e ∈ range (be x.fst x.snd), bc x.fst x.snd e * A (ba x.fst x.snd e 0, ba x.fst x.snd e 1)) * ∑ e ∈ range (be x.fst x.snd), bc x.fst x.snd e * B (ba x.fst x.snd e 0, ba x.fst x.snd e 1)
  have ex b : ∃ x, b < dim 5 → QF (bn b) (fun i j => bX b i b j+if i = j then par 12 else 0) (e b) ≤ 2*dot (bn b) x (e b)-QF (bn b) (fun i j => bR b i b j+if i = j then par 12 else 0) x := by
    by_cases l : b < dim 5
    swap; /-> l : ¬b < dim 5 -/ exact ⟨0, fun h => (l h).elim⟩
    --> l : b < dim 5
    obtain ⟨u, v⟩ := kp b l
    --> u : psd (bn b) fun i j => bR b i b j;  v : psd (bn b) fun i j => bM b i j
    have t j k : bT b j k = bTf b j k := by unfold bT bTt; /-> ⊢ (if j < bn b ∧ k < bn b then if j < bn b ∧ k < bn b then bTf b j k else 0 else bTf b j k) = bTf b j k -/ split_ifs <;> rfl
    simp only [bM, t, bTf, bQ, bY] at v
    --> v : psd (bn b) fun i j => (bR b i b j + if i = j then par 12 else 0) - ∑ k ∈ range (bn b), (bR b k b i + if k = i then par 12 else 0) * ∑ l ∈ range (bn b), (bR b l b j + if l = j then par 12 else 0) * (bX b k b l + if k = l then par 12 else 0)
    refine (bazb p (fun x => ?_) v (e b)).imp fun _ h _ => h
    --> x : ℕ → ℝ
    --> ⊢ ∑ i ∈ range (bn b), par 12 * x i ^ 2 ≤ QF (bn b) (fun i j => bR b i b j + if i = j then par 12 else 0) x
    have := QF_ps u x; erw [QF_add, QF_dg]; /-> this : 0 ≤ QF (bn b) (fun i j => bR b i b j) x  ⊢ ∑ i ∈ range (bn b), par 12 * x i ^ 2 ≤ QF (bn b) (fun i => bR b i b) x + ∑ i ∈ range (bn b), par 12 * x i ^ 2 -/ linarith
  choose x hx using ex
  --> x : ℕ → ℕ → ℝ
  --> hx : ∀ b < dim 5, QF (bn b) (fun i j => bX b i b j + if i = j then par 12 else 0) (e b) ≤ 2 * dot (bn b) (x b) (e b) - QF (bn b) (fun i j => bR b i b j + if i = j then par 12 else 0) (x b)
  have s1 := (offb bX p oX e).trans (sum_le_sum fun b m => hx b (mem_range.1 m))
  --> s1 : ∑ s ∈ SS, ∑ t ∈ SS, e s.fst s.snd * bX s.fst s.snd t.fst t.snd * e t.fst t.snd ≤ ∑ i ∈ range (dim 5), (2 * dot (bn i) (x i) (e i) - QF (bn i) (fun i_1 j => bR i i_1 i j + if i_1 = j then par 12 else 0) (x i))
  have s2 := offb bR p oR x
  --> s2 : ∑ s ∈ SS, ∑ t ∈ SS, x s.fst s.snd * bR s.fst s.snd t.fst t.snd * x t.fst t.snd ≤ ∑ b ∈ range (dim 5), QF (bn b) (fun i j => bR b i b j + if i = j then par 12 else 0) (x b)
  rw [sum_sub_distrib, ← mul_sum] at s1
  --> s1 : … ≤ 2 * ∑ i ∈ range (dim 5), dot (bn i) (x i) (e i) - ∑ x_1 ∈ range (dim 5), QF (bn x_1) (fun i j => bR x_1 i x_1 j + if i = j then par 12 else 0) (x x_1)
  let G := ∑ s ∈ SS, x s.1 s.2 • F s.1 s.2
  have dG : Dec G := by
    have : G = fun z => ∑ s ∈ SS, x s.1 s.2*∑ e ∈ range (be s.1 s.2), bc s.1 s.2 e*tp (oφ (ba s.1 s.2 e 0)) (oφ (ba s.1 s.2 e 1)) z := by ext z; /-> z : Space × Space  ⊢ G z = ∑ s ∈ SS, x s.fst s.snd * ∑ e ∈ range (be s.fst s.snd), bc s.fst s.snd e * tp (oφ (ba s.fst s.snd e 0)) (oφ (ba s.fst s.snd e 1)) z -/ simp [G, F, lc]
    rw [this]; refine Dec.sum _ fun s _ => Dec.smul ?_ _; refine Dec.sum _ fun e _ => Dec.smul ?_ _; /-> hx : ∀ b < dim 5, QF (bn b) … (e✝ b) ≤ 2 * dot (bn b) (x b) (e✝ b) - …;  s1 : ∑ s ∈ SS, ∑ t ∈ SS, e✝ s.fst s.snd * bX s.fst s.snd t.fst t.snd * e✝ t.fst t.snd ≤ 2 * ∑ i ∈ range (dim 5), dot (bn i) (x i) (e✝ i) - …;  s : (_ : ℕ) × ℕ;  x✝¹ : s ∈ SS;  e : ℕ;  x✝ : e ∈ range (be s.fst s.snd)  ⊢ Dec (tp (oφ (ba s.fst s.snd e 0)) (oφ (ba s.fst s.snd e 1))) -/ exact tpD (oφ1 _).d0 (oφ1 _).d0
  let B : (Space × Space → ℝ) →ₗ[ℝ] (Space × Space → ℝ) →ₗ[ℝ] ℝ := LinearMap.comp ip (LinearMap.mulLeft ℝ (KG 0))
  have s3 : 2*ip G h ≤ (∫ x, KG 3 x*h x^2)+B G G := by
    have t v : Tm (KG v) := tmGS v (by fun_prop)
    have i1 := (Dec.tmul (t 3) dh.sq).int; have i2 := ((Dec.tmul (t 0) dG).mul dG).int
    --> i1 : Integrable (fun x => KG 3 x * h x ^ 2) volume
    --> i2 : Integrable (fun x => KG 0 x * G x * G x) volume
    change _ ≤ _+ip (fun x => KG 0 x*G x) G
    --> ⊢ 2 * (ip G) h ≤ (∫ (x : Space × Space), KG 3 x * h x ^ 2) + (ip fun x => KG 0 x * G x) G
    rw [ip_eq dG dh, ip_eq (.tmul (t 0) dG) dG, ← integral_const_mul, ← integral_add i1 i2]
    --> ⊢ ∫ (a : Space × Space), 2 * (G a * h a) ≤ ∫ (a : Space × Space), KG 3 a * h a ^ 2 + KG 0 a * G a * G a
    exact integral_mono ((dG.mul dh).int.const_mul 2) (i1.add i2) fun z => Rv k4 (norm_nonneg _) _ _
  have s4 : ip G h = ∑ b ∈ range (dim 5), dot (bn b) (x b) (e b) := by
    simp only [G, map_sum, map_smul, LinearMap.sum_apply, LinearMap.smul_apply, SS, sum_sigma]; /-> ⊢ ∑ x_1 ∈ range (dim 5), ∑ x_2 ∈ range (bn x_1), x x_1 x_2 • (ip (F x_1 x_2)) h = … -/ rfl
  have s5 : B G G = ∑ s ∈ SS, ∑ t ∈ SS, x s.1 s.2*bR s.1 s.2 t.1 t.2*x t.1 t.2 := by
    have b a b c d : JJ (KG 0) (a*c) (b*d) = B (tp a b) (tp c d) := by
      rw [JJ_def]; change _ = ip _ _; rw [ip_def]; refine congrArg _ (funext fun z => ?_); simp only [LinearMap.mulLeft_apply, Pi.mul_apply, tp]; /-> z : Space × Space  ⊢ KG 0 z * (a z.1 * c z.1 * (b z.2 * d z.2)) = KG 0 z * (a z.1 * b z.2) * (c z.1 * d z.2) -/ ring
    have r a i c j : bR a i c j = B (F a i) (F c j) := by simp only [F, lc2, bR, o4_spec, b]
    simp only [r, G, map_sum, map_smul, LinearMap.sum_apply, LinearMap.smul_apply, smul_eq_mul, mul_sum]
    --> ⊢ ∑ x_1 ∈ SS, ∑ i ∈ SS, x x_1.fst x_1.snd * (x i.fst i.snd * (B (F i.fst i.snd)) (F x_1.fst x_1.snd)) = ∑ x_1 ∈ SS, ∑ x_2 ∈ SS, x x_1.fst x_1.snd * (B (F x_1.fst x_1.snd)) (F x_2.fst x_2.snd) * x x_2.fst x_2.snd
    rw [sum_comm]; /-> ⊢ ∑ y ∈ SS, ∑ x_1 ∈ SS, x x_1.fst x_1.snd * (x y.fst y.snd * (B (F y.fst y.snd)) (F x_1.fst x_1.snd)) = … -/ exact sum_congr rfl fun i _ => sum_congr rfl fun j _ => by ring
  refine le_trans (le_of_eq ?_) (by linarith : ∑ s ∈ SS, ∑ t ∈ SS, e s.1 s.2*bX s.1 s.2 t.1 t.2*e t.1 t.2 ≤ _)
  --> ⊢ … = ∑ s ∈ SS, ∑ t ∈ SS, e s.fst s.snd * bX s.fst s.snd t.fst t.snd * e t.fst t.snd
  let A (p : ℕ × ℕ) := ip (tp (oφ p.1) (oφ p.2)) h
  have ee b i : ∑ e ∈ range (be b i), bc b i e*A (ba b i e 0, ba b i e 1) = e b i := (lcL ..).symm
  trans ∑ p ∈ P, A p*∑ q ∈ P, A q*zXX p.1 p.2 q.1 q.2
  --> ⊢ … = ∑ p ∈ P, A p * ∑ q ∈ P, A q * zXX p.1 p.2 q.1 q.2
  · simp only [P, sum_product, mul_sum, sum_range]; iterate 4 refine sum_congr rfl fun _ _ => ?_
    --> x✝⁷ : Fin (dim 4);  x✝⁶ : x✝⁷ ∈ univ;  x✝⁵ : Fin (dim 4);  x✝⁴ : x✝⁵ ∈ univ;  x✝³ : Fin (dim 4)
    --> x✝² : x✝³ ∈ univ;  x✝¹ : Fin (dim 4);  x✝ : x✝¹ ∈ univ
    --> ⊢ zXX ↑x✝⁷ ↑x✝⁵ ↑x✝³ ↑x✝¹ * ((ip (tp (oφ ↑x✝⁷) (oφ ↑x✝⁵))) h * (ip (tp (oφ ↑x✝³) (oφ ↑x✝¹))) h) = A (↑x✝⁷, ↑x✝⁵) * (A (↑x✝³, ↑x✝¹) * zXX ↑x✝⁷ ↑x✝⁵ ↑x✝³ ↑x✝¹)
    simp only [A]; /-> ⊢ … = (ip (tp (oφ ↑x✝⁷) (oφ ↑x✝⁵))) h * ((ip (tp (oφ ↑x✝³) (oφ ↑x✝¹))) h * zXX ↑x✝⁷ ↑x✝⁵ ↑x✝³ ↑x✝¹) -/ ring
  --> ⊢ ∑ p ∈ P, A p * ∑ q ∈ P, A q * zXX p.1 p.2 q.1 q.2 = …
  simp only [C A, ee]; refine sum_congr rfl fun s _ => ?_
  --> s : (_ : ℕ) × ℕ;  x✝ : s ∈ SS
  --> ⊢ bw s.fst s.snd * e s.fst s.snd * ∑ x ∈ range (be s.fst s.snd), bc s.fst s.snd x * ∑ x_1 ∈ SS, bw x_1.fst x_1.snd * e x_1.fst x_1.snd * ∑ x_2 ∈ range (be x_1.fst x_1.snd), bc x_1.fst x_1.snd x_2 * zXX (ba s.fst s.snd x 0) (ba s.fst s.snd x 1) (ba x_1.fst x_1.snd x_2 0) (ba x_1.fst x_1.snd x_2 1) = …
  simp only [bX, mul_sum, sum_mul]; rw [sum_comm]; iterate 3 refine sum_congr rfl fun _ _ => ?_
  --> x✝⁴ : x✝⁵ ∈ SS;  x✝³ : ℕ;  x✝² : x✝³ ∈ range (be s.fst s.snd);  x✝¹ : ℕ
  --> x✝ : x✝¹ ∈ range (be x✝⁵.fst x✝⁵.snd)  ⊢ (long)
  ring
lemma lG_spec {r s} (h : rbd r%64 = rbd s%64) : lG r s = ∑ k ∈ range 2000, lsc r*lL r k*(lsc s*lL s k) := by
  have e r s (h : rbd r%64 = rbd s%64) (l : r ≤ s) : lB r (s-r) = ∑ k ∈ range 2000, lsc r*lL r k*(lsc s*lL s k) := by
    rw [lB, Nat.add_sub_cancel' l, if_pos h, sum_subset (range_mono (min_le_right _ _)), mul_sum]
    --> ⊢ ∑ i ∈ range 2000, lsc r * lsc s * (lL r i * lL s i) = ∑ k ∈ range 2000, lsc r * lL r k * (lsc s * lL s k)
    · exact sum_congr rfl fun _ _ => by ring
    --> ⊢ ∀ x ∈ range 2000, x ∉ range (min (lkd r) 2000) → lL r x * lL s x = 0
    · intro k a b; rw [mem_range] at a b; /-> k : ℕ;  a : k < 2000;  b : ¬k < min (lkd r) 2000  ⊢ lL r k * lL s k = 0 -/ rw [lL, if_neg (by omega), zero_mul]
  unfold lG; split_ifs with l
  --> l : r ≤ s  ⊢ lB r (s - r) = ∑ k ∈ range 2000, lsc r * lL r k * (lsc s * lL s k)
  · exact e r s h l
  --> l : ¬r ≤ s  ⊢ lB s (r - s) = ∑ k ∈ range 2000, lsc r * lL r k * (lsc s * lL s k)
  · rw [e s r h.symm (by omega)]; /-> ⊢ ∑ k ∈ range 2000, lsc s * lL s k * (lsc r * lL r k) = ∑ k ∈ range 2000, lsc r * lL r k * (lsc s * lL s k) -/ exact sum_congr rfl fun _ _ => by ring
lemma zZ_ps {κ : Type} [Fintype κ] {M : κ → κ → ℝ} (h : PS M) (t) (a b : κ → ℕ) : 0 ≤ ∑ i, ∑ j, zZ t (a i) (b i) (a j) (b j)*M i j := by
  let x (k : ℕ × ℕ) a b := ∑ e ∈ range (wn t a b), if wt t a b e = k.1 then wc t a b e*(lsc (wr t a b e)*lL (wr t a b e) k.2) else 0
  obtain ⟨S, e⟩ : ∃ S : Finset (ℕ × ℕ), ∀ a b c d, zZ t a b c d = ∑ k ∈ S, x k a b*x k c d := by
    refine ⟨range 128 ×ˢ range 2000, fun a b c d => ?_⟩
    --> a b c d : ℕ  ⊢ zZ t a b c d = ∑ k ∈ range 128 ×ˢ range 2000, x k a b * x k c d
    simp only [x, sum_mul_sum]; rw [sum_comm]; refine sum_congr rfl fun e _ => ?_
    --> e : ℕ;  x✝ : e ∈ range (wn t a b)
    --> ⊢ (∑ f ∈ range (wn t c d), if wt t a b e = wt t c d f then wc t a b e * wc t c d f * lG (wr t a b e) (wr t c d f) else 0) = ∑ x ∈ range 128 ×ˢ range 2000, ∑ j ∈ range (wn t c d), (if wt t a b e = x.1 then wc t a b e * (lsc (wr t a b e) * lL (wr t a b e) x.2) else 0) * if wt t c d j = x.1 then wc t c d j * (lsc (wr t c d j) * lL (wr t c d j) x.2) else 0
    rw [sum_comm]; refine sum_congr rfl fun f _ => ?_
    --> f : ℕ;  x✝ : f ∈ range (wn t c d)
    --> ⊢ (if wt t a b e = wt t c d f then … else 0) = ∑ x ∈ range 128 ×ˢ range 2000, … * if wt t c d f = x.1 then wc t c d f * (lsc (wr t c d f) * lL (wr t c d f) x.2) else 0
    rw [sum_product, sum_eq_single_of_mem (wt t a b e) (mem_range.2 (by unfold wt; omega)) fun k _ n => sum_eq_zero fun _ _ => by rw [if_neg n.symm, zero_mul]]
    --> ⊢ … = ∑ x ∈ range 2000, (if wt t a b e = (wt t a b e, x).1 then wc t a b e * (lsc (wr t a b e) * lL (wr t a b e) (wt t a b e, x).2) else 0) * if wt t c d f = (wt t a b e, x).1 then wc t c d f * (lsc (wr t c d f) * lL (wr t c d f) (wt t a b e, x).2) else 0
    by_cases q : wt t a b e = wt t c d f
    --> q : wt t a b e = wt t c d f
    · rw [if_pos q, lG_spec (by unfold wt at q; omega), mul_sum]; /-> ⊢ ∑ i ∈ range 2000, wc t a b e * wc t c d f * (lsc (wr t a b e) * lL (wr t a b e) i * (lsc (wr t c d f) * lL (wr t c d f) i)) = … -/ exact sum_congr rfl fun _ _ => by rw [if_pos rfl, if_pos q.symm]; /-> x✝ : x✝¹ ∈ range 2000  ⊢ wc t a b e * wc t c d f * (lsc (wr t a b e) * lL (wr t a b e) x✝¹ * (lsc (wr t c d f) * lL (wr t c d f) x✝¹)) = wc t a b e * (lsc (wr t a b e) * lL (wr t a b e) (wt t a b e, x✝¹).2) * (wc t c d f * (lsc (wr t c d f) * lL (wr t c d f) (wt t a b e, x✝¹).2)) -/ ring
    --> q : ¬wt t a b e = wt t c d f
    · rw [if_neg q]; /-> ⊢ 0 = ∑ x ∈ range 2000, (if wt t a b e = (wt t a b e, x).1 then wc t a b e * (lsc (wr t a b e) * lL (wr t a b e) (wt t a b e, x).2) else 0) * if wt t c d f = (wt t a b e, x).1 then wc t c d f * (lsc (wr t c d f) * lL (wr t c d f) (wt t a b e, x).2) else 0 -/ exact (sum_eq_zero fun _ _ => by rw [if_neg (Ne.symm q), mul_zero]).symm
  simp only [e, sum_mul]; rw [sum_congr rfl fun _ _ => sum_comm, sum_comm]
  --> ⊢ 0 ≤ ∑ y ∈ S, ∑ x_1, ∑ x_2, x y (a x_1) (b x_1) * x y (a x_2) (b x_2) * M x_1 x_2
  exact sum_nonneg fun k _ => h _
section
variable {ι : Type} [Fintype ι]
lemma mv1 (F : ι → ι → ι → ℝ) : ∑ a, ∑ b, ∑ c, F a b c = ∑ a, ∑ c, ∑ b, F a b c := sum_congr rfl fun _ _ => sum_comm
lemma mv2 (F : ι → ι → ι → ℝ) : ∑ a, ∑ b, ∑ c, F a b c = ∑ b, ∑ c, ∑ a, F a b c := sum_comm.trans (mv1 _)
lemma mv3 (F : ι → ι → ι → ι → ℝ) : ∑ a, ∑ b, ∑ c, ∑ d, F a b c d = ∑ b, ∑ c, ∑ d, ∑ a, F a b c d := sum_comm.trans (sum_congr rfl fun _ _ => mv2 _)
end
lemma dual {p g D} (h : RDM (ι := Fin (dim 4)) p g D) : 0 ≤ (∑ a : Fin (dim 4), ∑ b : Fin (dim 4), ∑ c : Fin (dim 4), ∑ d : Fin (dim 4), zXX a b c d*D a b c d)/2+∑ a : Fin (dim 4), ∑ b : Fin (dim 4), zY a b*g a b+zC*p := by
  have A := zZ_ps h.gs 0 (fun i => i.elim (dim 4) (·.1)) fun i => i.elim (dim 4) (·.2)
  --> A : 0 ≤ ∑ i, ∑ j, zZ 0 (i.elim (dim 4) fun x => ↑x.1) (i.elim (dim 4) fun x => ↑x.2) (j.elim (dim 4) fun x => ↑x.1) (j.elim (dim 4) fun x => ↑x.2) * i.elim (j.elim p fun j => g j.1 j.2) fun i => j.elim (g i.1 i.2) fun j => dl i.1 j.1 * g i.2 j.2 + D i.2 j.1 i.1 j.2
  have B := zZ_ps h.gt 1 (·.1) (·.2)
  --> B : 0 ≤ ∑ i, ∑ j, zZ 1 ↑i.1 ↑i.2 ↑j.1 ↑j.2 * (3 * (dl i.1 j.1 * g i.2 j.2) - 2 * D i.2 j.1 j.2 i.1 - D i.2 j.1 i.1 j.2)
  have C := zZ_ps (h.qq.to fun i j => by rw [h.sg j.2 i.2, h.sg j.1 i.1, h.sg j.1 i.2, h.sg j.2 i.1]) 2 (·.1) (·.2)
  --> C : 0 ≤ ∑ i, ∑ j, zZ 2 ↑i.1 ↑i.2 ↑j.1 ↑j.2 * (4 * (dl i.1 j.1 * (dl i.2 j.2 * p)) - 2 * (dl i.1 j.2 * (dl i.2 j.1 * p)) - 2 * (dl i.1 j.1 * g i.2 j.2) - 2 * (dl i.2 j.2 * g i.1 j.1) + dl i.1 j.2 * g i.2 j.1 + dl i.2 j.1 * g i.1 j.2 + D j.1 j.2 i.1 i.2)
  have N := zZ_ps h.n1 3 (·) fun _ => 0
  --> N : 0 ≤ ∑ i, ∑ j, zZ 3 (↑i) 0 (↑j) 0 * (12 * g i j - ∑ b, D i b j b)
  have s : ∑ a : Fin (dim 4), ∑ b : Fin (dim 4), ∑ c : Fin (dim 4), ∑ d : Fin (dim 4), zX b a d c*D a b c d = ∑ a : Fin (dim 4), ∑ b : Fin (dim 4), ∑ c : Fin (dim 4), ∑ d : Fin (dim 4), zX a b c d*D a b c d := by
    rw [sum_comm]; refine sum_congr rfl fun a _ => sum_congr rfl fun b _ => ?_
    --> a : Fin (dim 4);  x✝¹ : a ∈ univ;  b : Fin (dim 4);  x✝ : b ∈ univ
    --> ⊢ ∑ c, ∑ d, zX ↑a ↑b ↑d ↑c * D b a c d = ∑ c, ∑ d, zX ↑a ↑b ↑c ↑d * D a b c d
    rw [sum_comm]; /-> ⊢ ∑ y, ∑ x, zX ↑a ↑b ↑y ↑x * D b a x y = ∑ c, ∑ d, zX ↑a ↑b ↑c ↑d * D a b c d -/ exact sum_congr rfl fun a _ => sum_congr rfl fun b _ => by rw [h.sD]
  simp only [zXX, add_mul, sum_add_distrib]; rw [s]; clear s
  --> ⊢ 0 ≤ (∑ x, ∑ x_1, ∑ x_2, ∑ x_3, zX ↑x ↑x_1 ↑x_2 ↑x_3 * D x x_1 x_2 x_3 + ∑ a, ∑ b, ∑ c, ∑ d, zX ↑a ↑b ↑c ↑d * D a b c d) / 2 + ∑ a, ∑ b, zY ↑a ↑b * g a b + zC * p
  have e1 t := mv2 fun a b c : Fin (dim 4) => ∑ d : Fin (dim 4), zZ t a b c d*D b c a d
  --> e1 : ∀ (t : ℕ), ∑ a, ∑ b, ∑ c, ∑ d, zZ t ↑a ↑b ↑c ↑d * D b c a d = ∑ b, ∑ c, ∑ a, ∑ d, zZ t ↑a ↑b ↑c ↑d * D b c a d
  have e2 := mv3 fun a b c d : Fin (dim 4) => zZ 1 a b c d*D b c d a
  --> e2 : ∑ a, ∑ b, ∑ c, ∑ d, zZ 1 ↑a ↑b ↑c ↑d * D b c d a = ∑ b, ∑ c, ∑ d, ∑ a, zZ 1 ↑a ↑b ↑c ↑d * D b c d a
  have e3 := (mv3 fun a b c d : Fin (dim 4) => zZ 2 a b c d*D c d a b).trans (mv3 _)
  --> e3 : ∑ a, ∑ b, ∑ c, ∑ d, zZ 2 ↑a ↑b ↑c ↑d * D c d a b = ∑ b, ∑ c, ∑ d, ∑ a, zZ 2 ↑d ↑a ↑b ↑c * D b c d a
  have f1 t := mv2 fun a b d : Fin (dim 4) => zZ t a b a d*g b d
  --> f1 : ∀ (t : ℕ), ∑ a, ∑ b, ∑ c, zZ t ↑a ↑b ↑a ↑c * g b c = ∑ b, ∑ c, ∑ a, zZ t ↑a ↑b ↑a ↑c * g b c
  have f2 := mv1 fun a b c : Fin (dim 4) => zZ 2 a b c b*g a c
  --> f2 : ∑ a, ∑ b, ∑ c, zZ 2 ↑a ↑b ↑c ↑b * g a c = ∑ a, ∑ c, ∑ b, zZ 2 ↑a ↑b ↑c ↑b * g a c
  have f3 := mv2 fun a b c : Fin (dim 4) => zZ 2 a b c a*g b c
  --> f3 : ∑ a, ∑ b, ∑ c, zZ 2 ↑a ↑b ↑c ↑a * g b c = ∑ b, ∑ c, ∑ a, zZ 2 ↑a ↑b ↑c ↑a * g b c
  have f4 := mv1 fun a b d : Fin (dim 4) => zZ 2 a b b d*g a d
  --> f4 : ∑ a, ∑ b, ∑ c, zZ 2 ↑a ↑b ↑b ↑c * g a c = ∑ a, ∑ c, ∑ b, zZ 2 ↑a ↑b ↑b ↑c * g a c
  have f5 := mv1 fun a c b : Fin (dim 4) => zZ 3 a 0 c 0*D a b c b
  --> f5 : ∑ a, ∑ b, ∑ c, zZ 3 (↑a) 0 (↑b) 0 * D a c b c = ∑ a, ∑ c, ∑ b, zZ 3 (↑a) 0 (↑b) 0 * D a c b c
  have m (n : ℝ) t a b c d x : zZ t a b c d*(n*x) = n*(zZ t a b c d*x) := by ring
  simp only [Fintype.sum_option, Option.elim, Fintype.sum_prod_type, mul_add, mul_sub, m 2, m 3, m 4, m 12] at A B C N
  --> A : 0 ≤ zZ 0 (dim 4) (dim 4) (dim 4) (dim 4) * p + ∑ x, ∑ x_1, zZ 0 (dim 4) (dim 4) ↑x ↑x_1 * g x x_1 + ∑ x, ∑ x_1, (zZ 0 (↑x) (↑x_1) (dim 4) (dim 4) * g x x_1 + ∑ x_2, ∑ x_3, (zZ 0 ↑x ↑x_1 ↑x_2 ↑x_3 * (dl x x_2 * g x_1 x_3) + zZ 0 ↑x ↑x_1 ↑x_2 ↑x_3 * D x_1 x_2 x x_3))
  --> B : 0 ≤ ∑ x, ∑ x_1, ∑ x_2, ∑ x_3, (3 * (zZ 1 ↑x ↑x_1 ↑x_2 ↑x_3 * (dl x x_2 * g x_1 x_3)) - 2 * (zZ 1 ↑x ↑x_1 ↑x_2 ↑x_3 * D x_1 x_2 x_3 x) - zZ 1 ↑x ↑x_1 ↑x_2 ↑x_3 * D x_1 x_2 x x_3)
  --> C : 0 ≤ ∑ x, ∑ x_1, ∑ x_2, ∑ x_3, (4 * (zZ 2 ↑x ↑x_1 ↑x_2 ↑x_3 * (dl x x_2 * (dl x_1 x_3 * p))) - 2 * (zZ 2 ↑x ↑x_1 ↑x_2 ↑x_3 * (dl x x_3 * (dl x_1 x_2 * p))) - 2 * (zZ 2 ↑x ↑x_1 ↑x_2 ↑x_3 * (dl x x_2 * g x_1 x_3)) - 2 * (zZ 2 ↑x ↑x_1 ↑x_2 ↑x_3 * (dl x_1 x_3 * g x x_2)) + zZ 2 ↑x ↑x_1 ↑x_2 ↑x_3 * (dl x x_3 * g x_1 x_2) + zZ 2 ↑x ↑x_1 ↑x_2 ↑x_3 * (dl x_1 x_2 * g x x_3) + zZ 2 ↑x ↑x_1 ↑x_2 ↑x_3 * D x_2 x_3 x x_1)
  --> N : 0 ≤ ∑ x, ∑ x_1, (12 * (zZ 3 (↑x) 0 (↑x_1) 0 * g x x_1) - zZ 3 (↑x) 0 (↑x_1) 0 * ∑ b, D x b x_1 b)
  simp only [mul_sum] at N
  --> N : 0 ≤ ∑ x, ∑ x_1, (12 * (zZ 3 (↑x) 0 (↑x_1) 0 * g x x_1) - ∑ i, zZ 3 (↑x) 0 (↑x_1) 0 * D x i x_1 i)
  simp only [zX, zY, zC, add_mul, sub_mul, sum_mul, mul_assoc]
  have n (n : ℝ) (F : Fin (dim 4) → ℝ) : ∑ a, n*F a = n*∑ a, F a := (mul_sum ..).symm
  simp only [sum_range, sum_add_distrib, sum_sub_distrib, n 2, n 3, n 4, n 12] at A B C N ⊢
  --> A : 0 ≤ … + (∑ x, ∑ x_1, … + (∑ x, ∑ x_1, ∑ x_2, ∑ x_3, … + ∑ x, ∑ x_1, ∑ x_2, ∑ x_3, …))
  --> B : 0 ≤ 3 * ∑ a, ∑ a_1, ∑ a_2, ∑ a_3, zZ 1 ↑a ↑a_1 ↑a_2 ↑a_3 * (dl a a_2 * g a_1 a_3) - 2 * ∑ a, ∑ a_1, ∑ a_2, ∑ a_3, zZ 1 ↑a ↑a_1 ↑a_2 ↑a_3 * D a_1 a_2 a_3 a - ∑ x, ∑ x_1, ∑ x_2, ∑ x_3, …
  --> N : 0 ≤ 12 * ∑ a, ∑ a_1, zZ 3 (↑a) 0 (↑a_1) 0 * g a a_1 - ∑ x, ∑ x_1, ∑ i, zZ 3 (↑x) 0 (↑x_1) 0 * D x i x_1 i
  --> ⊢ (long)
  simp only [dl, Fin.val_inj, ite_mul, one_mul, zero_mul, mul_ite, mul_zero, sum_ite_irrel, sum_const_zero, sum_ite_eq, mem_univ, if_true] at A B C ⊢
  --> A : 0 ≤ … + (… + (∑ x, ∑ x_1, ∑ x_2, zZ 0 ↑x ↑x_1 ↑x ↑x_2 * g x_1 x_2 + …))
  --> B : 0 ≤ 3 * ∑ x, ∑ x_1, ∑ x_2, zZ 1 ↑x ↑x_1 ↑x ↑x_2 * g x_1 x_2 - … - …
  --> C : 0 ≤ 4 * ∑ x, ∑ x_1, zZ 2 ↑x ↑x_1 ↑x ↑x_1 * p - 2 * ∑ x, ∑ x_1, zZ 2 ↑x ↑x_1 ↑x_1 ↑x * p - 2 * ∑ x, ∑ x_1, ∑ x_2, zZ 2 ↑x ↑x_1 ↑x ↑x_2 * g x_1 x_2 - 2 * ∑ x, ∑ x_1, ∑ x_2, zZ 2 ↑x ↑x_1 ↑x_2 ↑x_1 * g x x_2 + ∑ x, ∑ x_1, ∑ x_2, zZ 2 ↑x ↑x_1 ↑x_2 ↑x * g x_1 x_2 + ∑ x, ∑ x_1, ∑ x_2, zZ 2 ↑x ↑x_1 ↑x_1 ↑x_2 * g x x_2 + ∑ x, ∑ x_1, ∑ x_2, ∑ x_3, …
  --> ⊢ (long)
  linarith [e1 0, e1 1, f1 0, f1 1, f1 2]
lemma EB_shift {V : Space → ℝ} (cV : Continuous V) {k E : ℝ} (h : EB (fun x => V x+k) E) : EB V (E-13*k) := by
  intro χ c p; have := h χ c p
  --> χ : Cf 13 → ℝ;  c : Cc χ;  p : Pauli 7 χ
  --> this : E * ∫ (z : Cf 13), χ z ^ 2 ≤ AL * ∑ i, KE i χ + ∫ (z : Cf 13), UE (fun x => V x + k) z * χ z ^ 2
  --> ⊢ (E - 13 * k) * ∫ (z : Cf 13), χ z ^ 2 ≤ AL * ∑ i, KE i χ + ∫ (z : Cf 13), UE V z * χ z ^ 2
  have e z : UE (fun x => V x+k) z*χ z^2 = UE V z*χ z^2+13*k*χ z^2 := by simp [UE, sum_add_distrib]; /-> ⊢ (∑ x, ∑ j < x, GS 3 (‖z x - z j‖ ^ 2) + (∑ x, V (z x) + 13 * k)) * χ z ^ 2 = (∑ x, ∑ j < x, GS 3 (‖z x - z j‖ ^ 2) + ∑ x, V (z x)) * χ z ^ 2 + 13 * k * χ z ^ 2 -/ ring
  simp only [e] at this
  --> this : E * ∫ (z : Cf 13), χ z ^ 2 ≤ AL * ∑ i, KE i χ + ∫ (z : Cf 13), UE V z * χ z ^ 2 + 13 * k * χ z ^ 2
  rw [integral_add (c.csq (UE_c cV)).int (c.dec.sq.int.const_mul _), integral_const_mul] at this; /-> this : E * ∫ (z : Cf 13), χ z ^ 2 ≤ AL * ∑ i, KE i χ + ((∫ (a : Cf 13), UE V a * χ a ^ 2) + 13 * k * ∫ (a : Cf 13), χ a ^ 2) -/ linarith
def cf (u : Fn) (b : ℕ) := ip (raw b) u
theorem sdp (k1 : SOK1 = 1) (k2 : SOK2 = 1) (k3 : SOK3 = 1) (k4 : SOK4 = 1) (kp : KP) {V : Space → ℝ} (cV : Continuous V) (kt : ℝ) (m) (l : ℕ → ℕ → ℝ)
    (h : ∀ u, Cc u → QF (dim 4) oY (cf u) ≤ AL*TT u u+PV V u u+kt*ip u u+∑ k ∈ range m, dot (dim 4) (cf u) (fun b => ∑ a ∈ range (dim 4), l k a*oV a b)^2) :
    EB V (-zC-2*∑ k ∈ range m, ∑ a ∈ range (dim 4), l k a^2-13*kt) := by
  refine EB_shift cV (elec (f := fun a : Fin (dim 4) => oφ a) (M := fun a b => zY a b-∑ k ∈ range m, l k a*l k b) (fun a => (oφ1 a).d0) (fun a b => ?_) (by fun_prop) (fun u c => ?_) (baz k1 k2 k3 k4 kp) fun p g D r => ?_)
  --> a b : Fin (dim 4)  ⊢ (ip (oφ ↑a)) (oφ ↑b) = dl a b
  · rw [oφ_raw k1 a.2, oφ_raw k1 b.2]
    --> ⊢ (ip (lc (dim 4) (oV ↑a) raw)) (lc (dim 4) (oV ↑b) raw) = dl a b
    refine (gram ip ip_comm (dim 4) raw oG oU (fun i j => by simp only [raw, lc2, oG, oH, oS, cS_spec]) (fun i j => by rw [oU]) oD (fun _ => rfl) (fun k h => ((ite1 k1).2 k h).1) a.2 b.2).trans ?_
    --> ⊢ (if ↑a = ↑b then 1 else 0) = dl a b
    simp only [dl, Fin.ext_iff]
  --> u : Space → ℝ;  c : Cc u
  --> ⊢ ∑ a, ∑ b, (fun a b => zY ↑a ↑b - ∑ k ∈ range m, l k ↑a * l k ↑b) a b * ((ip ((fun a => oφ ↑a) a)) u * (ip ((fun a => oφ ↑a) b)) u) ≤ AL * (TT u) u + ((PV fun x => V x + kt) u) u
  · have e : PV (fun x => V x+kt) u u = PV V u u+kt*ip u u := by simp only [PV_def, ip_def, add_mul, II_add, II_mul]
    have f a (h : a < dim 4) : ip (oφ a) u = ∑ b ∈ range (dim 4), cf u b*oV a b := by rw [oφ_raw k1 h, lcL]; /-> ⊢ ∑ i ∈ range (dim 4), oV a i * (ip (raw i)) u = ∑ b ∈ range (dim 4), cf u b * oV a b -/ exact sum_congr rfl fun _ _ => mul_comm _ _
    trans QF (dim 4) (fun a b => zY a b-∑ k ∈ range m, l k a*l k b) fun a => ip (oφ a) u
    --> ⊢ … ≤ QF (dim 4) (fun a b => zY a b - ∑ k ∈ range m, l k a * l k b) fun a => (ip (oφ a)) u
    · refine le_of_eq ?_; simp only [QF, sum_range (n := dim 4)]; /-> ⊢ ∑ x, ∑ x_1, (zY ↑x ↑x_1 - ∑ k ∈ range m, l k ↑x * l k ↑x_1) * ((ip (oφ ↑x)) u * (ip (oφ ↑x_1)) u) = ∑ i, ∑ i_1, (ip (oφ ↑i)) u * (zY ↑i ↑i_1 - ∑ k ∈ range m, l k ↑i * l k ↑i_1) * (ip (oφ ↑i_1)) u -/ exact sum_congr rfl fun a _ => sum_congr rfl fun b _ => by ring
    --> ⊢ (QF (dim 4) (fun a b => zY a b - ∑ k ∈ range m, l k a * l k b) fun a => (ip (oφ a)) u) ≤ …
    rw [QF_cg f fun _ _ _ _ => rfl, QF_sub, QF_sum, QF_tr, e]; simp only [QF_r1, ← sq]
    --> ⊢ QF (dim 4) (fun i j => ∑ a ∈ range (dim 4), oV a i * ∑ b ∈ range (dim 4), oV b j * zY a b) (cf u) - ∑ x ∈ range m, dot (dim 4) (fun i => ∑ b ∈ range (dim 4), cf u b * oV i b) (l x) ^ 2 ≤ AL * (TT u) u + (((PV V) u) u + kt * (ip u) u)
    have d k : dot (dim 4) (fun a => ∑ b ∈ range (dim 4), cf u b*oV a b) (l k) = dot (dim 4) (cf u) fun b => ∑ a ∈ range (dim 4), l k a*oV a b := by
      simp only [dot, mul_sum, sum_mul]; rw [sum_comm]; /-> ⊢ ∑ y ∈ range (dim 4), ∑ x ∈ range (dim 4), cf u y * oV x y * l k x = ∑ x ∈ range (dim 4), ∑ i ∈ range (dim 4), cf u x * (l k i * oV i x) -/ exact sum_congr rfl fun a _ => sum_congr rfl fun b _ => by ring
    simp only [d]; have := h u c; unfold oY at this; /-> this : QF (dim 4) (fun i j => ∑ a ∈ range (dim 4), oV a i * ∑ b ∈ range (dim 4), oV b j * zY a b) (cf u) ≤ AL * (TT u) u + ((PV V) u) u + kt * (ip u) u + ∑ k ∈ range m, (dot (dim 4) (cf u) fun b => ∑ a ∈ range (dim 4), l k a * oV a b) ^ 2  ⊢ … - ∑ x ∈ range m, (dot (dim 4) (cf u) fun b => ∑ a ∈ range (dim 4), l x a * oV a b) ^ 2 ≤ … -/ linarith
  --> p : ℝ;  g : Fin (dim 4) → Fin (dim 4) → ℝ
  --> D : Fin (dim 4) → Fin (dim 4) → Fin (dim 4) → Fin (dim 4) → ℝ;  r : RDM p g D
  --> ⊢ (-zC - …) * p ≤ (∑ a, ∑ b, ∑ c, ∑ d, zXX ↑a ↑b ↑c ↑d * D a b c d) / 2 + ∑ a, ∑ b, (zY ↑a ↑b - ∑ k ∈ range m, l k ↑a * l k ↑b) * g a b
  · have a := dual r
    --> a : 0 ≤ (∑ a, ∑ b, ∑ c, ∑ d, zXX ↑a ↑b ↑c ↑d * D a b c d) / 2 + ∑ a, ∑ b, zY ↑a ↑b * g a b + zC * p
    have b := sum_nonneg fun k (_ : k ∈ range m) => r.g2 fun a => l k a
    --> b : 0 ≤ ∑ i ∈ range m, ∑ i_1, ∑ j, l i ↑i_1 * l i ↑j * (fun a c => 2 * (dl a c * p) - g a c) i_1 j
    simp only [mul_sub, sum_sub_distrib, dl, ite_mul, one_mul, zero_mul, mul_ite, mul_zero, sum_ite_eq, mem_univ, if_true] at b
    --> b : 0 ≤ ∑ x ∈ range m, ∑ x_1, l x ↑x_1 * l x ↑x_1 * (2 * p) - ∑ x ∈ range m, ∑ x_1, ∑ x_2, l x ↑x_1 * l x ↑x_2 * g x_1 x_2
    have c : ∑ k ∈ range m, ∑ a : Fin (dim 4), l k a*l k a*(2*p) = 2*(∑ k ∈ range m, ∑ a ∈ range (dim 4), l k a^2)*p := by
      simp only [sum_range (n := dim 4), mul_sum, sum_mul]; /-> ⊢ ∑ k ∈ range m, ∑ a, l k ↑a * l k ↑a * (2 * p) = ∑ x ∈ range m, ∑ i, 2 * l x ↑i ^ 2 * p -/ exact sum_congr rfl fun a _ => sum_congr rfl fun b _ => by ring
    have d : ∑ a : Fin (dim 4), ∑ b : Fin (dim 4), (∑ k ∈ range m, l k a*l k b)*g a b = ∑ k ∈ range m, ∑ a : Fin (dim 4), ∑ b : Fin (dim 4), l k a*l k b*g a b := by
      simp only [sum_mul]; /-> ⊢ ∑ x, ∑ x_1, ∑ i ∈ range m, l i ↑x * l i ↑x_1 * g x x_1 = ∑ k ∈ range m, ∑ a, ∑ b, l k ↑a * l k ↑b * g a b -/ rw [sum_congr rfl fun _ _ => sum_comm, sum_comm]
    simp only [sub_mul, sum_sub_distrib]; /-> ⊢ -zC * p - (2 * …) * p ≤ … + (∑ x, ∑ x_1, zY ↑x ↑x_1 * g x x_1 - ∑ x, ∑ x_1, (∑ k ∈ range m, l k ↑x * l k ↑x_1) * g x x_1) -/ linarith

end MSdp

section MCyl
-- deps: QF
open Numerics
@[fun_prop] inductive Po : (Space → ℝ) → Prop
  | c (a : ℝ) : Po fun _ => a
  | x (k : Fin 3) : Po fun x => x k
  | add {f g : Space → ℝ} : Po f → Po g → Po fun x => f x+g x
  | mul {f g : Space → ℝ} : Po f → Po g → Po fun x => f x*g x
attribute [fun_prop] Po.c Po.x Po.add Po.mul
section
variable {f g : Space → ℝ}
@[fun_prop] lemma Po.sub (h : Po f) (k : Po g) : Po fun x => f x-g x := by
  simpa [sub_eq_add_neg] using h.add ((Po.c (-1)).mul k)
@[fun_prop] lemma Po.pow (h : Po f) (n : ℕ) : Po fun x => f x^n := by
  induction n with
  --> ⊢ Po fun x => f x ^ 0
  | zero => simpa using Po.c 1
  --> i : Po fun x => f x ^ n  ⊢ Po fun x => f x ^ (n + 1)
  | succ n i => exact i.mul h
lemma Po.df (h : Po f) : Differentiable ℝ f := by induction h <;> fun_prop
lemma Po.tm (h : Po f) : Tm f := by induction h <;> fun_prop
lemma dvl (h : Differentiable ℝ f) {x v : Space} {d : ℝ} (k : HasDerivAt (fun t : ℝ => f (x+t•v)) d 0) : Dv v f x=d :=
  (Dv_line h x v).unique k
lemma cod (x v : Space) (k : Fin 3) (t : ℝ) : HasDerivAt (fun t : ℝ => (x+t•v) k) (v k) t := by
  simpa using ((hasDerivAt_id' t).mul_const (v k)).const_add (x k)
lemma Po.D (h : Po f) (v : Space) : Po (Dv v f) := by
  induction h with
  --> a : ℝ  ⊢ Po ((Dv v) fun x => a)
  | c a => rw [funext fun x => dvl (x:=x) (v:=v) (Po.c a).df (hasDerivAt_const _ a)]; /-> ⊢ Po fun x => 0 -/ exact .c _
  --> k : Fin 3  ⊢ Po ((Dv v) fun x => x.ofLp k)
  | x k => rw [show Dv v (fun x : Space => x k)=fun _ => v k from funext fun x => dvl (Po.x k).df (cod x v k 0)]; /-> ⊢ Po fun x => v.ofLp k -/ exact .c _
  --> g : Space → ℝ;  a✝ : Po g;  i : Po ((Dv v) f);  j : Po ((Dv v) g)  ⊢ Po ((Dv v) fun x => f x + g x)
  | @add f g _ _ i j => rw [show (fun x => f x+g x)=f+g from rfl, map_add]; /-> ⊢ Po ((Dv v) f + (Dv v) g) -/ exact i.add j
  --> a : Po f✝;  b : Po g✝;  i : Po ((Dv v) f✝);  j : Po ((Dv v) g✝)  ⊢ Po ((Dv v) fun x => f✝ x * g✝ x)
  | mul a b i j => rw [Dv_mul v a.df b.df]; /-> ⊢ Po fun x => (Dv v) f✝ x * g✝ x + f✝ x * (Dv v) g✝ x -/ exact (i.mul b).add (a.mul j)
def rq (z : ℝ) (x : Space) : ℝ := x 0^2+x 1^2+(x 2-z)^2
def gz (a z : ℝ) (x : Space) : ℝ := exp (-a*rq z x)
@[fun_prop] lemma rq_po (z) : Po fun x => rq z x := by unfold rq; /-> ⊢ Po fun x => x.ofLp 0 ^ 2 + x.ofLp 1 ^ 2 + (x.ofLp 2 - z) ^ 2 -/ fun_prop
@[fun_prop] lemma rq_tm (z) : Tm fun x => rq z x := (rq_po z).tm
lemma rq0 (z x) : 0 ≤ rq z x := by unfold rq; positivity
lemma gz_df (a z) : Differentiable ℝ (gz a z) := ((rq_po z).df.const_mul _).exp
lemma gz_tm {a : ℝ} (h : 0 ≤ a) (z) : Tm (gz a z) := tmB (gz_df a z).continuous 1 fun x => expb h (rq0 z x)
lemma gz_dec {a : ℝ} (h : 0 < a) (z) : Dec (gz a z) := by
  convert decG h (!₂[0,0,z] : Space) using 2; /-> x✝ : Space  ⊢ gz a z x✝ = rexp (-a * ‖x✝ - !₂[0, 0, z]‖ ^ 2) -/ simp [gz,rq,nsq3]
lemma gz_D (a z) (v x : Space) : Dv v (gz a z) x=-2*a*(v 0*x 0+v 1*x 1+v 2*(x 2-z))*gz a z x := by
  refine dvl (gz_df a z) ((((((cod x v 0 0).fun_pow 2).fun_add ((cod x v 1 0).fun_pow 2)).fun_add (((cod x v 2 0).sub_const z).fun_pow 2)).const_mul (-a)).exp.congr_deriv ?_)
  --> ⊢ rexp (-a * ((x + 0 • v).ofLp 0 ^ 2 + (x + 0 • v).ofLp 1 ^ 2 + ((x + 0 • v).ofLp 2 - z) ^ 2)) * (-a * (↑2 * (x + 0 • v).ofLp 0 ^ (2 - 1) * v.ofLp 0 + ↑2 * (x + 0 • v).ofLp 1 ^ (2 - 1) * v.ofLp 1 + ↑2 * ((x + 0 • v).ofLp 2 - z) ^ (2 - 1) * v.ofLp 2)) = …
  simp [gz,rq]; /-> ⊢ rexp (-(a * (x.ofLp 0 ^ 2 + x.ofLp 1 ^ 2 + (x.ofLp 2 - z) ^ 2))) * (a * (2 * x.ofLp 0 * v.ofLp 0 + 2 * x.ofLp 1 * v.ofLp 1 + 2 * (x.ofLp 2 - z) * v.ofLp 2)) = 2 * a * … * rexp (-(a * (x.ofLp 0 ^ 2 + x.ofLp 1 ^ 2 + (x.ofLp 2 - z) ^ 2))) -/ ring
def PGs (a z : ℝ) (f : Space → ℝ) : Prop := ∃ P, Po P ∧ f=fun x => P x*gz a z x
lemma PGs.df {a z} (h : PGs a z f) : Differentiable ℝ f := by
  obtain ⟨P,p,rfl⟩ := h; /-> P : Space → ℝ;  p : Po P  ⊢ Differentiable ℝ fun x => P x * gz a z x -/ exact p.df.mul (gz_df a z)
lemma PGs.D {a z} (h : PGs a z f) (v) : PGs a z (Dv v f) := by
  obtain ⟨P,p,rfl⟩ := h
  --> P : Space → ℝ;  p : Po P  ⊢ PGs a z ((Dv v) fun x => P x * gz a z x)
  refine ⟨fun x => Dv v P x+P x*(-2*a*(v 0*x 0+v 1*x 1+v 2*(x 2-z))),(p.D v).add (by fun_prop),?_⟩
  --> ⊢ ((Dv v) fun x => P x * gz a z x) = fun x => (fun x => (Dv v) P x + P x * (-2 * a * (v.ofLp 0 * x.ofLp 0 + v.ofLp 1 * x.ofLp 1 + v.ofLp 2 * (x.ofLp 2 - z)))) x * gz a z x
  rw [Dv_mul v p.df (gz_df a z)]; ext x; rw [gz_D]; /-> x : Space  ⊢ (Dv v) P x * gz a z x + P x * (-2 * a * … * gz a z x) = (fun x => (Dv v) P x + P x * (-2 * a * (v.ofLp 0 * x.ofLp 0 + v.ofLp 1 * x.ofLp 1 + v.ofLp 2 * (x.ofLp 2 - z)))) x * gz a z x -/ ring
lemma PGs.h1 {a z} (h : PGs a z f) (k : 0<a) : H1 f := by
  have this {f} (h : PGs a z f) : Dec f := by obtain ⟨P,p,rfl⟩ := h; /-> P : Space → ℝ;  p : Po P  ⊢ Dec fun x => P x * gz a z x -/ exact Dec.tmul p.tm (gz_dec k z)
  exact ⟨h.df,this h,fun v => this (h.D v)⟩
end
def wz (x : Space) : ℂ := ⟨x 0,x 1⟩
def Rk (a : ℝ) (k : ℕ) (s : ℝ) : ℝ := s^k*exp (-a*s)
def cpr (c : ℂ) (m : ℕ) (a z : ℝ) (k l : ℕ) (x : Space) : ℝ := (c*wz x^m).re*Rk a k (x 0^2+x 1^2)*g1 a z l (x 2)
lemma ypo (m : ℕ) : ∀ c : ℂ, Po fun x => (c*wz x^m).re := by
  induction m with
  --> ⊢ ∀ (c : ℂ), Po fun x => (c * wz x ^ 0).re
  | zero => intro c; /-> c : ℂ -/ simpa using Po.c c.re
  | succ m i =>
    --> i : ∀ (c : ℂ), Po fun x => (c * wz x ^ m).re  ⊢ ∀ (c : ℂ), Po fun x => (c * wz x ^ (m + 1)).re
    intro c
    --> c : ℂ
    convert ((i c).mul (Po.x 0)).add ((i (c*Complex.I)).mul (Po.x 1)) using 2 with x
    --> x : Space
    --> ⊢ (c * wz x ^ (m + 1)).re = (c * wz x ^ m).re * x.ofLp 0 + (c * Complex.I * wz x ^ m).re * x.ofLp 1
    rw [pow_succ]; generalize wz x^m=W; simp [wz]; /-> W : ℂ  ⊢ c.re * (W.re * x.ofLp 0 - W.im * x.ofLp 1) - c.im * (W.re * x.ofLp 1 + W.im * x.ofLp 0) = (c.re * W.re - c.im * W.im) * x.ofLp 0 + (-(c.im * W.re) - c.re * W.im) * x.ofLp 1 -/ ring
lemma cpr_e (c m a z k l x) : cpr c m a z k l x=(c*wz x^m).re*((x 0^2+x 1^2)^k*(x 2-z)^l)*gz a z x := by
  unfold cpr Rk g1 gz rq; rw [mul_add (-a) _ ((x 2-z)^2),exp_add]; /-> ⊢ (c * wz x ^ m).re * ((x.ofLp 0 ^ 2 + x.ofLp 1 ^ 2) ^ k * rexp (-a * (x.ofLp 0 ^ 2 + x.ofLp 1 ^ 2))) * ((x.ofLp 2 - z) ^ l * rexp (-a * (x.ofLp 2 - z) ^ 2)) = … * (rexp (-a * (x.ofLp 0 ^ 2 + x.ofLp 1 ^ 2)) * rexp (-a * (x.ofLp 2 - z) ^ 2)) -/ ring
lemma cpr_pg (c m a z k l) : PGs a z (cpr c m a z k l) :=
  ⟨_,(ypo m c).mul (g:=fun x => (x 0^2+x 1^2)^k*(x 2-z)^l) (by fun_prop),funext (cpr_e c m a z k l)⟩
def J2 (f : ℝ → ℝ) (b c : ℝ) : Prop := ∃ g : ℝ → ℝ, (∀ t, HasDerivAt f (g t) t) ∧ g 0=b ∧ HasDerivAt g c 0
lemma J2.mul {f g : ℝ → ℝ} {b c d e} (h : J2 f b c) (k : J2 g d e) : J2 (fun t => f t*g t) (b*g 0+f 0*d) (c*g 0+b*d+(b*d+f 0*e)) := by
  obtain ⟨F,a,rfl,b⟩ := h; obtain ⟨G,c,rfl,d⟩ := k
  --> F : ℝ → ℝ;  a : ∀ (t : ℝ), HasDerivAt f (F t) t;  b : HasDerivAt F c✝ 0;  G : ℝ → ℝ
  --> c : ∀ (t : ℝ), HasDerivAt g (G t) t;  d : HasDerivAt G e 0
  --> ⊢ J2 (fun t => f t * g t) (F 0 * g 0 + f 0 * G 0) (c✝ * g 0 + F 0 * G 0 + (F 0 * G 0 + f 0 * e))
  exact ⟨_,fun t => (a t).fun_mul (c t),rfl,(b.fun_mul (c 0)).fun_add ((a 0).fun_mul d)⟩
lemma J2.cmp {f p q r : ℝ → ℝ} {b c} (h : J2 f b c) (k : ∀ t, HasDerivAt p (q t) t) (l : ∀ t, HasDerivAt q (r t) t) : J2 (fun t => p (f t)) (q (f 0)*b) (r (f 0)*b*b+q (f 0)*c) := by
  obtain ⟨F,a,rfl,b⟩ := h
  --> F : ℝ → ℝ;  a : ∀ (t : ℝ), HasDerivAt f (F t) t;  b : HasDerivAt F c 0
  --> ⊢ J2 (fun t => p (f t)) (q (f 0) * F 0) (r (f 0) * F 0 * F 0 + q (f 0) * c)
  exact ⟨_,fun t => (k _).comp t (a t),rfl,((l _).comp 0 (a 0)).fun_mul b⟩
lemma J2.dv {f : Space → ℝ} {a z b c} {x v : Space} (p : PGs a z f) (h : J2 (fun t => f (x+t•v)) b c) : Dv v (Dv v f) x=c := by
  obtain ⟨F,a,-,b⟩ := h
  --> p : PGs a✝ z f;  F : ℝ → ℝ;  a : ∀ (t : ℝ), HasDerivAt (fun t => f (x + t • v)) (F t) t
  --> b : HasDerivAt F c 0
  refine dvl (p.D v).df ?_
  --> ⊢ HasDerivAt (fun t => (Dv v) f (x + t • v)) c 0
  have this (t : ℝ) : Dv v f (x+t•v)=F t := dvl p.df (by
    --> t : ℝ  ⊢ HasDerivAt (fun t_1 => f (x + t • v + t_1 • v)) (F t) 0
    simpa [add_smul,add_assoc] using HasDerivAt.comp_const_add t 0 (a (t+0)))
  simpa only [this] using b
lemma Rk_d (a k s) : HasDerivAt (Rk a k) (k*Rk a (k-1) s-a*Rk a k s) s :=
  ((hasDerivAt_pow k s).fun_mul ((hasDerivAt_id' s).const_mul (-a)).exp).congr_deriv (by unfold Rk; ring)
def LP (m : ℕ) (a : ℝ) (k l : ℕ) (f : ℕ → ℕ → ℝ) : ℝ :=
  4*k*(k+m)*f (k-1) l+l*(l-1)*f k (l-2)-2*a*(2*(m+2*k+l)+3)*f k l+4*a^2*(f (k+1) l+f k (l+2))
lemma cpr_lap (c m a z k l x) : ∑ i, Dv (ee i) (Dv (ee i) (cpr c m a z k l)) x=LP m a k l fun k l => cpr c m a z k l x := by
  have y (c w d : ℂ) (m : ℕ) (t : ℝ) : HasDerivAt (fun t : ℝ => (c*(w+t*d)^m).re) (c*m*d*(w+t*d)^(m-1)).re t :=
    ((((((hasDerivAt_id' (t:ℂ)).mul_const d).const_add w).fun_pow m).const_mul c).congr_deriv (by ring)).real_of_complex
  have Y (v : Space) : J2 (fun t => (c*wz (x+t•v)^m).re) (wz v*(c*m*wz x^(m-1))).re (wz v*wz v*(c*m*(m-1:ℕ)*wz x^(m-1-1))).re := by
    have this (t : ℝ) : wz (x+t•v)=wz x+t*wz v := by apply Complex.ext <;> simp [wz]
    simp only [this]
    --> ⊢ J2 (fun t => (c * (wz x + ↑t * wz v) ^ m).re) … …
    refine ⟨_,y c _ _ m,congrArg _ ?_,(y _ _ _ _ 0).congr_deriv (congrArg _ ?_)⟩ <;> push_cast <;> ring
  have S (v : Space) : J2 (fun t => (x+t•v) 0^2+(x+t•v) 1^2) (2*v 0*x 0+2*v 1*x 1) (2*v 0*v 0+2*v 1*v 1) :=
    ⟨fun t => 2*v 0*(x+t•v) 0+2*v 1*(x+t•v) 1,fun t => (((cod x v 0 t).fun_pow 2).fun_add ((cod x v 1 t).fun_pow 2)).congr_deriv (by simp; ring),by simp,((cod x v 0 0).const_mul _).fun_add ((cod x v 1 0).const_mul _)⟩
  have Z (v : Space) : J2 (fun t => (x+t•v) 2) (v 2) 0 := ⟨_,cod x v 2,rfl,hasDerivAt_const _ _⟩
  have h := fun v => J2.dv (x:=x) (v:=v) (cpr_pg c m a z k l) (((Y v).mul ((S v).cmp (Rk_d a k) fun t => ((Rk_d a (k-1) t).const_mul _).fun_sub ((Rk_d a k t).const_mul _))).mul ((Z v).cmp (g1_d a z l) fun t => ((g1_d a z (l-1) t).const_mul _).fun_sub ((g1_d a z (l+1) t).const_mul _)))
  have e : (wz x*(c*m*wz x^(m-1))).re=m*(c*wz x^m).re := by
    rw [←Complex.re_ofReal_mul]; refine congrArg _ ?_; cases m <;> simp; /-> Y : ∀ (v : Space), J2 (fun t => (c * wz (x + t • v) ^ (n✝ + 1)).re) (wz v * (c * ↑(n✝ + 1) * wz x ^ (n✝ + 1 - 1))).re (wz v * wz v * (c * ↑(n✝ + 1) * ↑(n✝ + 1 - 1) * wz x ^ (n✝ + 1 - 1 - 1))).re  ⊢ wz x * (c * (↑n✝ + 1) * wz x ^ n✝) = (↑n✝ + 1) * (c * wz x ^ (n✝ + 1)) -/ ring
  simp only [h,LP,cpr,zero_smul,add_zero]
  generalize c*m*wz x^(m-1)=A at e ⊢
  --> A : ℂ;  e : (wz x * A).re = ↑m * (c * wz x ^ m).re  ⊢ (long)
  generalize c*m*(m-1:ℕ)*wz x^(m-1-1)=B
  --> B : ℂ  ⊢ (long)
  generalize (c*wz x^m).re=C at e ⊢
  --> C : ℝ;  e : (wz x * A).re = ↑m * C  ⊢ (long)
  simp [wz] at e
  --> e : x.ofLp 0 * A.re - x.ofLp 1 * A.im = ↑m * C  ⊢ (long)
  have r (s) : s*(k*((k-1:ℕ)*Rk a (k-1-1) s-a*Rk a (k-1) s)-a*(k*Rk a (k-1) s-a*Rk a k s))=k*(k-1)*Rk a (k-1) s-2*a*k*Rk a k s+a^2*Rk a (k+1) s := by
    rcases k with _|_|k <;> simp [Rk] <;> ring
  have q : (l:ℝ)*(l-1:ℕ)=l*(l-1) := by cases l <;> simp
  have p : l*g1 a z (l-1+1) (x 2)=l*g1 a z l (x 2) := by cases l <;> simp
  simp [Fin.sum_univ_three,ee,wz,g1',show l-1-1=l-2 from rfl]
  linear_combination 4*g1 a z l (x 2)*((k*Rk a (k-1) (x 0^2+x 1^2)-a*Rk a k (x 0^2+x 1^2))*e+C*r (x 0^2+x 1^2))+C*Rk a k (x 0^2+x 1^2)*(g1 a z (l-2) (x 2)*q-2*a*p)
lemma cpr_TT (c m) {a} (h : 0<a) (z k l) {u : Fn} (hu : H1 u) : TT (cpr c m a z k l) u=-ip (fun x => LP m a k l fun k l => cpr c m a z k l x) u/2 := by
  simp only [←cpr_lap]
  --> ⊢ (TT (cpr c m a z k l)) u = -(ip fun x => ∑ i, (Dv (ee i)) ((Dv (ee i)) (cpr c m a z k l)) x) u / 2
  rw [TT_def,←Finset.sum_fn,ip_comm (∑ _, _),map_sum,←sum_neg_distrib]
  --> ⊢ (∑ k_1, (ip ((Dv (ee k_1)) (cpr c m a z k l))) ((Dv (ee k_1)) u)) / 2 = (∑ x, -(ip u) ((Dv (ee x)) ((Dv (ee x)) (cpr c m a z k l)))) / 2
  refine congrArg (·/2) (sum_congr rfl fun i _ => ?_)
  --> i : Fin 3;  x✝ : i ∈ univ
  --> ⊢ (ip ((Dv (ee i)) (cpr c m a z k l))) ((Dv (ee i)) u) = -(ip u) ((Dv (ee i)) ((Dv (ee i)) (cpr c m a z k l)))
  rw [ibp _ hu (((cpr_pg c m a z k l).D _).h1 h),neg_neg,ip_comm]
lemma LP_lin (L : Fn →ₗ[ℝ] ℝ) (m a k l) (f : ℕ → ℕ → Fn) : L (fun x => LP m a k l fun k l => f k l x)=LP m a k l fun k l => L (f k l) := by
  have : (fun x => LP m a k l fun k l => f k l x)=(4*k*(k+m):ℝ)•f (k-1) l+(l*(l-1):ℝ)•f k (l-2)-(2*a*(2*(m+2*k+l)+3))•f k l+(4*a^2)•(f (k+1) l+f k (l+2)) := rfl
  rw [this]; simp only [map_add,map_sub,map_smul]; /-> ⊢ (4 * ↑k * (↑k + ↑m)) • L (f (k - 1) l) + (↑l * (↑l - 1)) • L (f k (l - 2)) - (2 * a * (2 * (↑m + 2 * ↑k + ↑l) + 3)) • L (f k l) + (4 * a ^ 2) • (L (f (k + 1) l) + L (f k (l + 2))) = LP m a k l fun k l => L (f k l) -/ rfl
def cmu (u : ℕ) : ℂ := if u%2=0 then 1 else -Complex.I
def cy (u : ℕ) (a z : ℝ) (k l : ℕ) : Fn := cpr (cmu u) ((u+1)/2) a z k l
lemma cy_h1 (u) {a} (h : 0<a) (z k l) : H1 (cy u a z k l) := (cpr_pg _ _ a z k l).h1 h

end MCyl

section MDens
-- deps: QF
open Numerics
lemma hsR (x : ℝ) : HasSum (fun n : ℕ => x^n/n.factorial) (exp x) := by
  rw [Real.exp_eq_exp_ℝ]; exact NormedSpace.expSeries_div_hasSum_exp x
lemma hsC (x : ℂ) : HasSum (fun n : ℕ => x^n/n.factorial) (Complex.exp x) := by
  rw [Complex.exp_eq_exp_ℂ]; exact NormedSpace.expSeries_div_hasSum_exp x
lemma Dec.l2 {f : Space → ℝ} (h : Dec f) : MemLp f 2 :=
  (memLp_two_iff_integrable_sq h.1.aestronglyMeasurable).2 h.sq.int
open FourierTransform in
lemma ftz (F : Space → ℝ) (i : ∀ h : Space → ℝ, Tm h → Integrable fun x => h x*F x) (z : ∀ (L : Space →L[ℝ] ℝ) (n : ℕ), ∫ x, L x^n*F x=0) : ∀ᵐ x, F x=0 := by
  have i0 : Integrable F := by simpa using i (fun _ => 1) (by fun_prop)
  have A (L : Space →L[ℝ] ℝ) : ∫ x, Complex.exp (L x*Complex.I)*F x=0 := by
    have s (x) : HasSum (fun n : ℕ => |L x|^n/n.factorial*|F x|) (exp |L x| * |F x|) := by
      exact (hsR |L x|).mul_right |F x|
    have t : Tm fun x => exp |L x| := ⟨by fun_prop,fun a h => ⟨exp (‖L‖^2/a),fun x => by
      --> a : ℝ;  h : a > 0;  x : Space  ⊢ |(fun x => rexp |L x|) x| ≤ rexp (‖L‖ ^ 2 / a) * rexp (a * ‖x‖ ^ 2)
      rw [abs_exp,←exp_add,exp_le_exp]
      --> ⊢ |L x| ≤ ‖L‖ ^ 2 / a + a * ‖x‖ ^ 2
      refine (L.le_opNorm x).trans ?_
      --> ⊢ ‖L‖ * ‖x‖ ≤ ‖L‖ ^ 2 / a + a * ‖x‖ ^ 2
      rw [←sub_le_iff_le_add,le_div_iff₀ h]; /-> ⊢ (‖L‖ * ‖x‖ - a * ‖x‖ ^ 2) * a ≤ ‖L‖ ^ 2 -/ nlinarith [sq_nonneg (‖L‖-a*‖x‖),sq_nonneg ‖L‖,sq_nonneg (a*‖x‖)]⟩⟩
    have m := i0.1
    --> m : AEStronglyMeasurable F volume
    have := hasSum_integral_of_dominated_convergence (μ:=volume) (F:=fun (n : ℕ) x => (L x*Complex.I)^n/n.factorial*F x) (f:=fun x => Complex.exp (L x*Complex.I)*F x) (fun n x => |L x|^n/n.factorial*|F x|) (fun n => by fun_prop) (fun n => ae_of_all _ fun x => by simp) (ae_of_all _ fun x => (s x).summable) (by simpa [fun x => (s x).tsum_eq] using (i _ t).abs) (ae_of_all _ fun x => by
      --> x : Space
      --> ⊢ HasSum (fun n => (↑(L x) * Complex.I) ^ n / ↑n.factorial * ↑(F x)) (Complex.exp (↑(L x) * Complex.I) * ↑(F x))
      exact (hsC (L x*Complex.I)).mul_right (F x:ℂ))
    --> this : HasSum (fun n => ∫ (a : Space), (↑(L a) * Complex.I) ^ n / ↑n.factorial * ↑(F a)) (∫ (a : Space), Complex.exp (↑(L a) * Complex.I) * ↑(F a))
    have e (n : ℕ) : ∫ x, (L x*Complex.I)^n/n.factorial*F x=0 := by
      trans ∫ x, Complex.I^n/n.factorial*(L x^n*F x:ℝ)
      --> ⊢ … = ∫ (x : Space), Complex.I ^ n / ↑n.factorial * ↑(L x ^ n * F x)
      · refine congrArg _ (funext fun x => ?_); push_cast; /-> x : Space  ⊢ (↑(L x) * Complex.I) ^ n / ↑n.factorial * ↑(F x) = Complex.I ^ n / ↑n.factorial * (↑(L x) ^ n * ↑(F x)) -/ ring
      --> ⊢ ∫ (x : Space), Complex.I ^ n / ↑n.factorial * ↑(L x ^ n * F x) = 0
      rw [integral_const_mul,integral_complex_ofReal,z]; /-> ⊢ Complex.I ^ n / ↑n.factorial * ↑0 = 0 -/ simp
    simp only [e] at this; /-> this : HasSum (fun n => 0) (∫ (a : Space), Complex.exp (↑(L a) * Complex.I) * ↑(F a)) -/ exact this.unique hasSum_zero
  refine ae_eq_zero_of_integral_contDiff_smul_eq_zero i0.locallyIntegrable fun g s c => ?_
  --> g : Space → ℝ;  s : ContDiff ℝ (↑⊤) g;  c : HasCompactSupport g  ⊢ ∫ (x : Space), g x • F x = 0
  let G : SchwartzMap Space ℂ := (c.comp_left Complex.ofReal_zero).toSchwartzMap (Complex.ofRealCLM.contDiff.comp s)
  have : ∫ x, (𝓕 (𝓕⁻ G) : SchwartzMap Space ℂ) x•(F x:ℂ)=_ := VectorFourier.integral_fourierIntegral_smul_eq_flip (L:=innerₗ Space) (μ:=volume) continuous_fourierChar continuous_inner (𝓕⁻ G : SchwartzMap Space ℂ).integrable (i0.ofReal (𝕜:=ℂ))
  --> this : ∫ (x : Space), (𝓕 (𝓕⁻ G)) x • ↑(F x) = ∫ (x : Space), (𝓕⁻ G) x • VectorFourier.fourierIntegral 𝐞 volume (innerₗ Space).flip (fun x => ↑(F x)) x
  rw [fourier_fourierInv_eq] at this
  --> this : ∫ (x : Space), G x • ↑(F x) = …
  rw [←Complex.ofReal_eq_zero,←integral_complex_ofReal]
  --> ⊢ ∫ (x : Space), ↑(g x • F x) = 0
  refine Eq.trans (congrArg _ (funext fun x => Complex.ofReal_mul _ _)) (this.trans (integral_eq_zero_of_ae (ae_of_all _ fun y => smul_eq_zero_of_right _ ?_)))
  --> y : Space  ⊢ VectorFourier.fourierIntegral 𝐞 volume (innerₗ Space).flip (fun x => ↑(F x)) y = 0
  refine Eq.trans (congrArg (integral volume) (funext fun x => ?_)) (A ((-2*π)•innerSL ℝ y))
  --> x : Space
  --> ⊢ 𝐞 (-((innerₗ Space).flip x) y) • (fun x => ↑(F x)) x = Complex.exp (↑(((-2 * π) • (innerSL ℝ) y) x) * Complex.I) * ↑(F x)
  simp [Circle.smul_def,Real.fourierChar_apply]
  --> ⊢ Complex.exp (-(2 * ↑π * ↑(inner ℝ x y) * Complex.I)) = Complex.exp (-(2 * ↑π * ↑(inner ℝ y x) * Complex.I)) ∨ F x = 0
  left; /-> ⊢ Complex.exp (-(2 * ↑π * ↑(inner ℝ x y) * Complex.I)) = Complex.exp (-(2 * ↑π * ↑(inner ℝ y x) * Complex.I)) -/ rw [real_inner_comm]
lemma dens (S : Submodule ℝ Fn) (d : ∀ f∈S, Dec f) {e : Space → ℝ} (de : Dec e) (e0 : ∀ x, e x≠0) (m : ∀ (L : Space →L[ℝ] ℝ) (n : ℕ), (fun x => L x^n*e x)∈S) {v : Space → ℝ} (dv : Dec v) {ε : ℝ} (h : 0<ε) : ∃ p∈S, ip (v-p) (v-p)<ε := by
  let K : Submodule ℝ (Lp ℝ 2 (volume : Measure Space)) :=
    { carrier := {F | ∃ p∈S, ⇑F=ᵐ[volume] p}
      zero_mem' := ⟨0,S.zero_mem,Lp.coeFn_zero _ _ _⟩
      add_mem' := fun ⟨p,a,b⟩ ⟨q,c,d⟩ => ⟨p+q,S.add_mem a c,(Lp.coeFn_add _ _).trans (b.add d)⟩
      smul_mem' := fun c F ⟨p,a,b⟩ => ⟨c•p,S.smul_mem c a,(Lp.coeFn_smul _ _).trans (b.const_smul c)⟩ }
  have : K.topologicalClosure=⊤ := by
    rw [Submodule.topologicalClosure_eq_top_iff,Submodule.eq_bot_iff]
    --> ⊢ ∀ x ∈ Kᗮ, x = 0
    intro f hf
    --> f : ↥(Lp ℝ 2 volume);  hf : f ∈ Kᗮ  ⊢ f = 0
    rw [Lp.eq_zero_iff_ae_eq_zero]
    --> ⊢ ↑↑f =ᵐ[volume] 0
    refine (ftz (fun x => e x*f x) (fun h t => ?_) fun L n => ?_).mono fun x h => by simpa [e0] using h
    --> h : Space → ℝ;  t : Tm h  ⊢ Integrable (fun x => h x * (e x * ↑↑f x)) volume
    · simpa [Pi.mul_def,mul_assoc] using (Dec.tmul t de).l2.integrable_mul (Lp.memLp f)
    --> L : Space →L[ℝ] ℝ;  n : ℕ  ⊢ ∫ (x : Space), L x ^ n * (e x * ↑↑f x) = 0
    have l := (d _ (m L n)).l2
    --> l : MemLp (fun x => L x ^ n * e x) 2 volume
    rw [←hf (l.toLp _) ⟨_,m L n,l.coeFn_toLp⟩,L2.inner_def]
    --> ⊢ … = ∫ (a : Space), inner ℝ (↑↑(MemLp.toLp (fun x => L x ^ n * e x) l) a) (↑↑f a)
    refine integral_congr_ae (l.coeFn_toLp.mono fun x h => ?_)
    --> x : Space;  h : ↑↑(MemLp.toLp (fun x => L x ^ n * e x) l) x = (fun x => L x ^ n * e x) x
    --> ⊢ (fun x => L x ^ n * (e x * ↑↑f x)) x = (fun a => …) x
    simp [h]; /-> ⊢ L x ^ n * (e x * ↑↑f x) = ↑↑f x * (L x ^ n * e x) -/ ring
  have : dv.l2.toLp v∈K.topologicalClosure := this ▸ trivial
  obtain ⟨F,⟨p,a,b⟩,c⟩ := Metric.mem_closure_iff.1 this _ (sqrt_pos.2 h)
  --> F : ↥(Lp ℝ 2 volume);  c : dist (MemLp.toLp v ⋯) F < √ε;  p : Fn;  a : p ∈ S;  b : ↑↑F =ᵐ[volume] p
  rw [lt_sqrt dist_nonneg,dist_eq_norm,←real_inner_self_eq_norm_sq,L2.inner_def] at c
  --> c : ∫ (a : Space), inner ℝ (↑↑(MemLp.toLp v ⋯ - F) a) (↑↑(MemLp.toLp v ⋯ - F) a) < ε
  have k : Dec (v-p) := dv.sub (d p a)
  refine ⟨p,a,lt_of_eq_of_lt ((ip_eq k k).trans (integral_congr_ae ?_)) c⟩
  --> ⊢ (fun x => (v - p) x * (v - p) x) =ᵐ[volume] fun a => inner ℝ (↑↑(MemLp.toLp v ⋯ - F) a) (↑↑(MemLp.toLp v ⋯ - F) a)
  refine ((Lp.coeFn_sub (dv.l2.toLp v) F).trans (dv.l2.coeFn_toLp.sub b)).mono fun x h => ?_
  --> x : Space;  h : ↑↑(MemLp.toLp v ⋯ - F) x = (v - p) x
  --> ⊢ (fun x => (v - p) x * (v - p) x) x = (fun a => …) x
  simp only [h]; /-> ⊢ (v - p) x * (v - p) x = inner ℝ ((v - p) x) ((v - p) x) -/ simp [sq]
lemma prj {V : Type} [AddCommGroup V] [Module ℝ V] (H : Submodule ℝ V) (B : V →ₗ[ℝ] V →ₗ[ℝ] ℝ) (c : ∀ u v, B u v=B v u) (P : ∀ v∈H, 0 ≤ B v v) {s : Set V} (f : s.Finite) : s ⊆ H → ∀ v∈H, ∃ p∈Submodule.span ℝ s, ∀ q∈Submodule.span ℝ s, B q (v-p)=0 := by
  induction s,f using Set.Finite.induction_on with
  --> ⊢ ∅ ⊆ ↑H → ∀ v ∈ H, ∃ p ∈ Submodule.span ℝ ∅, ∀ q ∈ Submodule.span ℝ ∅, (B q) (v - p) = 0
  | empty => simp
  | @insert g s _ _ i =>
    --> g : V;  a✝ : g ∉ s
    --> i : s ⊆ ↑H → ∀ v ∈ H, ∃ p ∈ Submodule.span ℝ s, ∀ q ∈ Submodule.span ℝ s, (B q) (v - p) = 0
    --> ⊢ insert g s ⊆ ↑H → ∀ v ∈ H, ∃ p ∈ Submodule.span ℝ (insert g s), ∀ q ∈ Submodule.span ℝ (insert g s), (B q) (v - p) = 0
    intro h v hv
    --> h : insert g s ⊆ ↑H;  v : V;  hv : v ∈ H
    obtain ⟨hg,hs⟩ := Set.insert_subset_iff.1 h
    --> hg : g ∈ ↑H;  hs : s ⊆ ↑H
    obtain ⟨p,a,b⟩ := i hs v hv
    --> p : V;  a : p ∈ Submodule.span ℝ s;  b : ∀ q ∈ Submodule.span ℝ s, (B q) (v - p) = 0
    obtain ⟨r,d,e⟩ := i hs g hg
    --> r : V;  d : r ∈ Submodule.span ℝ s;  e : ∀ q ∈ Submodule.span ℝ s, (B q) (g - r) = 0
    have l := Submodule.span_le.2 hs
    --> l : Submodule.span ℝ s ≤ H
    obtain ⟨t,ht⟩ : ∃ t : ℝ, B (g-r) (v-p-t•(g-r))=0 := by
      have x := H.sub_mem hv (l a); have y := H.sub_mem hg (l d)
      --> x : v - p ∈ H;  y : g - r ∈ H
      generalize g-r=G at y; generalize v-p=U at x
      --> G : V;  y : G ∈ H;  U : V;  x : U ∈ H  ⊢ ∃ t, (B G) (U - t • G) = 0
      by_cases z : B G G=0
      --> z : (B G) G = 0
      · refine ⟨0,?_⟩; simp; by_contra n
        --> n : ¬(B G) U = 0  ⊢ False
        have := P _ (H.sub_mem x (H.smul_mem ((B U U+1)/B G U) y))
        --> this : 0 ≤ (B (U - (((B U) U + 1) / (B G) U) • G)) (U - (((B U) U + 1) / (B G) U) • G)
        simp [z,c U G,n] at this; /-> this : (B U) U + 1 ≤ -1 -/ linarith [P U x]
      --> z : ¬(B G) G = 0
      exact ⟨B G U/B G G,by simp [z]⟩
    refine ⟨p+t•(g-r),Submodule.mem_span_insert.2 ⟨t,p-t•r,sub_mem a (Submodule.smul_mem _ _ d),by module⟩,fun q hq => ?_⟩
    --> q : V;  hq : q ∈ Submodule.span ℝ (insert g s)  ⊢ (B q) (v - (p + t • (g - r))) = 0
    obtain ⟨u,w,hw,rfl⟩ := Submodule.mem_span_insert.1 hq
    --> u : ℝ;  w : V;  hw : w ∈ Submodule.span ℝ s;  hq : u • g + w ∈ Submodule.span ℝ (insert g s)
    --> ⊢ (B (u • g + w)) (v - (p + t • (g - r))) = 0
    have k := add_mem (Submodule.smul_mem _ u d) hw
    --> k : u • r + w ∈ Submodule.span ℝ s
    rw [←sub_sub,show u•g+w=u•(g-r)+(u•r+w) by module,LinearMap.map_add₂,LinearMap.map_smul₂,ht,map_sub,map_smul,b _ k,e _ k]; /-> ⊢ u • 0 + (0 - t • 0) = 0 -/ simp
lemma lad {V : Type} [AddCommGroup V] [Module ℝ V] (H : Submodule ℝ V) (B E : V →ₗ[ℝ] V →ₗ[ℝ] ℝ) (c : ∀ u v, B u v=B v u) (P : ∀ v∈H, 0 ≤ B v v) (c' : ∀ u v, E u v=E v u) (P' : ∀ v∈H, 0 ≤ E v v) (S : ℕ → Submodule ℝ V) (mo : Monotone S) (l : ∀ n, S n ≤ H) (pj : ∀ n, ∀ v∈H, ∃ p∈S n, ∀ q∈S n, B q (v-p)=0) (tr : ∀ n, ∀ p∈S (n+1), ∃ q∈S n, ∀ v∈H, E p v=n*B p v+B q v) (de : ∀ v∈H, ∀ ε>0, ∃ n, ∃ p∈S n, B (v-p) (v-p)<ε) (N : ℕ) (v) (hv : v∈H) : ∃ p∈S N, N*B (v-p) (v-p) ≤ E v v := by
  have sp (n p w) (hp : p∈S n) (hw : w∈H) (o : ∀ q∈S n, B q w=0) : E (w+p) (w+p)=E w w+E p p := by
    obtain ⟨q,a,b⟩ := tr n p (mo n.le_succ hp)
    --> q : V;  a : q ∈ S n;  b : ∀ v ∈ H, (E p) v = ↑n * (B p) v + (B q) v
    simp [c' w p,b w hw,o p hp,o q a]
  have A (m : ℕ) : ∀ (N : ℕ), ∀ v∈H, (∀ q∈S N, B q v=0) → ∀ p∈S (N+m), N*(B v v-B (v-p) (v-p)) ≤ E v v := by
    induction m with
    | zero =>
      --> ⊢ ∀ (N : ℕ), ∀ v ∈ H, (∀ q ∈ S N, (B q) v = 0) → ∀ p ∈ S (N + 0), ↑N * ((B v) v - (B (v - p)) (v - p)) ≤ (E v) v
      intro N v hv o p hp
      --> hv✝ : v✝ ∈ H;  o : ∀ q ∈ S N, (B q) v = 0;  p : V;  hp : p ∈ S (N + 0)
      refine (mul_nonpos_of_nonneg_of_nonpos N.cast_nonneg ?_).trans (P' v hv)
      --> ⊢ (B v) v - (B (v - p)) (v - p) ≤ 0
      simpa [c v p,o p hp] using P p (l _ hp)
    | succ m i =>
      --> i : ∀ (N : ℕ), ∀ v ∈ H, (∀ q ∈ S N, (B q) v = 0) → ∀ p ∈ S (N + m), ↑N * ((B v) v - (B (v - p)) (v - p)) ≤ (E v) v
      --> ⊢ ∀ (N : ℕ), ∀ v ∈ H, (∀ q ∈ S N, (B q) v = 0) → ∀ p ∈ S (N + (m + 1)), …
      intro N v hv o p hp
      --> hv✝ : v✝ ∈ H;  o : ∀ q ∈ S N, (B q) v = 0;  p : V;  hp : p ∈ S (N + (m + 1))
      obtain ⟨r,a,b⟩ := pj (N+1) v hv
      --> r : V;  a : r ∈ S (N + 1);  b : ∀ q ∈ S (N + 1), (B q) (v - r) = 0
      have hw := H.sub_mem hv (l _ a)
      --> hw : v - r ∈ H
      obtain ⟨w,rfl⟩ : ∃ w, v=w+r := ⟨v-r,by simp⟩
      --> ⊢ ↑N * ((B (w + r)) (w + r) - (B (w + r - p)) (w + r - p)) ≤ (E (w + r)) (w + r)
      rw [add_sub_cancel_right] at b hw
      --> b : ∀ q ∈ S (N + 1), (B q) w = 0;  hw : w ∈ H
      have h := i (N+1) w hw b (p-r) (sub_mem (mo (by omega) hp) (mo (by omega) a))
      --> h : ↑(N + 1) * ((B w) w - (B (w - (p - r))) (w - (p - r))) ≤ (E w) w
      obtain ⟨q,d,e⟩ := tr N r a
      --> q : V;  d : q ∈ S N;  e : ∀ v ∈ H, (E r) v = ↑N * (B r) v + (B q) v
      have z : B q r=0 := by simpa [b q (mo N.le_succ d)] using o q d
      have y : B (w+r) (w+r)=B w w+B r r := by simp [c w r,b r a]
      rw [sp _ r w a hw b,e r (l _ a),z,y,show w+r-p=w-(p-r) by abel]
      --> ⊢ ↑N * ((B w) w + (B r) r - (B (w - (p - r))) (w - (p - r))) ≤ (E w) w + (↑N * (B r) r + 0)
      push_cast at h
      --> h : (↑N + 1) * ((B w) w - (B (w - (p - r))) (w - (p - r))) ≤ (E w) w
      have := P' w hw; have n : (0:ℝ) ≤ N := N.cast_nonneg
      --> this : 0 ≤ (E w) w
      rcases le_total (B w w) (B (w-(p-r)) (w-(p-r))) with k|k <;> nlinarith
  obtain ⟨p,a,b⟩ := pj N v hv
  --> p : V;  a : p ∈ S N;  b : ∀ q ∈ S N, (B q) (v - p) = 0
  have hw := H.sub_mem hv (l _ a)
  --> hw : v - p ∈ H
  have e := sp N p _ a hw b
  --> e : (E (v - p + p)) (v - p + p) = (E (v - p)) (v - p) + (E p) p
  rw [sub_add_cancel] at e
  --> e : (E v) v = (E (v - p)) (v - p) + (E p) p
  refine ⟨p,a,le_of_forall_pos_le_add fun ε h => ?_⟩
  --> ε : ℝ;  h : 0 < ε  ⊢ ↑N * (B (v - p)) (v - p) ≤ (E v) v + ε
  obtain ⟨n,q,d,k⟩ := de _ hw (ε/(N+1)) (by positivity)
  --> n : ℕ;  q : V;  d : q ∈ S n;  k : (B (v - p - q)) (v - p - q) < ε / (↑N + 1)
  rw [lt_div_iff₀ (by positivity)] at k
  --> k : (B (v - p - q)) (v - p - q) * (↑N + 1) < ε
  linarith [A n N _ hw b q (mo (by omega) d),P' p (l _ a),P _ (H.sub_mem hw (l _ d))]

end MDens

section MHO
-- deps: Cyl Dens

lemma meq {S : Submodule ℝ Fn} {f g : Fn} (h : f∈S) (e : ∀ x, g x=f x) : g∈S := by rwa [funext e]
lemma deq {f g : Space → ℝ} (h : Dec f) (e : ∀ x, g x=f x) : Dec g := by rwa [funext e]
lemma IIc {f g : Space → ℝ} (h : ∀ x, f x=g x) : II f=II g := congrArg _ (funext h)
def VN (a z : ℝ) (n : ℕ) : Submodule ℝ Fn := Submodule.span ℝ {f | ∃ u k l, (u+1)/2+2*k+l<n ∧ f=cy u a z k l}
lemma VN_mono (a z) : Monotone (VN a z) := fun _ _ h => Submodule.span_mono fun _ ⟨u,k,l,p,e⟩ => ⟨u,k,l,p.trans_le h,e⟩
lemma VN_h1 {a z n f} (h : 0<a) (k : f∈VN a z n) : H1 f :=
  (Submodule.span_le (p:=H1s Space)).2 (by rintro _ ⟨u,k,l,-,rfl⟩; exact cy_h1 u h z k l) k
lemma cpr_VN (c : ℂ) (m a z k l) {n} (h : m+2*k+l<n) : cpr c m a z k l∈VN a z n := by
  have f (u) (e : (u+1)/2=m) : cpr (cmu u) m a z k l∈VN a z n := Submodule.subset_span ⟨u,k,l,by omega,by rw [cy,e]⟩
  rcases m with _|m
  --> h : 0 + 2 * k + l < n;  f : ∀ (u : ℕ), (u + 1) / 2 = 0 → cpr (cmu u) 0 a z k l ∈ VN a z n
  --> ⊢ cpr c 0 a z k l ∈ VN a z n
  · refine meq ((VN a z n).smul_mem c.re (f 0 rfl)) fun x => ?_
    --> x : Space  ⊢ cpr c 0 a z k l x = (c.re • cpr (cmu 0) 0 a z k l) x
    simp [cpr,cmu,mul_assoc]
  --> h : m + 1 + 2 * k + l < n
  --> f : ∀ (u : ℕ), (u + 1) / 2 = m + 1 → cpr (cmu u) (m + 1) a z k l ∈ VN a z n
  --> ⊢ cpr c (m + 1) a z k l ∈ VN a z n
  · have p := f (2*m+2) (by omega)
    --> p : cpr (cmu (2 * m + 2)) (m + 1) a z k l ∈ VN a z n
    have q := f (2*m+1) (by omega)
    --> q : cpr (cmu (2 * m + 1)) (m + 1) a z k l ∈ VN a z n
    rw [cmu, if_pos (by omega)] at p
    --> p : cpr 1 (m + 1) a z k l ∈ VN a z n
    rw [cmu, if_neg (by omega)] at q
    --> q : cpr (-Complex.I) (m + 1) a z k l ∈ VN a z n
    refine meq (sub_mem ((VN a z n).smul_mem c.re p) ((VN a z n).smul_mem c.im q)) fun x => ?_
    --> x : Space
    --> ⊢ cpr c (m + 1) a z k l x = (c.re • cpr 1 (m + 1) a z k l - c.im • cpr (-Complex.I) (m + 1) a z k l) x
    simp only [Pi.smul_apply,Pi.add_apply,Pi.sub_apply,smul_eq_mul,cpr,one_mul,Complex.mul_re,Complex.neg_re,Complex.neg_im,Complex.I_re,Complex.I_im]; /-> ⊢ (c.re * (wz x ^ (m + 1)).re - c.im * (wz x ^ (m + 1)).im) * Rk a k (x.ofLp 0 ^ 2 + x.ofLp 1 ^ 2) * g1 a z l (x.ofLp 2) = c.re * ((wz x ^ (m + 1)).re * Rk a k (x.ofLp 0 ^ 2 + x.ofLp 1 ^ 2) * g1 a z l (x.ofLp 2)) - c.im * ((-0 * (wz x ^ (m + 1)).re - -1 * (wz x ^ (m + 1)).im) * Rk a k (x.ofLp 0 ^ 2 + x.ofLp 1 ^ 2) * g1 a z l (x.ofLp 2)) -/ ring
lemma VN_dense {a} (h : 0<a) (z) {v : Space → ℝ} (dv : Dec v) {ε : ℝ} (e : 0<ε) : ∃ n, ∃ p∈VN a z n, ip (v-p) (v-p)<ε := by
  let S : Submodule ℝ Fn := ⨆ n, VN a z n
  have M {f} : f∈S ↔ ∃ n, f∈VN a z n := Submodule.mem_iSup_of_directed _ (VN_mono a z).directed_le
  have C (c m k l) : cpr c m a z k l∈S := M.2 ⟨_,cpr_VN c m a z k l (Nat.lt_succ_self _)⟩
  have W (d c : ℂ) (m k l) : (fun x => (d*wz x).re*cpr c m a z k l x)∈S := by
    rcases m with _|m
    --> ⊢ (fun x => (d * wz x).re * cpr c 0 a z k l x) ∈ S
    · refine meq (C (c.re*d) 1 k l) fun x => ?_
      --> x : Space  ⊢ (d * wz x).re * cpr c 0 a z k l x = cpr (↑c.re * d) 1 a z k l x
      simp only [cpr,pow_zero,pow_one,mul_one,mul_assoc (c.re:ℂ),Complex.re_ofReal_mul]; /-> ⊢ (d * wz x).re * (c.re * Rk a k (x.ofLp 0 ^ 2 + x.ofLp 1 ^ 2) * g1 a z l (x.ofLp 2)) = c.re * (d * wz x).re * Rk a k (x.ofLp 0 ^ 2 + x.ofLp 1 ^ 2) * g1 a z l (x.ofLp 2) -/ ring
    --> ⊢ (fun x => (d * wz x).re * cpr c (m + 1) a z k l x) ∈ S
    · refine meq (S.smul_mem (1/2:ℝ) (add_mem (C (c*d) (m+1+1) k l) (C (c*⟨d.re,-d.im⟩) m (k+1) l))) fun x => ?_
      --> x : Space
      --> ⊢ … = ((1 / 2) • (cpr (c * d) (m + 1 + 1) a z k l + cpr (c * { re := d.re, im := -d.im }) m a z (k + 1) l)) x
      simp only [Pi.smul_apply,Pi.add_apply,Pi.sub_apply,smul_eq_mul,cpr,Rk,pow_succ (wz x),Complex.mul_re,Complex.mul_im]
      generalize wz x^m=w
      --> w : ℂ  ⊢ (long)
      simp only [wz]; ring
  have X (L : Space →L[ℝ] ℝ) (f : Fn) (hf : f∈S) : (fun x => L x*f x)∈S := by
    obtain ⟨n,hn⟩ := M.1 hf
    --> n : ℕ;  hn : f ∈ VN a z n
    clear hf
    induction hn using Submodule.span_induction with
    | mem f hf =>
      --> hf : f ∈ {f | ∃ u k l, (u + 1) / 2 + 2 * k + l < n ∧ f = cy u a z k l}
      obtain ⟨u,k,l,-,rfl⟩ := hf
      --> u k l : ℕ  ⊢ (fun x => L x * cy u a z k l x) ∈ S
      refine meq (add_mem (W ⟨L (ee 0),-L (ee 1)⟩ (cmu u) ((u+1)/2) k l) (S.smul_mem (L (ee 2)) (add_mem (C (cmu u) ((u+1)/2) k (l+1)) (S.smul_mem z (C (cmu u) ((u+1)/2) k l))))) fun x => ?_
      --> x : Space
      --> ⊢ L x * cy u a z k l x = ((fun x => ({ re := L (ee 0), im := -L (ee 1) } * wz x).re * cpr (cmu u) ((u + 1) / 2) a z k l x) + L (ee 2) • (cpr (cmu u) ((u + 1) / 2) a z k (l + 1) + z • cpr (cmu u) ((u + 1) / 2) a z k l)) x
      have : L x=x 0*L (ee 0)+x 1*L (ee 1)+x 2*L (ee 2) := by
        have : x=x 0•ee 0+x 1•ee 1+x 2•ee 2 := by ext i; /-> i : Fin 3  ⊢ x.ofLp i = (x.ofLp 0 • ee 0 + x.ofLp 1 • ee 1 + x.ofLp 2 • ee 2).ofLp i -/ fin_cases i <;> simp [ee]
        simpa using congrArg L this
      simp only [Pi.smul_apply,Pi.add_apply,Pi.sub_apply,smul_eq_mul,this,cy,cpr,g1,Complex.mul_re _ (wz x)]
      generalize (cmu u*wz x^((u+1)/2)).re=w
      --> w : ℝ  ⊢ (long)
      simp only [wz]; ring
    --> ⊢ (fun x => L x * 0 x) ∈ S
    | zero => exact meq S.zero_mem (by simp)
    --> g : Fn;  hx✝ : f ∈ Submodule.span ℝ {f | ∃ u k l, (u + 1) / 2 + 2 * k + l < n ∧ f = cy u a z k l}
    --> hy✝ : g ∈ Submodule.span ℝ {f | ∃ u k l, (u + 1) / 2 + 2 * k + l < n ∧ f = cy u a z k l}
    --> p : (fun x => L x * f x) ∈ S;  q : (fun x => L x * g x) ∈ S  ⊢ (fun x => L x * (f + g) x) ∈ S
    | add f g _ _ p q => exact meq (add_mem p q) (by simp [mul_add])
    --> c : ℝ;  hx✝ : f ∈ Submodule.span ℝ {f | ∃ u k l, (u + 1) / 2 + 2 * k + l < n ∧ f = cy u a z k l}
    --> p : (fun x => L x * f x) ∈ S  ⊢ (fun x => L x * (c • f) x) ∈ S
    | smul c f _ p => exact meq (S.smul_mem c p) (by simp [mul_left_comm])
  obtain ⟨p,hp,q⟩ := dens S (fun f hf => let ⟨n,k⟩ := M.1 hf; (VN_h1 h k).d0) (gz_dec h z) (fun x => exp_ne_zero _) (fun L n => by
    --> L : Space →L[ℝ] ℝ;  n : ℕ  ⊢ (fun x => L x ^ n * gz a z x) ∈ S
    induction n with
    --> ⊢ (fun x => L x ^ 0 * gz a z x) ∈ S
    | zero => exact meq (C 1 0 0 0) (by simp [cpr_e])
    --> ih : (fun x => L x ^ n * gz a z x) ∈ S  ⊢ (fun x => L x ^ (n + 1) * gz a z x) ∈ S
    | succ n ih => exact meq (X L _ ih) fun x => by ring) dv e
  --> p : Fn;  hp : p ∈ S;  q : (ip (v - p)) (v - p) < ε
  obtain ⟨n,k⟩ := M.1 hp
  --> n : ℕ;  k : p ∈ VN a z n
  exact ⟨n,p,k,q⟩
def XK (z : ℝ) (k : Fin 3) (x : Space) : ℝ := x k-(if k=2 then z else 0)
def KD (u : Space → ℝ) (x : Space) : ℝ := (∑ k : Fin 3, Dv (ee k) u x^2)/2
lemma XK_po (z k) : Po (XK z k) := by unfold XK; /-> ⊢ Po fun x => x.ofLp k - if k = 2 then z else 0 -/ exact (Po.x k).sub (Po.c _)
lemma gz_k (a z) (k : Fin 3) (x) : Dv (ee k) (gz a z) x=-2*a*XK z k x*gz a z x := by
  rw [gz_D]; /-> ⊢ -2 * a * ((ee k).ofLp 0 * x.ofLp 0 + (ee k).ofLp 1 * x.ofLp 1 + (ee k).ofLp 2 * (x.ofLp 2 - z)) * gz a z x = -2 * a * XK z k x * gz a z x -/ fin_cases k <;> simp [ee,XK]
lemma gz_add (a b z x) : gz (a+b) z x=gz a z x*gz b z x := by simp only [gz,← exp_add]; congr 1; /-> ⊢ -(a + b) * rq z x = -a * rq z x + -b * rq z x -/ ring
lemma gz_h1 {t} (h : 0≤t) (z) {u : Space → ℝ} (hu : H1 u) : H1 (fun x => gz t z x*u x) :=
  hu.mul (gz_df t z) (gz_tm h z) fun v => by
    --> ⊢ Tm ((Dv v) (gz t z))
    rw [funext (gz_D t z v)]; /-> ⊢ Tm fun x => -2 * t * (v.ofLp 0 * x.ofLp 0 + v.ofLp 1 * x.ofLp 1 + v.ofLp 2 * (x.ofLp 2 - z)) * gz t z x -/ exact Tm.mul (by fun_prop) (gz_tm h z)
lemma ims {t} (h : 0≤t) (z c : ℝ) {u : Space → ℝ} (hu : H1 u) :
    ∑ k : Fin 3, II (fun x => gz t z x*(Dv (ee k) u x+c*XK z k x*u x)^2)=2*II (fun x => gz t z x*KD u x)+(c^2+2*c*t)*II (fun x => rq z x*(gz t z x*u x^2))-3*c*II (fun x => gz t z x*u x^2) := by
  let F (k : Fin 3) (x : Space) := gz t z x*(2*XK z k x*u x*Dv (ee k) u x+(1-2*t*XK z k x^2)*u x^2)
  have Z (k : Fin 3) : II (F k)=0 := by
    have p := XK_po z k
    --> p : Po (XK z k)
    have a := hu.mul p.df p.tm fun v => (p.D v).tm
    --> a : H1 fun x => XK z k x * u x
    have d (x) : Dv (ee k) (XK z k) x=1 := dvl p.df (by simpa [ee,XK] using (cod x (ee k) k 0).sub_const (if k=2 then z else 0))
    have i := ibp (ee k) (gz_h1 h z a) hu
    --> i : (ip fun x => gz t z x * (XK z k x * u x)) ((Dv (ee k)) u) = -(ip ((Dv (ee k)) fun x => gz t z x * (XK z k x * u x))) u
    rw [eq_neg_iff_add_eq_zero,Dv_mul _ (gz_df t z) a.df,Dv_mul _ p.df hu.df,ip_def,ip_def,← II_add] at i
    --> i : (II fun x => gz t z x * (XK z k x * u x) * (Dv (ee k)) u x + ((Dv (ee k)) (gz t z) x * (XK z k x * u x) + gz t z x * (fun x => (Dv (ee k)) (XK z k) x * u x + XK z k x * (Dv (ee k)) u x) x) * u x) = 0
    refine (IIc fun x => ?_).trans i
    --> x : Space
    --> ⊢ F k x = gz t z x * (XK z k x * u x) * (Dv (ee k)) u x + ((Dv (ee k)) (gz t z) x * (XK z k x * u x) + gz t z x * (fun x => (Dv (ee k)) (XK z k) x * u x + XK z k x * (Dv (ee k)) u x) x) * u x
    simp only [F,gz_k,d]; /-> ⊢ gz t z x * (2 * XK z k x * u x * (Dv (ee k)) u x + (1 - 2 * t * XK z k x ^ 2) * u x ^ 2) = … + (-2 * t * XK z k x * gz t z x * (XK z k x * u x) + gz t z x * (1 * u x + XK z k x * (Dv (ee k)) u x)) * u x -/ ring
  have Y : II (fun x => c*(F 0 x+F 1 x+F 2 x))=0 := by rw [II_mul,II_add,II_add,Z,Z,Z]; /-> ⊢ c * (0 + 0 + 0) = 0 -/ ring
  rw [← II_sum,← II_mul,← II_mul,← II_mul,← II_add,← II_sub,← sub_eq_zero,← II_sub]
  --> ⊢ (II fun x => ∑ i, gz t z x * ((Dv (ee i)) u x + c * XK z i x * u x) ^ 2 - (2 * (gz t z x * KD u x) + (c ^ 2 + 2 * c * t) * (rq z x * (gz t z x * u x ^ 2)) - 3 * c * (gz t z x * u x ^ 2))) = 0
  refine (IIc fun x => ?_).trans Y
  --> x : Space  ⊢ … = c * (F 0 x + F 1 x + F 2 x)
  have : rq z x=XK z 0 x^2+XK z 1 x^2+XK z 2 x^2 := by simp [rq,XK]
  simp only [F,KD,Fin.sum_univ_three,this]; ring
def HE (a z : ℝ) : BF := (1/(4*a))•((2:ℝ)•TT+(4*a^2)•PV (rq z)-(6*a)•ip)
lemma HE_e (a z u v) : HE a z u v=(2*TT u v+4*a^2*PV (rq z) u v-6*a*ip u v)/(4*a) := by simp only [HE,map_add,map_sub,map_smul,LinearMap.add_apply,LinearMap.sub_apply,LinearMap.smul_apply,smul_eq_mul]; /-> ⊢ 1 / (4 * a) * … = (2 * (TT u) v + 4 * a ^ 2 * ((PV (rq z)) u) v - 6 * a * (ip u) v) / (4 * a) -/ ring
lemma TT_KD (u) : TT u u=II (KD u) := by
  rw [TT_def]; simp only [ip_def]; rw [← II_sum, div_eq_inv_mul, ← II_mul]; /-> ⊢ (II fun x => 2⁻¹ * ∑ i, (Dv (ee i)) u x * (Dv (ee i)) u x) = II (KD u) -/ exact IIc fun x => by simp only [KD,sq,div_eq_inv_mul]
lemma KD_dec {u : Space → ℝ} (h : H1 u) : Dec (KD u) :=
  deq ((((h.d1 (ee 0)).sq.add (h.d1 (ee 1)).sq).add (h.d1 (ee 2)).sq).smul (1/2)) fun x => by simp only [KD,Fin.sum_univ_three]; /-> ⊢ ((Dv (ee 0)) u x ^ 2 + (Dv (ee 1)) u x ^ 2 + (Dv (ee 2)) u x ^ 2) / 2 = 1 / 2 * ((Dv (ee 0)) u x ^ 2 + (Dv (ee 1)) u x ^ 2 + (Dv (ee 2)) u x ^ 2) -/ ring
lemma holad {a} (h : 0<a) (z) (N : ℕ) {v : Space → ℝ} (hv : H1 v) : ∃ p∈VN a z N, N*ip (v-p) (v-p) ≤ HE a z v v := by
  refine lad (H1s Space) ip (HE a z) (fun _ _ => by rw [ip_comm]) (fun v hv => ip_pos (H1.d0 hv)) (fun u v => by rw [HE_e,HE_e,TT_comm,PV_comm,ip_comm]) (fun v hv => ?_) (VN a z) (VN_mono a z) (fun n f k => VN_h1 h k) (fun n => ?_) (fun n p hp => ?_) (fun v hv ε e => VN_dense h z (H1.d0 hv) e) N v hv
  --> hv✝ : H1 v✝;  hv : v ∈ H1s Space  ⊢ 0 ≤ ((HE a z) v) v
  · have hv : H1 v := hv
    have i := le_of_le_of_eq (a:=(0:ℝ)) (sum_nonneg fun k _ => (Dec.tmul (gz_tm le_rfl z) ((hv.d1 (ee k)).add (Dec.tmul ((Po.c (2*a)).mul (XK_po z k)).tm hv.d0)).sq).pos fun x => mul_nonneg (exp_pos _).le (sq_nonneg _)) (ims le_rfl z (2*a) hv)
    --> i : 0 ≤ ((2 * II fun x => gz 0 z x * KD v x) + ((2 * a) ^ 2 + 2 * (2 * a) * 0) * II fun x => rq z x * (gz 0 z x * v x ^ 2)) - 3 * (2 * a) * II fun x => gz 0 z x * v x ^ 2
    have g (x) : gz 0 z x=1 := by simp [gz]
    simp only [g,one_mul] at i
    --> i : 0 ≤ ((2 * II fun x => KD v x) + ((2 * a) ^ 2 + 2 * (2 * a) * 0) * II fun x => rq z x * v x ^ 2) - 3 * (2 * a) * II fun x => v x ^ 2
    rw [HE_e,TT_KD,PV_def,ip_def]
    --> ⊢ 0 ≤ ((2 * II (KD v) + 4 * a ^ 2 * II fun x => rq z x * (v x * v x)) - 6 * a * II fun x => v x * v x) / (4 * a)
    simp only [← sq]
    --> ⊢ 0 ≤ ((2 * II (KD v) + 4 * a ^ 2 * II fun x => rq z x * v x ^ 2) - 6 * a * II fun x => v x ^ 2) / (4 * a)
    exact div_nonneg (by linarith) (by positivity)
  --> n : ℕ  ⊢ ∀ v ∈ H1s Space, ∃ p ∈ VN a z n, ∀ q ∈ VN a z n, (ip q) (v - p) = 0
  · exact prj (H1s Space) ip (fun _ _ => by rw [ip_comm]) (fun v hv => ip_pos (H1.d0 hv))
      ((Set.finite_range fun p : Fin (2*n)×Fin n×Fin n => cy p.1 a z p.2.1 p.2.2).subset (by rintro _ ⟨u,k,l,p,rfl⟩; /-> u k l : ℕ;  p : (u + 1) / 2 + 2 * k + l < n  ⊢ cy u a z k l ∈ Set.range fun p => cy (↑p.1) a z ↑p.2.1 ↑p.2.2 -/ exact ⟨(⟨u,by omega⟩,⟨k,by omega⟩,⟨l,by omega⟩),rfl⟩))
      (by rintro _ ⟨u,k,l,-,rfl⟩; /-> u k l : ℕ  ⊢ cy u a z k l ∈ ↑(H1s Space) -/ exact cy_h1 u h z k l)
  --> n : ℕ;  p : Space → ℝ;  hp : p ∈ VN a z (n + 1)
  --> ⊢ ∃ q ∈ VN a z n, ∀ v ∈ H1s Space, ((HE a z) p) v = ↑n * (ip p) v + (ip q) v
  induction hp using Submodule.span_induction with
  | mem f hf =>
    --> f : Space → ℝ;  hf : f ∈ {f | ∃ u k l, (u + 1) / 2 + 2 * k + l < n + 1 ∧ f = cy u a z k l}
    --> ⊢ ∃ q ∈ VN a z n, ∀ v ∈ H1s Space, ((HE a z) f) v = ↑n * (ip f) v + (ip q) v
    obtain ⟨u,k,l,d,rfl⟩ := hf
    --> u k l : ℕ;  d : (u + 1) / 2 + 2 * k + l < n + 1
    --> ⊢ ∃ q ∈ VN a z n, ∀ v ∈ H1s Space, ((HE a z) (cy u a z k l)) v = ↑n * (ip (cy u a z k l)) v + (ip q) v
    rw [cy]; generalize (u+1)/2=m at *; generalize cmu u=c
    --> m : ℕ;  d : m + 2 * k + l < n + 1;  c : ℂ
    --> ⊢ ∃ q ∈ VN a z n, ∀ v ∈ H1s Space, ((HE a z) (cpr c m a z k l)) v = ↑n * (ip (cpr c m a z k l)) v + (ip q) v
    have Z (r : ℝ) (k l) (o : r=0 ∨ m+2*k+l<n) : r•cpr c m a z k l∈VN a z n := by
      rcases o with rfl|o
      --> ⊢ 0 • cpr c m a z k l ∈ VN a z n
      · simp
      --> o : m + 2 * k + l < n
      · exact Submodule.smul_mem _ _ (cpr_VN c m a z k l o)
    refine ⟨_,sub_mem (sub_mem (Z (m+2*k+l-n) k l ?_) (Z (k*(k+m)/a) (k-1) l ?_)) (Z (l*(l-1)/(4*a)) k (l-2) ?_),fun v hv => ?_⟩
    --> ⊢ ↑m + 2 * ↑k + ↑l - ↑n = 0 ∨ m + 2 * k + l < n
    · by_cases e : m+2*k+l=n
      --> e : m + 2 * k + l = n
      · left; /-> ⊢ ↑m + 2 * ↑k + ↑l - ↑n = 0 -/ simp [← e]
      --> e : ¬m + 2 * k + l = n
      · right; /-> ⊢ m + 2 * k + l < n -/ omega
    --> ⊢ ↑k * (↑k + ↑m) / a = 0 ∨ m + 2 * (k - 1) + l < n
    · rcases k with _|k
      --> d : m + 2 * 0 + l < n + 1  ⊢ ↑0 * (↑0 + ↑m) / a = 0 ∨ m + 2 * (0 - 1) + l < n
      · simp
      --> d : m + 2 * (k + 1) + l < n + 1  ⊢ ↑(k + 1) * (↑(k + 1) + ↑m) / a = 0 ∨ m + 2 * (k + 1 - 1) + l < n
      · right; /-> ⊢ m + 2 * (k + 1 - 1) + l < n -/ omega
    --> ⊢ ↑l * (↑l - 1) / (4 * a) = 0 ∨ m + 2 * k + (l - 2) < n
    · rcases l with _|_|l
      --> d : m + 2 * k + 0 < n + 1  ⊢ ↑0 * (↑0 - 1) / (4 * a) = 0 ∨ m + 2 * k + (0 - 2) < n
      · simp
      --> d : m + 2 * k + (0 + 1) < n + 1
      --> ⊢ ↑(0 + 1) * (↑(0 + 1) - 1) / (4 * a) = 0 ∨ m + 2 * k + (0 + 1 - 2) < n
      · simp
      --> d : m + 2 * k + (l + 1 + 1) < n + 1
      --> ⊢ ↑(l + 1 + 1) * (↑(l + 1 + 1) - 1) / (4 * a) = 0 ∨ m + 2 * k + (l + 1 + 1 - 2) < n
      · right; /-> ⊢ m + 2 * k + (l + 1 + 1 - 2) < n -/ omega
    --> hv✝ : H1 v✝;  hv : v ∈ H1s Space
    --> ⊢ ((HE a z) (cpr c m a z k l)) v = ↑n * (ip (cpr c m a z k l)) v + (ip ((↑m + 2 * ↑k + ↑l - ↑n) • cpr c m a z k l - (↑k * (↑k + ↑m) / a) • cpr c m a z (k - 1) l - (↑l * (↑l - 1) / (4 * a)) • cpr c m a z k (l - 2))) v
    have e : PV (rq z) (cpr c m a z k l) v=ip (cpr c m a z (k+1) l) v+ip (cpr c m a z k (l+2)) v := by
      rw [PV_def,ip_def,ip_def,← II_add]; /-> ⊢ (II fun x => rq z x * (cpr c m a z k l x * v x)) = II fun x => cpr c m a z (k + 1) l x * v x + cpr c m a z k (l + 2) x * v x -/ exact IIc fun x => by simp only [cpr_e,rq]; /-> x : Space  ⊢ (x.ofLp 0 ^ 2 + x.ofLp 1 ^ 2 + (x.ofLp 2 - z) ^ 2) * ((c * wz x ^ m).re * ((x.ofLp 0 ^ 2 + x.ofLp 1 ^ 2) ^ k * (x.ofLp 2 - z) ^ l) * gz a z x * v x) = (c * wz x ^ m).re * ((x.ofLp 0 ^ 2 + x.ofLp 1 ^ 2) ^ (k + 1) * (x.ofLp 2 - z) ^ l) * gz a z x * v x + (c * wz x ^ m).re * ((x.ofLp 0 ^ 2 + x.ofLp 1 ^ 2) ^ k * (x.ofLp 2 - z) ^ (l + 2)) * gz a z x * v x -/ ring
    have t := LP_lin (LinearMap.flip ip v) m a k l (cpr c m a z)
    --> t : (((LinearMap.flip ip) v) fun x => LP m a k l fun k l => cpr c m a z k l x) = LP m a k l fun k l => ((LinearMap.flip ip) v) (cpr c m a z k l)
    simp only [LinearMap.flip_apply] at t
    --> t : (ip fun x => LP m a k l fun k l => cpr c m a z k l x) v = LP m a k l fun k l => (ip (cpr c m a z k l)) v
    rw [HE_e,cpr_TT c m h z k l hv,t,e]
    --> ⊢ (2 * ((-LP m a k l fun k l => (ip (cpr c m a z k l)) v) / 2) + 4 * a ^ 2 * ((ip (cpr c m a z (k + 1) l)) v + (ip (cpr c m a z k (l + 2))) v) - 6 * a * (ip (cpr c m a z k l)) v) / (4 * a) = …
    simp only [LP,map_add,map_sub,map_smul,LinearMap.add_apply,LinearMap.sub_apply,LinearMap.smul_apply,smul_eq_mul]
    field_simp; ring
  --> ⊢ ∃ q ∈ VN a z n, ∀ v ∈ H1s Space, ((HE a z) 0) v = ↑n * (ip 0) v + (ip q) v
  | zero => exact ⟨0,zero_mem _,by simp⟩
  | add f g _ _ p q =>
    --> f g : Space → ℝ
    --> hx✝ : f ∈ Submodule.span ℝ {f | ∃ u k l, (u + 1) / 2 + 2 * k + l < n + 1 ∧ f = cy u a z k l}
    --> hy✝ : g ∈ Submodule.span ℝ {f | ∃ u k l, (u + 1) / 2 + 2 * k + l < n + 1 ∧ f = cy u a z k l}
    --> p : ∃ q ∈ VN a z n, ∀ v ∈ H1s Space, ((HE a z) f) v = ↑n * (ip f) v + (ip q) v
    --> q : ∃ q ∈ VN a z n, ∀ v ∈ H1s Space, ((HE a z) g) v = ↑n * (ip g) v + (ip q) v
    --> ⊢ ∃ q ∈ VN a z n, ∀ v ∈ H1s Space, ((HE a z) (f + g)) v = ↑n * (ip (f + g)) v + (ip q) v
    obtain ⟨p,hp,e⟩ := p
    --> p : Space → ℝ;  hp : p ∈ VN a z n;  e : ∀ v ∈ H1s Space, ((HE a z) f) v = ↑n * (ip f) v + (ip p) v
    obtain ⟨q,hq,e'⟩ := q
    --> q : Space → ℝ;  hq : q ∈ VN a z n;  e' : ∀ v ∈ H1s Space, ((HE a z) g) v = ↑n * (ip g) v + (ip q) v
    exact ⟨p+q,add_mem hp hq,fun v hv => by simp only [map_add,map_sub,map_smul,LinearMap.add_apply,LinearMap.sub_apply,LinearMap.smul_apply,smul_eq_mul,e v hv,e' v hv]; /-> hv✝ : H1 v✝;  hv : v ∈ H1s Space  ⊢ ↑n * (ip f) v + (ip p) v + (↑n * (ip g) v + (ip q) v) = ↑n * ((ip f) v + (ip g) v) + ((ip p) v + (ip q) v) -/ ring⟩
  | smul c f _ p =>
    --> c : ℝ;  f : Space → ℝ
    --> hx✝ : f ∈ Submodule.span ℝ {f | ∃ u k l, (u + 1) / 2 + 2 * k + l < n + 1 ∧ f = cy u a z k l}
    --> p : ∃ q ∈ VN a z n, ∀ v ∈ H1s Space, ((HE a z) f) v = ↑n * (ip f) v + (ip q) v
    --> ⊢ ∃ q ∈ VN a z n, ∀ v ∈ H1s Space, ((HE a z) (c • f)) v = ↑n * (ip (c • f)) v + (ip q) v
    obtain ⟨p,hp,e⟩ := p
    --> p : Space → ℝ;  hp : p ∈ VN a z n;  e : ∀ v ∈ H1s Space, ((HE a z) f) v = ↑n * (ip f) v + (ip p) v
    exact ⟨c•p,Submodule.smul_mem _ c hp,fun v hv => by simp only [map_add,map_sub,map_smul,LinearMap.add_apply,LinearMap.sub_apply,LinearMap.smul_apply,smul_eq_mul,e v hv]; /-> hv✝ : H1 v✝;  hv : v ∈ H1s Space  ⊢ c * (↑n * (ip f) v + (ip p) v) = ↑n * (c * (ip f) v) + c * (ip p) v -/ ring⟩
lemma window {a t} (h : 0<a) (k : 0≤t) (z) (N : ℕ) {u : Space → ℝ} (hu : H1 u) : ∃ p∈VN a z N,
    (a*(2*N+3)-3*t)*II (fun x => gz (2*t) z x*u x^2)-2*(a^2-t^2)*II (fun x => rq z x*(gz (2*t) z x*u x^2))-II (fun x => gz (2*t) z x*KD u x) ≤ 2*a*N*(2*ip p (fun x => gz t z x*u x)-ip p p) := by
  obtain ⟨p,hp,l⟩ := holad h z N (gz_h1 k z hu)
  --> p : Fn;  hp : p ∈ VN a z N
  --> l : ↑N * (ip ((fun x => gz t z x * u x) - p)) ((fun x => gz t z x * u x) - p) ≤ ((HE a z) fun x => gz t z x * u x) fun x => gz t z x * u x
  refine ⟨p,hp,?_⟩
  --> ⊢ ((((a * (2 * ↑N + 3) - 3 * t) * II fun x => gz (2 * t) z x * u x ^ 2) - 2 * (a ^ 2 - t ^ 2) * II fun x => rq z x * (gz (2 * t) z x * u x ^ 2)) - II fun x => gz (2 * t) z x * KD u x) ≤ 2 * a * ↑N * ((2 * (ip p) fun x => gz t z x * u x) - (ip p) p)
  have g (x) : gz (2*t) z x=gz t z x*gz t z x := by rw [two_mul,gz_add]
  have i := ims (show 0≤2*t by positivity) z (-2*t) hu
  --> i : (∑ k, II fun x => gz (2 * t) z x * ((Dv (ee k)) u x + -2 * t * XK z k x * u x) ^ 2) = ((2 * II fun x => gz (2 * t) z x * KD u x) + ((-2 * t) ^ 2 + 2 * (-2 * t) * (2 * t)) * II fun x => rq z x * (gz (2 * t) z x * u x ^ 2)) - 3 * (-2 * t) * II fun x => gz (2 * t) z x * u x ^ 2
  have T : 2*TT (fun x => gz t z x*u x) (fun x => gz t z x*u x)=∑ k : Fin 3, II (fun x => gz (2*t) z x*(Dv (ee k) u x+-2*t*XK z k x*u x)^2) := by
    rw [TT_def,mul_div_cancel₀ _ two_ne_zero]
    --> ⊢ ∑ k, (ip ((Dv (ee k)) fun x => gz t z x * u x)) ((Dv (ee k)) fun x => gz t z x * u x) = …
    refine sum_congr rfl fun k _ => ?_
    --> k : Fin 3;  x✝ : k ∈ univ
    --> ⊢ (ip ((Dv (ee k)) fun x => gz t z x * u x)) ((Dv (ee k)) fun x => gz t z x * u x) = II fun x => gz (2 * t) z x * ((Dv (ee k)) u x + -2 * t * XK z k x * u x) ^ 2
    rw [Dv_mul _ (gz_df t z) hu.df,ip_def]
    --> ⊢ (II fun x => ((Dv (ee k)) (gz t z) x * u x + gz t z x * (Dv (ee k)) u x) * ((Dv (ee k)) (gz t z) x * u x + gz t z x * (Dv (ee k)) u x)) = …
    exact IIc fun x => by simp only [gz_k,g]; /-> x : Space  ⊢ (-2 * t * XK z k x * gz t z x * u x + gz t z x * (Dv (ee k)) u x) * (-2 * t * XK z k x * gz t z x * u x + gz t z x * (Dv (ee k)) u x) = gz t z x * gz t z x * … -/ ring
  set v := fun x => gz t z x*u x
  --> ⊢ … ≤ 2 * a * ↑N * (2 * (ip p) v - (ip p) p)
  have P : PV (rq z) v v=II (fun x => rq z x*(gz (2*t) z x*u x^2)) := by rw [PV_def]; /-> ⊢ (II fun x => rq z x * (v x * v x)) = II fun x => rq z x * (gz (2 * t) z x * u x ^ 2) -/ exact IIc fun x => by simp only [v,g]; /-> x : Space  ⊢ rq z x * (gz t z x * u x * (gz t z x * u x)) = rq z x * (gz t z x * gz t z x * u x ^ 2) -/ ring
  have Q : ip v v=II (fun x => gz (2*t) z x*u x^2) := by rw [ip_def]; /-> ⊢ (II fun x => v x * v x) = II fun x => gz (2 * t) z x * u x ^ 2 -/ exact IIc fun x => by simp only [v,g]; /-> x : Space  ⊢ gz t z x * u x * (gz t z x * u x) = gz t z x * gz t z x * u x ^ 2 -/ ring
  have C : ip v p=ip p v := by rw [ip_comm]
  rw [HE_e,le_div_iff₀ (by positivity),T,i,P] at l
  --> l : ↑N * (ip (v - p)) (v - p) * (4 * a) ≤ ((((2 * II fun x => gz (2 * t) z x * KD u x) + ((-2 * t) ^ 2 + 2 * (-2 * t) * (2 * t)) * II fun x => rq z x * (gz (2 * t) z x * u x ^ 2)) - 3 * (-2 * t) * II fun x => gz (2 * t) z x * u x ^ 2) + 4 * a ^ 2 * II fun x => rq z x * (gz (2 * t) z x * u x ^ 2)) - 6 * a * (ip v) v
  simp only [map_add,map_sub,map_smul,LinearMap.add_apply,LinearMap.sub_apply,LinearMap.smul_apply,smul_eq_mul,Q,C] at l
  --> l : ↑N * ((II fun x => gz (2 * t) z x * u x ^ 2) - (ip p) v - ((ip p) v - (ip p) p)) * (4 * a) ≤ … - 6 * a * II fun x => gz (2 * t) z x * u x ^ 2
  linarith

end MHO

section MCInt
-- deps: Cyl NOne
open Numerics
lemma kd_e (i j) : kd i j=if i=j then 1 else 0 := by unfold kd; split_ifs <;> simp
lemma skip0 (c x : ℝ) {d : Decidable (c=0)} : @ite ℝ (c=0) d 0 (c*x)=c*x := by split_ifs with h <;> simp [h]
lemma cylint (f : ℂ → ℝ) (g : ℝ → ℝ) : ∫ x : Space, g (x 2)*f (wz x)=(∫ t, g t)*∫ w, f w := by
  rw [← (PiLp.volume_preserving_toLp (Fin 3)).integral_comp (MeasurableEquiv.toLp 2 _).measurableEmbedding,
    ← (Complex.volume_preserving_equiv_pi.symm _).integral_comp' f, ← integral_prod_mul]
  --> ⊢ ∫ (x : Fin 3 → ℝ), g ((WithLp.toLp 2 x).ofLp 2) * f (wz (WithLp.toLp 2 x)) ∂volume = ∫ (z : ℝ × (Fin 2 → ℝ)), g z.1 * f (Complex.measurableEquivPi.symm z.2) ∂volume.prod volume
  refine Eq.trans ?_ ((volume_preserving_piFinSuccAbove (fun _ : Fin 3 => ℝ) 2).integral_comp' _)
  --> ⊢ … = ∫ (x : Fin (2 + 1) → ℝ), g ((MeasurableEquiv.piFinSuccAbove (fun x => ℝ) 2) x).1 * f (Complex.measurableEquivPi.symm ((MeasurableEquiv.piFinSuccAbove (fun x => ℝ) 2) x).2) ∂volume
  refine congrArg _ (funext fun x => ?_)
  --> x : Fin 3 → ℝ
  --> ⊢ g ((WithLp.toLp 2 x).ofLp 2) * f (wz (WithLp.toLp 2 x)) = g ((MeasurableEquiv.piFinSuccAbove (fun x => ℝ) 2) x).1 * f (Complex.measurableEquivPi.symm ((MeasurableEquiv.piFinSuccAbove (fun x => ℝ) 2) x).2)
  simp only [wz, Complex.mk_eq_add_mul_I, Complex.measurableEquivPi_symm_apply]
  --> ⊢ g (x 2) * f (↑(x 0) + ↑(x 1) * Complex.I) = … * f (↑(… 0) + ↑(((MeasurableEquiv.piFinSuccAbove (fun x => ℝ) 2) x).2 1) * Complex.I)
  rfl
def yph (u : ℕ) : ℝ := if u%2=0 then 0 else -(π/2)
def Yf (u : ℕ) (w : ℂ) : ℝ := (cmu u*w^((u+1)/2)).re
def yan (u : ℕ) (t : ℝ) := cos (((u+1)/2:ℕ)*t+yph u)
lemma Yf_pol (u) (p : ℝ×ℝ) : Yf u (Complex.polarCoord.symm p)=p.1^((u+1)/2)*yan u p.2 := by
  have e (m : ℕ) : Complex.polarCoord.symm p^m=⟨p.1^m*cos (m*p.2),p.1^m*sin (m*p.2)⟩ := by
    rw [Complex.polarCoord_symm_apply,Complex.mk_eq_add_mul_I]; push_cast; rw [mul_pow,Complex.cos_add_sin_mul_I_pow]; /-> ⊢ ↑p.1 ^ m * (Complex.cos (↑m * ↑p.2) + Complex.sin (↑m * ↑p.2) * Complex.I) = ↑p.1 ^ m * Complex.cos (↑m * ↑p.2) + ↑p.1 ^ m * Complex.sin (↑m * ↑p.2) * Complex.I -/ ring
  rw [Yf,e,yan,cmu,yph]
  --> ⊢ ((if u % 2 = 0 then 1 else -Complex.I) * { re := p.1 ^ ((u + 1) / 2) * cos (↑((u + 1) / 2) * p.2), im := p.1 ^ ((u + 1) / 2) * sin (↑((u + 1) / 2) * p.2) }).re = p.1 ^ ((u + 1) / 2) * cos (↑((u + 1) / 2) * p.2 + if u % 2 = 0 then 0 else -(π / 2))
  split_ifs <;> simp [cos_add]
lemma icos (k : ℤ) (c : ℝ) : ∫ t in -π..π, cos (k*t+c)=if k=0 then 2*π*cos c else 0 := by
  split_ifs with h
  · simp [h,two_mul]
  · rw [intervalIntegral.integral_comp_mul_add (f:=cos) (by exact_mod_cast h),integral_cos]
    simp [sin_add]
def dmu (u v : ℕ) : ℝ := kd u v*(if (u+1)/2=0 then π else π/2)
lemma angI (u v) : ∫ t in Set.Ioo (-π) π, yan u t*yan v t=2*dmu u v := by
  rw [← integral_Ioc_eq_integral_Ioo, ← intervalIntegral.integral_of_le (by linarith [pi_pos])]
  --> ⊢ ∫ (x : ℝ) in -π..π, yan u x * yan v x = 2 * dmu u v
  have e (m n : ℕ) (a b t : ℝ) : cos (m*t+a)*cos (n*t+b)=(cos (((m-n:ℤ):ℝ)*t+(a-b))+cos (((m+n:ℤ):ℝ)*t+(a+b)))/2 := by
    rw [show ((m-n:ℤ):ℝ)*t+(a-b)=(m*t+a)-(n*t+b) by push_cast; ring, show ((m+n:ℤ):ℝ)*t+(a+b)=(m*t+a)+(n*t+b) by push_cast; ring, cos_sub (m*t+a), cos_add (m*t+a)]; /-> ⊢ cos (↑m * t + a) * cos (↑n * t + b) = (cos (↑m * t + a) * cos (↑n * t + b) + sin (↑m * t + a) * sin (↑n * t + b) + (cos (↑m * t + a) * cos (↑n * t + b) - sin (↑m * t + a) * sin (↑n * t + b))) / 2 -/ ring
  simp only [yan,e]
  --> ⊢ ∫ (x : ℝ) in -π..π, (cos (↑(↑((u + 1) / 2) - ↑((v + 1) / 2)) * x + (yph u - yph v)) + cos (↑(↑((u + 1) / 2) + ↑((v + 1) / 2)) * x + (yph u + yph v))) / 2 = 2 * dmu u v
  rw [intervalIntegral.integral_div, intervalIntegral.integral_add (Continuous.intervalIntegrable (by fun_prop) _ _) (Continuous.intervalIntegrable (by fun_prop) _ _), icos, icos,dmu,kd_e,yph,yph]
  --> ⊢ ((if ↑((u + 1) / 2) - ↑((v + 1) / 2) = 0 then 2 * π * cos ((if u % 2 = 0 then 0 else -(π / 2)) - if v % 2 = 0 then 0 else -(π / 2)) else 0) + if ↑((u + 1) / 2) + ↑((v + 1) / 2) = 0 then 2 * π * cos ((if u % 2 = 0 then 0 else -(π / 2)) + if v % 2 = 0 then 0 else -(π / 2)) else 0) / 2 = 2 * ((if u = v then 1 else 0) * if (u + 1) / 2 = 0 then π else π / 2)
  split_ifs <;> first | omega | (simp [cos_add]; done) | (simp [cos_add]; ring)
lemma radI (n : ℕ) {A : ℝ} (h : 0<A) : ∫ r in Set.Ioi (0:ℝ), r^(2*n+1)*exp (-A*r^2)=n.factorial/A^(n+1)/2 := …  -- left out, as it's much like another proof
lemma planeI (u v K : ℕ) {A : ℝ} (h : 0<A) : ∫ w : ℂ, Yf u w*Yf v w*(Complex.normSq w^K*exp (-A*Complex.normSq w))=dmu u v*(((u+1)/2+K).factorial/A^((u+1)/2+K+1)) := by
  have n (p : ℝ×ℝ) : Complex.normSq (Complex.polarCoord.symm p)=p.1^2 := by rw [Complex.normSq_eq_norm_sq,Complex.norm_polarCoord_symm,sq_abs]
  have e := setIntegral_prod_mul (μ:=volume) (ν:=volume) (fun r : ℝ => r^((u+1)/2+(v+1)/2+2*K+1)*exp (-A*r^2)) (fun t => yan u t*yan v t) (Set.Ioi 0) (Set.Ioo (-π) π)
  --> e : ∫ (z : ℝ × ℝ) in Set.Ioi 0 ×ˢ Set.Ioo (-π) π, z.1 ^ ((u + 1) / 2 + (v + 1) / 2 + 2 * K + 1) * rexp (-A * z.1 ^ 2) * (yan u z.2 * yan v z.2) ∂volume.prod volume = (∫ (x : ℝ) in Set.Ioi 0, x ^ ((u + 1) / 2 + (v + 1) / 2 + 2 * K + 1) * rexp (-A * x ^ 2)) * ∫ (y : ℝ) in Set.Ioo (-π) π, yan u y * yan v y
  rw [← Complex.integral_comp_polarCoord_symm]
  --> ⊢ ∫ (p : ℝ × ℝ) in polarCoord.target, p.1 • (Yf u (↑Complex.polarCoord.symm p) * Yf v (↑Complex.polarCoord.symm p) * (Complex.normSq (↑Complex.polarCoord.symm p) ^ K * rexp (-A * Complex.normSq (↑Complex.polarCoord.symm p)))) = …
  refine (Eq.trans (congrArg _ (funext fun p => ?_)) e).trans ?_
  --> p : ℝ × ℝ
  --> ⊢ … = p.1 ^ ((u + 1) / 2 + (v + 1) / 2 + 2 * K + 1) * rexp (-A * p.1 ^ 2) * (yan u p.2 * yan v p.2)
  · simp only [Yf_pol,n,smul_eq_mul]; /-> ⊢ p.1 * (p.1 ^ ((u + 1) / 2) * yan u p.2 * (p.1 ^ ((v + 1) / 2) * yan v p.2) * ((p.1 ^ 2) ^ K * rexp (-A * p.1 ^ 2))) = … -/ ring
  --> ⊢ (∫ (x : ℝ) in Set.Ioi 0, x ^ ((u + 1) / 2 + (v + 1) / 2 + 2 * K + 1) * rexp (-A * x ^ 2)) * ∫ (y : ℝ) in Set.Ioo (-π) π, yan u y * yan v y = …
  rw [angI]
  --> ⊢ … * (2 * dmu u v) = …
  by_cases c : u=v
  --> c : u = v
  · subst c; rw [show (u+1)/2+(u+1)/2+2*K+1=2*((u+1)/2+K)+1 by ring,radI _ h]; /-> e : ∫ (z : ℝ × ℝ) in Set.Ioi 0 ×ˢ Set.Ioo (-π) π, z.1 ^ ((u + 1) / 2 + (u + 1) / 2 + 2 * K + 1) * rexp (-A * z.1 ^ 2) * (yan u z.2 * yan u z.2) ∂volume.prod volume = (∫ (x : ℝ) in Set.Ioi 0, x ^ ((u + 1) / 2 + (u + 1) / 2 + 2 * K + 1) * rexp (-A * x ^ 2)) * ∫ (y : ℝ) in Set.Ioo (-π) π, yan u y * yan u y  ⊢ ↑((u + 1) / 2 + K).factorial / A ^ ((u + 1) / 2 + K + 1) / 2 * (2 * dmu u u) = dmu u u * … -/ ring
  --> c : ¬u = v
  · simp [dmu,kd_e,c]
lemma mrec_spec (M : ℕ → ℝ) (u v : ℝ) (h : ∀ k : ℕ, u*M k+k*v*M (k-1)=M (k+1)) (n) : ∀ k, mrec n k u v (M k) (M (k-1))=M (n+k) := by
  induction n with
  --> ⊢ ∀ (k : ℕ), mrec 0 k u v (M k) (M (k - 1)) = M (0 + k)
  | zero => intro k; rw [mrec]; /-> k : ℕ  ⊢ (if 0 = 0 then M k else mrec (0 - 1) (k + 1) u v (u * M k + ↑k * v * M (k - 1)) (M k)) = M (0 + k) -/ simp
  --> ih : ∀ (k : ℕ), mrec n k u v (M k) (M (k - 1)) = M (n + k)
  --> ⊢ ∀ (k : ℕ), mrec (n + 1) k u v (M k) (M (k - 1)) = M (n + 1 + k)
  | succ n ih => intro k; rw [mrec,show n+1+k=n+(k+1) by omega,← ih]; /-> k : ℕ  ⊢ (if n + 1 = 0 then M k else mrec (n + 1 - 1) (k + 1) u v (u * M k + ↑k * v * M (k - 1)) (M k)) = mrec n (k + 1) u v (M (k + 1)) (M (k + 1 - 1)) -/ simp [h]
lemma lineI {A : ℝ} (h : 0<A) (c z : ℝ) (n) : ∫ t : ℝ, (t-z)^n*exp (-A*(t-c)^2)=√(π/A)*mrec n 0 (c-z) (1/A/2) 1 1 := by
  let f (n : ℕ) (t : ℝ) := (t-z)^n*exp (-A*(t-c)^2)
  have d (n) : Dec (f n) := Dec.tmul (by fun_prop) (by simpa using decG h c)
  have p : 0<√(π/A) := by positivity
  have z0 : II (f 0)=√(π/A) := by
    rw [(d 0).II,← integral_gaussian,← integral_sub_right_eq_self (fun t : ℝ => exp (-A*t^2)) c]; /-> ⊢ ∫ (x : ℝ), f 0 x = ∫ (x : ℝ), rexp (-A * (x - c) ^ 2) ∂volume -/ simp [f]
  have m := mrec_spec (fun n => II (f n)/√(π/A)) (c-z) (1/A/2) (fun k => by
    --> k : ℕ
    --> ⊢ (c - z) * (II (f k) / √(π / A)) + ↑k * (1 / A / 2) * (II (f (k - 1)) / √(π / A)) = II (f (k + 1)) / √(π / A)
    have D := (((d (k-1)).smul k).add ((d k).smul (2*A*(c-z)))).sub ((d (k+1)).smul (2*A))
    --> D : Dec fun x => ↑k * f (k - 1) x + 2 * A * (c - z) * f k x - 2 * A * f (k + 1) x
    have := integral_eq_zero_of_hasDerivAt_of_integrable (f:=f k) (fun t => ((((hasDerivAt_id' t).sub_const z).fun_pow k).fun_mul ((((hasDerivAt_id' t).sub_const c).fun_pow 2).const_mul (-A)).exp).congr_deriv (by simp only [f]; push_cast; ring)) D.int (d k).int
    --> this : ∫ (x : ℝ), ↑k * f (k - 1) x + 2 * A * (c - z) * f k x - 2 * A * f (k + 1) x = 0
    rw [← D.II,II_sub,II_add,II_mul,II_mul,II_mul] at this
    --> this : ↑k * II (f (k - 1)) + 2 * A * (c - z) * II (f k) - 2 * A * II (f (k + 1)) = 0
    field_simp; linarith) n 0
  --> m : mrec n 0 (c - z) (1 / A / 2) (II (f 0) / √(π / A)) (II (f (0 - 1)) / √(π / A)) = II (f (n + 0)) / √(π / A)
  simp only [Nat.zero_sub,z0,div_self p.ne',add_zero] at m
  --> m : mrec n 0 (c - z) (1 / A / 2) 1 1 = II (f n) / √(π / A)
  rw [m,(d n).II,mul_div_cancel₀ _ p.ne']
def eX (A B C : ℝ) (x : Space) := exp (-(A*(x 0^2+x 1^2+x 2^2)-2*B*x 2+C))
def pX (u v K n : ℕ) (z : ℝ) (x : Space) := Yf u (wz x)*Yf v (wz x)*(x 0^2+x 1^2)^K*(x 2-z)^n
def cX (u v K : ℕ) : ℝ := dmu u v*(((u+1)/2+K).factorial*√π)
lemma eX_mul (t z A B C x) : eX (A+t) (B+t*z) (C+t*z^2) x=gz t z x*eX A B C x := by simp only [eX,gz,rq,← exp_add]; congr 1; /-> ⊢ -((A + t) * (x.ofLp 0 ^ 2 + x.ofLp 1 ^ 2 + x.ofLp 2 ^ 2) - 2 * (B + t * z) * x.ofLp 2 + (C + t * z ^ 2)) = -t * (x.ofLp 0 ^ 2 + x.ofLp 1 ^ 2 + (x.ofLp 2 - z) ^ 2) + -(A * (x.ofLp 0 ^ 2 + x.ofLp 1 ^ 2 + x.ofLp 2 ^ 2) - 2 * B * x.ofLp 2 + C) -/ ring
lemma wfI (u v K n z) {A} (h : 0<A) (B C) : II (fun x => pX u v K n z x*eX A B C x)=cX u v K*mF A B C z ((u+1)/2+K) n := by
  have P : Po (pX u v K n z) := (((ypo _ _).mul (ypo _ _)).mul (by fun_prop)).mul (by fun_prop)
  have e (x) : pX u v K n z x*eX A B C x=exp (B*(B*(1/A))-C)*(pX u v K n z x*gz A (B*(1/A)) x) := by
    rw [mul_left_comm,eX,gz,rq,← exp_add]; congr 2; field_simp; /-> ⊢ -(A * (A * (x.ofLp 0 ^ 2 + x.ofLp 1 ^ 2 + x.ofLp 2 ^ 2) - x.ofLp 2 * 2 * B + C)) = B ^ 2 - A * C + -(A ^ 2 * (x.ofLp 0 ^ 2 + x.ofLp 1 ^ 2) + (A * x.ofLp 2 - B) ^ 2) -/ ring
  have i := cylint (fun w => Yf u w*Yf v w*(Complex.normSq w^K*exp (-A*Complex.normSq w))) (fun t => (t-z)^n*exp (-A*(t-B*(1/A))^2))
  --> i : ∫ (x : Space), (x.ofLp 2 - z) ^ n * rexp (-A * (x.ofLp 2 - B * (1 / A)) ^ 2) * (Yf u (wz x) * Yf v (wz x) * (Complex.normSq (wz x) ^ K * rexp (-A * Complex.normSq (wz x)))) = (∫ (t : ℝ), (t - z) ^ n * rexp (-A * (t - B * (1 / A)) ^ 2)) * ∫ (w : ℂ), Yf u w * Yf v w * (Complex.normSq w ^ K * rexp (-A * Complex.normSq w))
  rw [planeI u v K h,lineI h] at i
  --> i : … = √(π / A) * mrec n 0 (B * (1 / A) - z) (1 / A / 2) 1 1 * (dmu u v * (↑((u + 1) / 2 + K).factorial / A ^ ((u + 1) / 2 + K + 1)))
  simp only [e]
  --> ⊢ (II fun x => rexp (B * (B * (1 / A)) - C) * (pX u v K n z x * gz A (B * (1 / A)) x)) = …
  rw [II_mul,(Dec.tmul P.tm (gz_dec h _)).II,Eq.trans (a:=∫ x, pX u v K n z x*gz A (B*(1/A)) x) (congrArg _ (funext fun x => ?_)) i]
  --> ⊢ rexp (B * (B * (1 / A)) - C) * (√(π / A) * mrec n 0 (B * (1 / A) - z) (1 / A / 2) 1 1 * (dmu u v * (↑((u + 1) / 2 + K).factorial / A ^ ((u + 1) / 2 + K + 1)))) = …
  · simp only [cX,mF]; rw [div_eq_mul_one_div π A,sqrt_mul pi_pos.le,one_div_pow]; /-> ⊢ rexp (B * (B * (1 / A)) - C) * (√π * √(1 / A) * … * …) = dmu u v * (↑((u + 1) / 2 + K).factorial * √π) * (1 / A ^ ((u + 1) / 2 + K + 1) * (√(1 / A) * rexp (B * (B * (1 / A)) - C)) * mrec n 0 (B * (1 / A) - z) (1 / A / 2) 1 1) -/ ring
  --> x : Space
  --> ⊢ pX u v K n z x * gz A (B * (1 / A)) x = (x.ofLp 2 - z) ^ n * rexp (-A * (x.ofLp 2 - B * (1 / A)) ^ 2) * (Yf u (wz x) * Yf v (wz x) * (Complex.normSq (wz x) ^ K * rexp (-A * Complex.normSq (wz x))))
  have : Complex.normSq (wz x)=x 0^2+x 1^2 := by simp [wz,sq]
  rw [this,pX,gz,rq,mul_add (-A) (x 0^2+x 1^2),exp_add]; /-> ⊢ Yf u (wz x) * Yf v (wz x) * (x.ofLp 0 ^ 2 + x.ofLp 1 ^ 2) ^ K * (x.ofLp 2 - z) ^ n * (rexp (-A * (x.ofLp 0 ^ 2 + x.ofLp 1 ^ 2)) * …) = (x.ofLp 2 - z) ^ n * rexp (-A * (x.ofLp 2 - B * (1 / A)) ^ 2) * (Yf u (wz x) * Yf v (wz x) * ((x.ofLp 0 ^ 2 + x.ofLp 1 ^ 2) ^ K * rexp (-A * (x.ofLp 0 ^ 2 + x.ofLp 1 ^ 2)))) -/ ring
def Ut (I e : ℕ) (x : Space) := vc I e*gz (vt I e) (vz I e) x
def UV (I : ℕ) (x : Space) := ∑ e∈range (vn I), Ut I e x
lemma vt0 (I e) : 0≤vt I e := abs_nonneg _
lemma tms (n) {f : ℕ → Space → ℝ} (h : ∀ i, Tm (f i)) : Tm (fun x => ∑ i∈range n, f i x) := by
  induction n with
  --> ⊢ Tm fun x => ∑ i ∈ range 0, f i x
  | zero => exact (Po.c 0).tm
  --> ih : Tm fun x => ∑ i ∈ range n, f i x  ⊢ Tm fun x => ∑ i ∈ range (n + 1), f i x
  | succ n ih => simp only [sum_range_succ]; /-> ⊢ Tm fun x => ∑ i ∈ range n, f i x + f n x -/ exact ih.add (h n)
lemma UV_tm (I) : Tm (UV I) := tms _ fun e => (Po.c _).tm.mul (gz_tm (vt0 I e) _)
lemma mG1_spec (I m u v K n z) {A} (h : 0<A) (B C) : II (fun x => (∑ e∈range m, Ut I e x)*(pX u v K n z x*eX A B C x))=cX u v K*mG1 I m A B C z ((u+1)/2+K) n := by
  simp only [sum_mul,II_sum,mG1,mul_sum,skip0]
  --> ⊢ (∑ i ∈ range m, II fun x => Ut I i x * (pX u v K n z x * eX A B C x)) = ∑ i ∈ range m, cX u v K * (vc I i * mF (A + vt I i) (B + vB I i) (C + vC I i) z ((u + 1) / 2 + K) n)
  refine sum_congr rfl fun e _ => ?_
  --> e : ℕ;  x✝ : e ∈ range m
  --> ⊢ (II fun x => Ut I e x * (pX u v K n z x * eX A B C x)) = cX u v K * (vc I e * mF (A + vt I e) (B + vB I e) (C + vC I e) z ((u + 1) / 2 + K) n)
  rw [mul_left_comm (cX u v K),vB,vC,← wfI _ _ _ _ _ (add_pos_of_pos_of_nonneg h (vt0 I e)),← II_mul]
  --> ⊢ … = II fun x => vc I e * (pX u v K n z x * eX (A + vt I e) (B + vt I e * vz I e) (C + vt I e * vz I e ^ 2) x)
  refine congrArg _ (funext fun x => ?_); rw [eX_mul,Ut]; /-> x : Space  ⊢ vc I e * gz (vt I e) (vz I e) x * (pX u v K n z x * eX A B C x) = vc I e * (pX u v K n z x * (gz (vt I e) (vz I e) x * eX A B C x)) -/ ring
lemma mG_spec (I) {w} (hw : w≤2) (u v K n z) {A} (h : 0<A) (B C) : II (fun x => UV I x^w*(pX u v K n z x*eX A B C x))=cX u v K*mG I w A B C z ((u+1)/2+K) n := by
  interval_cases w
  --> hw : 0 ≤ 2
  --> ⊢ (II fun x => UV I x ^ 0 * (pX u v K n z x * eX A B C x)) = cX u v K * mG I 0 A B C z ((u + 1) / 2 + K) n
  · simpa [mG] using wfI u v K n z h B C
  --> hw : 1 ≤ 2
  --> ⊢ (II fun x => UV I x ^ 1 * (pX u v K n z x * eX A B C x)) = cX u v K * mG I 1 A B C z ((u + 1) / 2 + K) n
  · simpa [mG,UV] using mG1_spec I (vn I) u v K n z h B C
  --> hw : 2 ≤ 2
  --> ⊢ (II fun x => UV I x ^ 2 * (pX u v K n z x * eX A B C x)) = cX u v K * mG I 2 A B C z ((u + 1) / 2 + K) n
  have s (a : ℕ → ℝ) (m) : (∑ e∈range m, a e)^2=∑ e∈range m, a e*(2*∑ f∈range e, a f+a e) := by
    induction m with
    --> ⊢ (∑ e ∈ range 0, a e) ^ 2 = ∑ e ∈ range 0, a e * (2 * ∑ f ∈ range e, a f + a e)
    | zero => simp
    --> ih : (∑ e ∈ range m, a e) ^ 2 = ∑ e ∈ range m, a e * (2 * ∑ f ∈ range e, a f + a e)
    --> ⊢ (∑ e ∈ range (m + 1), a e) ^ 2 = ∑ e ∈ range (m + 1), a e * (2 * ∑ f ∈ range e, a f + a e)
    | succ m ih => rw [sum_range_succ,sum_range_succ,← ih]; /-> ⊢ (∑ x ∈ range m, a x + a m) ^ 2 = (∑ e ∈ range m, a e) ^ 2 + a m * (2 * ∑ f ∈ range m, a f + a m) -/ ring
  rw [mG,if_neg (by omega),if_neg (by omega),mG2,mul_sum]
  --> ⊢ … = ∑ i ∈ range (vn I), cX u v K * if vc I i = 0 then 0 else vc I i * (2 * mG1 I i (A + vt I i) (B + vB I i) (C + vC I i) z ((u + 1) / 2 + K) n + vc I i * mF (A + vt I i + vt I i) (B + vB I i + vB I i) (C + vC I i + vC I i) z ((u + 1) / 2 + K) n)
  simp only [UV,s,sum_mul,II_sum,skip0]
  --> ⊢ (∑ i ∈ range (vn I), II fun x => Ut I i x * (2 * ∑ e ∈ range i, Ut I e x + Ut I i x) * (pX u v K n z x * eX A B C x)) = ∑ x ∈ range (vn I), cX u v K * (vc I x * (2 * mG1 I x (A + vt I x) (B + vB I x) (C + vC I x) z ((u + 1) / 2 + K) n + vc I x * mF (A + vt I x + vt I x) (B + vB I x + vB I x) (C + vC I x + vC I x) z ((u + 1) / 2 + K) n))
  refine sum_congr rfl fun e _ => ?_
  --> e : ℕ;  x✝ : e ∈ range (vn I)
  --> ⊢ (II fun x => Ut I e x * (2 * ∑ e ∈ range e, Ut I e x + Ut I e x) * (pX u v K n z x * eX A B C x)) = cX u v K * (vc I e * (2 * mG1 I e (A + vt I e) (B + vB I e) (C + vC I e) z ((u + 1) / 2 + K) n + vc I e * mF (A + vt I e + vt I e) (B + vB I e + vB I e) (C + vC I e + vC I e) z ((u + 1) / 2 + K) n))
  have p := add_pos_of_pos_of_nonneg h (vt0 I e)
  --> p : 0 < A + vt I e
  have r (c a x y : ℝ) : c*(a*(2*x+a*y))=2*a*(c*x)+a^2*(c*y) := by ring
  rw [r,← mG1_spec _ _ _ _ _ _ _ p,← wfI _ _ _ _ _ (add_pos_of_pos_of_nonneg p (vt0 I e)),← II_mul,← II_mul,← II_add]
  --> ⊢ … = II fun x => 2 * vc I e * ((∑ e ∈ range e, Ut I e x) * (pX u v K n z x * eX (A + vt I e) (B + vB I e) (C + vC I e) x)) + vc I e ^ 2 * (pX u v K n z x * eX (A + vt I e + vt I e) (B + vB I e + vB I e) (C + vC I e + vC I e) x)
  refine congrArg _ (funext fun x => ?_); rw [vB,vC,eX_mul,eX_mul,eX_mul,Ut]; /-> x : Space  ⊢ vc I e * gz (vt I e) (vz I e) x * (2 * ∑ e ∈ range e, Ut I e x + vc I e * gz (vt I e) (vz I e) x) * (pX u v K n z x * eX A B C x) = 2 * vc I e * ((∑ e ∈ range e, Ut I e x) * (pX u v K n z x * (gz (vt I e) (vz I e) x * eX A B C x))) + vc I e ^ 2 * (pX u v K n z x * (gz (vt I e) (vz I e) x * (gz (vt I e) (vz I e) x * eX A B C x))) -/ ring
def cys (u s k l : ℕ) : Space → ℝ := cy u (se s) (sz s) k l
lemma sep (s) : 0<se s := exp_pos _
lemma cys_h1 (u s k l) : H1 (cys u s k l) := cy_h1 u (sep s) _ k l
lemma cys_e (u s k l x) : cys u s k l x=Yf u (wz x)*((x 0^2+x 1^2)^k*(x 2-sz s)^l)*gz (se s) (sz s) x := cpr_e ..
lemma eP0_spec (I) {w} (hw : w≤2) (u v s k l t K L) : II (fun x => UV I x^w*(cys u s k l x*cys v t K L x))=kd u v*eP0 I w ((u+1)/2) s k l t K L := by
  have m (e I v s t K n) : mom0 e I v s t K n=mM I v s t K n := by
    unfold mom0; split_ifs with h
    --> h : mky 0 e = I ∧ mky 1 e = v ∧ mky 2 e = s ∧ mky 3 e = t ∧ mky 4 e = K ∧ mky 5 e = n
    --> ⊢ mT e = mM I v s t K n
    · simp only [mT,h]
    --> h : ¬(mky 0 e = I ∧ mky 1 e = v ∧ mky 2 e = s ∧ mky 3 e = t ∧ mky 4 e = K ∧ mky 5 e = n)
    --> ⊢ mM I v s t K n = mM I v s t K n
    · rfl
  have e (x) : UV I x^w*(cys u s k l x*cys v t K L x)=∑ j∈range (L+1), L.choose j*(sz s-sz t)^(L-j)*(UV I x^w*(pX u v (k+K) (l+j) (sz s) x*eX (se s+se t) (se s*sz s+se t*sz t) (se s*sz s^2+se t*sz t^2) x)) := by
    have g : eX (se s) (se s*sz s) (se s*sz s^2) x=gz (se s) (sz s) x := by simp only [eX,gz,rq]; congr 1; /-> ⊢ -(se s * (x.ofLp 0 ^ 2 + x.ofLp 1 ^ 2 + x.ofLp 2 ^ 2) - 2 * (se s * sz s) * x.ofLp 2 + se s * sz s ^ 2) = -se s * (x.ofLp 0 ^ 2 + x.ofLp 1 ^ 2 + (x.ofLp 2 - sz s) ^ 2) -/ ring
    rw [cys_e,cys_e,eX_mul,g,← sub_add_sub_cancel (x 2) (sz s) (sz t),add_pow (x 2-sz s)]
    --> ⊢ UV I x ^ w * (Yf u (wz x) * ((x.ofLp 0 ^ 2 + x.ofLp 1 ^ 2) ^ k * (x.ofLp 2 - sz s) ^ l) * gz (se s) (sz s) x * (Yf v (wz x) * ((x.ofLp 0 ^ 2 + x.ofLp 1 ^ 2) ^ K * ∑ m ∈ range (L + 1), (x.ofLp 2 - sz s) ^ m * (sz s - sz t) ^ (L - m) * ↑(L.choose m)) * gz (se t) (sz t) x)) = ∑ j ∈ range (L + 1), … * (UV I x ^ w * (pX u v (k + K) (l + j) (sz s) x * (gz (se t) (sz t) x * gz (se s) (sz s) x)))
    simp only [mul_sum,sum_mul,pX]
    --> ⊢ ∑ i ∈ range (L + 1), UV I x ^ w * (… * (Yf v (wz x) * ((x.ofLp 0 ^ 2 + x.ofLp 1 ^ 2) ^ K * ((x.ofLp 2 - sz s) ^ i * (sz s - sz t) ^ (L - i) * ↑(L.choose i))) * gz (se t) (sz t) x)) = ∑ j ∈ range (L + 1), … * (UV I x ^ w * (Yf u (wz x) * Yf v (wz x) * (x.ofLp 0 ^ 2 + x.ofLp 1 ^ 2) ^ (k + K) * (x.ofLp 2 - sz s) ^ (l + j) * …))
    exact sum_congr rfl fun j _ => by ring
  simp only [e,II_sum,II_mul,mG_spec I hw _ _ _ _ _ (add_pos (sep s) (sep t)),eP0,m,mM,mul_sum,cX,dmu]
  exact sum_congr rfl fun j _ => by ring
lemma eP_spec (I) {w} (hw : w≤2) (u v s k l t K L) : II (fun x => UV I x^w*(cys u s k l x*cys v t K L x))=kd u v*eP I w ((u+1)/2) s k l t K L := by
  unfold eP; split_ifs
  --> h✝ : sed s < sed t
  --> ⊢ (II fun x => UV I x ^ w * (cys u s k l x * cys v t K L x)) = kd u v * eP0 I w ((u + 1) / 2) t K L s k l
  · simp only [mul_comm (cys u s k l _)]; rw [eP0_spec I hw]
    --> ⊢ kd v u * eP0 I w ((v + 1) / 2) t K L s k l = kd u v * eP0 I w ((u + 1) / 2) t K L s k l
    by_cases h : u=v
    --> h : u = v
    · rw [h]
    --> h : ¬u = v
    · simp [kd_e,h,Ne.symm h]
  --> h✝ : ¬sed s < sed t
  --> ⊢ (II fun x => UV I x ^ w * (cys u s k l x * cys v t K L x)) = kd u v * eP0 I w ((u + 1) / 2) s k l t K L
  · exact eP0_spec I hw ..
lemma cys_ip (I u v s k l t K L) : ip (cys u s k l) (cys v t K L)=kd u v*eP I 0 ((u+1)/2) s k l t K L := by
  rw [← eP_spec I (by omega),ip_def]; /-> ⊢ (II fun x => cys u s k l x * cys v t K L x) = II fun x => UV I x ^ 0 * (cys u s k l x * cys v t K L x) -/ simp
def OP (y m : ℕ) (a : ℝ) (k l : ℕ) (f : ℕ → ℕ → ℝ) (g : ℝ) := kk0 y*f k l-kk1 y/2*LP m a k l f+kk2 y*g
def gp (I u y s k l : ℕ) : Space → ℝ := fun x => OP y ((u+1)/2) (se s) k l (fun k l => cys u s k l x) (UV I x*cys u s k l x)
lemma gp_lin (L : Fn →ₗ[ℝ] ℝ) (I u y s k l) : L (gp I u y s k l)=OP y ((u+1)/2) (se s) k l (fun k l => L (cys u s k l)) (L fun x => UV I x*cys u s k l x) := by
  rw [show gp I u y s k l=kk0 y•cys u s k l-(kk1 y/2)•(fun x => LP ((u+1)/2) (se s) k l fun k l => cys u s k l x)+kk2 y•(fun x => UV I x*cys u s k l x) from rfl,map_add,map_sub,map_smul,map_smul,map_smul,LP_lin]; /-> ⊢ ((kk0 y • L (cys u s k l) - (kk1 y / 2) • LP ((u + 1) / 2) (se s) k l fun k l => L (cys u s k l)) + kk2 y • L fun x => UV I x * cys u s k l x) = … -/ rfl
lemma kkz : kk0 0=1 ∧ kk1 0=0 ∧ kk2 0=0 ∧ kk2 1=0 ∧ kk1 1=1 ∧ kk0 1=par 13 := by simp [kk0,kk1,kk2]
lemma gp0 (I u s k l) : gp I u 0 s k l=cys u s k l := by ext x; /-> x : Space  ⊢ gp I u 0 s k l x = cys u s k l x -/ simp [gp,OP,kkz]
lemma eQ_spec (I) {w} (hw : w≤1) (u v y s k l t K L) : ip (gp I u y s k l) (fun x => UV I x^w*cys v t K L x)=kd u v*eQ I w y ((u+1)/2) s k l t K L := by
  have a (k l) : ip (cys u s k l) (fun x => UV I x^w*cys v t K L x)=kd u v*eP I w ((u+1)/2) s k l t K L := by
    rw [← eP_spec I (by omega),ip_def]; /-> ⊢ (II fun x => cys u s k l x * (UV I x ^ w * cys v t K L x)) = II fun x => UV I x ^ w * (cys u s k l x * cys v t K L x) -/ exact congrArg _ (funext fun x => by ring)
  have b : ip (fun x => UV I x*cys u s k l x) (fun x => UV I x^w*cys v t K L x)=kd u v*eP I (w+1) ((u+1)/2) s k l t K L := by
    rw [← eP_spec I (by omega),ip_def]; /-> ⊢ (II fun x => UV I x * cys u s k l x * (UV I x ^ w * cys v t K L x)) = II fun x => UV I x ^ (w + 1) * (cys u s k l x * cys v t K L x) -/ exact congrArg _ (funext fun x => by ring)
  refine (gp_lin (LinearMap.flip ip _) I u y s k l).trans ?_
  --> ⊢ OP y ((u + 1) / 2) (se s) k l (fun k l => ((LinearMap.flip ip) fun x => UV I x ^ w * cys v t K L x) (cys u s k l)) (((LinearMap.flip ip) fun x => UV I x ^ w * cys v t K L x) fun x => UV I x * cys u s k l x) = …
  simp only [LinearMap.flip_apply,a,b,OP,LP,eQ]
  split_ifs with p q
  --> p : y = 0  ⊢ (long)
  · simp [p,kkz]
  --> p : ¬y = 0;  q : y = 1  ⊢ (long)
  · simp only [q,kkz]; ring
  --> p : ¬y = 0;  q : ¬y = 1  ⊢ (long)
  · ring
lemma gp_ip (I u v y Y s k l t K L) : ip (gp I u y s k l) (gp I v Y t K L)=kd u v*eQ2 I y Y ((u+1)/2) s k l t K L := by
  have a := eQ_spec I (Nat.zero_le 1) u v y s k l t
  --> a : ∀ (K L : ℕ), ((ip (gp I u y s k l)) fun x => UV I x ^ 0 * cys v t K L x) = kd u v * eQ I 0 y ((u + 1) / 2) s k l t K L
  have b := eQ_spec I le_rfl u v y s k l t K L
  --> b : ((ip (gp I u y s k l)) fun x => UV I x ^ 1 * cys v t K L x) = kd u v * eQ I 1 y ((u + 1) / 2) s k l t K L
  simp only [pow_zero,one_mul,pow_one] at a b
  --> a : ∀ (K L : ℕ), ((ip (gp I u y s k l)) fun x => cys v t K L x) = kd u v * eQ I 0 y ((u + 1) / 2) s k l t K L
  --> b : ((ip (gp I u y s k l)) fun x => UV I x * cys v t K L x) = kd u v * eQ I 1 y ((u + 1) / 2) s k l t K L
  rw [gp_lin (ip _)]
  --> ⊢ OP Y ((v + 1) / 2) (se t) K L (fun k_1 l_1 => (ip (gp I u y s k l)) (cys v t k_1 l_1)) ((ip (gp I u y s k l)) fun x => UV I x * cys v t K L x) = …
  simp only [a,b,OP,LP,eQ2]
  by_cases h : u=v
  --> h : u = v  ⊢ (long)
  · subst h
    --> a : ∀ (K L : ℕ), ((ip (gp I u y s k l)) fun x => cys u t K L x) = kd u u * eQ I 0 y ((u + 1) / 2) s k l t K L
    --> b : ((ip (gp I u y s k l)) fun x => UV I x * cys u t K L x) = kd u u * eQ I 1 y ((u + 1) / 2) s k l t K L
    --> ⊢ (long)
    split_ifs with p q
    --> p : Y = 0  ⊢ (long)
    · simp [p,kkz]
    --> p : ¬Y = 0;  q : Y = 1  ⊢ (long)
    · simp only [q,kkz]; ring
    --> p : ¬Y = 0;  q : ¬Y = 1  ⊢ (long)
    · ring
  --> h : ¬u = v  ⊢ (long)
  · simp [kd_e,h]
lemma gp_dec (I u y s k l) : Dec (gp I u y s k l) := by
  have d (k l) := (cys_h1 u s k l).d0
  --> d : ∀ (k l : ℕ), Dec (cys u s k l)
  unfold gp OP LP
  --> ⊢ Dec fun x => kk0 y * (fun k l => cys u s k l x) k l - kk1 y / 2 * (4 * ↑k * (↑k + ↑((u + 1) / 2)) * (fun k l => cys u s k l x) (k - 1) l + ↑l * (↑l - 1) * (fun k l => cys u s k l x) k (l - 2) - 2 * se s * (2 * (↑((u + 1) / 2) + 2 * ↑k + ↑l) + 3) * (fun k l => cys u s k l x) k l + 4 * se s ^ 2 * ((fun k l => cys u s k l x) (k + 1) l + (fun k l => cys u s k l x) k (l + 2))) + kk2 y * (UV I x * cys u s k l x)
  exact (((d k l).smul _).sub ((((((d _ _).smul _).add ((d _ _).smul _)).sub ((d _ _).smul _)).add (((d _ _).add (d _ _)).smul _)).smul _)).add ((Dec.tmul (UV_tm I) (d k l)).smul _)
def AF (I y : ℕ) : BF := kk0 y•ip+kk1 y•TT+kk2 y•PV (UV I)
lemma AF_e (I y u v) : AF I y u v=kk0 y*ip u v+kk1 y*TT u v+kk2 y*PV (UV I) u v := by simp only [AF,map_add,map_sub,map_smul,LinearMap.add_apply,LinearMap.sub_apply,LinearMap.smul_apply,smul_eq_mul]
lemma gp_AF (I u y s k l) {v : Space → ℝ} (h : H1 v) : ip (gp I u y s k l) v=AF I y (cys u s k l) v := by
  refine (gp_lin (LinearMap.flip ip v) I u y s k l).trans ?_
  --> ⊢ OP y ((u + 1) / 2) (se s) k l (fun k l => ((LinearMap.flip ip) v) (cys u s k l)) (((LinearMap.flip ip) v) fun x => UV I x * cys u s k l x) = ((AF I y) (cys u s k l)) v
  have t : TT (cys u s k l) v=-LP ((u+1)/2) (se s) k l (fun k l => ip (cys u s k l) v)/2 :=
    (cpr_TT _ _ (sep s) _ k l h).trans (congrArg (-·/2) (LP_lin (LinearMap.flip ip v) ((u+1)/2) (se s) k l (cys u s)))
  have p : PV (UV I) (cys u s k l) v=ip (fun x => UV I x*cys u s k l x) v := by simp only [PV_def,ip_def,mul_assoc]
  simp only [LinearMap.flip_apply,OP,AF_e,t,p]; /-> ⊢ (kk0 y * (ip (cys u s k l)) v - kk1 y / 2 * LP ((u + 1) / 2) (se s) k l fun k l => (ip (cys u s k l)) v) + kk2 y * (ip fun x => UV I x * cys u s k l x) v = kk0 y * (ip (cys u s k l)) v + kk1 y * ((-LP ((u + 1) / 2) (se s) k l fun k l => (ip (cys u s k l)) v) / 2) + kk2 y * (ip fun x => UV I x * cys u s k l x) v -/ ring
lemma csg_e (u n) : (cmu u*Complex.I^n).re=csg u n := by
  rw [Complex.I_pow_eq_pow_mod]; unfold cmu csg
  --> ⊢ ((if u % 2 = 0 then 1 else -Complex.I) * Complex.I ^ (n % 4)).re = if n % 4 = u % 2 then 1 else if n % 4 = u % 2 + 2 then -1 else 0
  have a := Nat.mod_lt n (show 0<4 by omega)
  --> a : n % 4 < 4
  have b := Nat.mod_lt u two_pos
  --> b : u % 2 < 2
  generalize n%4=i at *; generalize u%2=j at *
  --> i : ℕ;  a : i < 4;  j : ℕ;  b : j < 2
  --> ⊢ ((if j = 0 then 1 else -Complex.I) * Complex.I ^ i).re = if i = j then 1 else if i = j + 2 then -1 else 0
  interval_cases i <;> interval_cases j <;> simp [pow_succ]
lemma ca_e (c x) : ca c x=x 0^cn c 0*x 1^cn c 1*(x 2-sz (csh c))^cn c 2*gz (se (csh c)) (sz (csh c)) x := by
  have a (z) : ax z 0=0 ∧ ax z 1=0 ∧ ax z 2=z := by simp [ax]
  simp only [ca,cg,p3,g1,a,gz,rq,mul_add,exp_add,sub_zero]; /-> ⊢ x.ofLp 0 ^ cn c 0 * rexp (-se (csh c) * x.ofLp 0 ^ 2) * (x.ofLp 1 ^ cn c 1 * rexp (-se (csh c) * x.ofLp 1 ^ 2)) * ((x.ofLp 2 - sz (csh c)) ^ cn c 2 * rexp (-se (csh c) * (x.ofLp 2 - sz (csh c)) ^ 2)) = … * (rexp (-se (csh c) * x.ofLp 0 ^ 2) * rexp (-se (csh c) * x.ofLp 1 ^ 2) * rexp (-se (csh c) * (x.ofLp 2 - sz (csh c)) ^ 2)) -/ ring
lemma cys_cart {o q u s k l} (h : cok o q ((u+1)/2) s k l=1) : cys u s k l=lc q (cvt u ((u+1)/2) s k l) (fun c => ca (o+c)) := by
  ext x
  --> x : Space  ⊢ cys u s k l x = lc q (cvt u ((u + 1) / 2) s k l) (fun c => ca (o + c)) x
  rw [cys_e,Yf]
  --> ⊢ (cmu u * wz x ^ ((u + 1) / 2)).re * ((x.ofLp 0 ^ 2 + x.ofLp 1 ^ 2) ^ k * (x.ofLp 2 - sz s) ^ l) * gz (se s) (sz s) x = …
  generalize (u+1)/2=m at *
  --> m : ℕ;  h : cok o q m s k l = 1
  --> ⊢ (cmu u * wz x ^ m).re * … * gz (se s) (sz s) x = lc q (cvt u m s k l) (fun c => ca (o + c)) x
  have H := ite1 h
  --> H : ∀ e < m + 1, ∀ f < k + 1, cl s (e + 2 * f) (m - e + 2 * (k - f)) l < q ∧ csh (o + cl s (e + 2 * f) (m - e + 2 * (k - f)) l) = s ∧ cn (o + cl s (e + 2 * f) (m - e + 2 * (k - f)) l) 0 = e + 2 * f ∧ cn (o + cl s (e + 2 * f) (m - e + 2 * (k - f)) l) 1 = m - e + 2 * (k - f) ∧ cn (o + cl s (e + 2 * f) (m - e + 2 * (k - f)) l) 2 = l
  have Y : (cmu u*wz x^m).re=∑ e∈range (m+1), csg u (m-e)*(x 0^e*x 1^(m-e)*m.choose e) := by
    rw [wz,Complex.mk_eq_add_mul_I,add_pow,mul_sum,Complex.re_sum]
    --> ⊢ ∑ i ∈ range (m + 1), (cmu u * (↑(x.ofLp 0) ^ i * (↑(x.ofLp 1) * Complex.I) ^ (m - i) * ↑(m.choose i))).re = …
    refine sum_congr rfl fun e _ => ?_
    --> e : ℕ;  x✝ : e ∈ range (m + 1)
    --> ⊢ (cmu u * (↑(x.ofLp 0) ^ e * (↑(x.ofLp 1) * Complex.I) ^ (m - e) * ↑(m.choose e))).re = …
    rw [← csg_e,← Complex.re_mul_ofReal]; congr 1; push_cast; /-> ⊢ cmu u * … = cmu u * Complex.I ^ (m - e) * (↑(x.ofLp 0) ^ e * ↑(x.ofLp 1) ^ (m - e) * ↑(m.choose e)) -/ ring
  simp only [lc_ap,cvt,sum_mul,Y]
  --> ⊢ ∑ i ∈ range (m + 1), csg u (m - i) * (x.ofLp 0 ^ i * x.ofLp 1 ^ (m - i) * ↑(m.choose i)) * … * gz (se s) (sz s) x = ∑ i ∈ range q, ∑ x_1 ∈ range (m + 1), ∑ i_1 ∈ range (k + 1), (if cl s (x_1 + 2 * i_1) (m - x_1 + 2 * (k - i_1)) l = i then csg u (m - x_1) * ↑(m.choose x_1) * ↑(k.choose i_1) else 0) * ca (o + i) x
  rw [sum_comm]
  --> ⊢ … = ∑ y ∈ range (m + 1), ∑ x_1 ∈ range q, ∑ i ∈ range (k + 1), (if cl s (y + 2 * i) (m - y + 2 * (k - i)) l = x_1 then csg u (m - y) * ↑(m.choose y) * ↑(k.choose i) else 0) * ca (o + x_1) x
  refine sum_congr rfl fun e he => ?_
  --> e : ℕ;  he : e ∈ range (m + 1)
  --> ⊢ csg u (m - e) * (x.ofLp 0 ^ e * x.ofLp 1 ^ (m - e) * ↑(m.choose e)) * … * gz (se s) (sz s) x = ∑ x_1 ∈ range q, ∑ i ∈ range (k + 1), (if cl s (e + 2 * i) (m - e + 2 * (k - i)) l = x_1 then csg u (m - e) * ↑(m.choose e) * ↑(k.choose i) else 0) * ca (o + x_1) x
  rw [sum_comm,add_pow,sum_mul,mul_sum,sum_mul]
  --> ⊢ ∑ i ∈ range (k + 1), … * ((x.ofLp 0 ^ 2) ^ i * (x.ofLp 1 ^ 2) ^ (k - i) * ↑(k.choose i) * (x.ofLp 2 - sz s) ^ l) * gz (se s) (sz s) x = ∑ y ∈ range (k + 1), ∑ x_1 ∈ range q, (if cl s (e + 2 * y) (m - e + 2 * (k - y)) l = x_1 then csg u (m - e) * ↑(m.choose e) * ↑(k.choose y) else 0) * ca (o + x_1) x
  refine sum_congr rfl fun f hf => ?_
  --> f : ℕ;  hf : f ∈ range (k + 1)
  --> ⊢ … * ((x.ofLp 0 ^ 2) ^ f * (x.ofLp 1 ^ 2) ^ (k - f) * ↑(k.choose f) * (x.ofLp 2 - sz s) ^ l) * gz (se s) (sz s) x = ∑ x_1 ∈ range q, (if cl s (e + 2 * f) (m - e + 2 * (k - f)) l = x_1 then csg u (m - e) * ↑(m.choose e) * ↑(k.choose f) else 0) * ca (o + x_1) x
  obtain ⟨a,b,c,d,g⟩ := H e (mem_range.1 he) f (mem_range.1 hf)
  --> a : cl s (e + 2 * f) (m - e + 2 * (k - f)) l < q
  --> b : csh (o + cl s (e + 2 * f) (m - e + 2 * (k - f)) l) = s
  --> c : cn (o + cl s (e + 2 * f) (m - e + 2 * (k - f)) l) 0 = e + 2 * f
  --> d : cn (o + cl s (e + 2 * f) (m - e + 2 * (k - f)) l) 1 = m - e + 2 * (k - f)
  --> g : cn (o + cl s (e + 2 * f) (m - e + 2 * (k - f)) l) 2 = l
  simp only [ite_mul,zero_mul,sum_ite_eq,mem_range,a,if_true]
  --> ⊢ … = … * ca (o + cl s (e + 2 * f) (m - e + 2 * (k - f)) l) x
  rw [ca_e,b,c,d,g]; /-> ⊢ … = … * (x.ofLp 0 ^ (e + 2 * f) * x.ofLp 1 ^ (m - e + 2 * (k - f)) * (x.ofLp 2 - sz s) ^ l * gz (se s) (sz s) x) -/ ring

end MCInt

section MOneA
-- deps: HO CInt Pos
open Numerics
lemma ivt (f : ℕ → ℝ) {r} (h0 : f 0≤r) {n} (h : r<f n) : ∃ i<n, f i≤r ∧ r≤f (i+1) := by
  induction n with
  | zero => linarith
  | succ n ih =>
    by_cases c : r<f n
    · obtain ⟨i,a,b⟩ := ih c; exact ⟨i,by omega,b⟩
    · exact ⟨n,by omega,not_lt.1 c,h.le⟩
lemma qlow (c B t s m : ℝ) {k} (h : 0<k) : (c-B*m+k)*exp (-t*s)+-k*exp (-(B*m/k))*exp (-(t-B/k)*s) ≤ (c-B*s)*exp (-t*s) := by
  have e : exp (-(B*m/k))*exp (-(t-B/k)*s)=exp (B*(s-m)/k)*exp (-t*s) := by rw [← exp_add,← exp_add]; congr 1; /-> ⊢ -(B * m / k) + -(t - B / k) * s = B * (s - m) / k + -t * s -/ ring
  have p := mul_le_mul_of_nonneg_left (add_one_le_exp (B*(s-m)/k)) h.le
  --> p : k * (B * (s - m) / k + 1) ≤ k * rexp (B * (s - m) / k)
  rw [mul_add,mul_div_cancel₀ _ h.ne'] at p
  --> p : B * (s - m) + k * 1 ≤ k * rexp (B * (s - m) / k)
  rw [mul_assoc (-k),e]
  --> ⊢ (c - B * m + k) * rexp (-t * s) + -k * (rexp (B * (s - m) / k) * rexp (-t * s)) ≤ (c - B * s) * rexp (-t * s)
  linarith [mul_le_mul_of_nonneg_right p (exp_pos (-t*s)).le]
lemma qk0 (B) {t} (h : 0<t) : 0<qk B t ∧ 0≤t-B/qk B t := by
  have p : 0<qk B t := by unfold qk; /-> ⊢ 0 < 2 * (|B| + 1e-6) / t -/ positivity
  refine ⟨p,?_⟩
  --> ⊢ 0 ≤ t - B / qk B t
  rw [sub_nonneg,div_le_iff₀ p,qk,mul_div_cancel₀ _ h.ne']
  --> ⊢ B ≤ 2 * (|B| + 1e-6)
  norm_num; /-> ⊢ B ≤ 2 * (|B| + 1 / 1000000) -/ linarith [le_abs_self B,abs_nonneg B]
def Far (a b : ℝ) := ∃ j<dim 16, fR j<fv j 0*a+fv j 2*b
lemma quad (k : XOK=1) (q : QOK=1) {I} (hI : I<5) {a b : ℝ} (a0 : 0≤a) (f : I=4 → Far a b) :
    -kk1 (I+2) ≤ ∑ w∈range (xn I), -xa I w*exp (-(2*xt I w)*(a^2+(b-xz I w)^2)) ∧
    par (21+I)-kk0 (I+2) ≤ ∑ w∈range (xn I), (xc I w-xb I w*(a^2+(b-xz I w)^2))*exp (-(2*xt I w)*(a^2+(b-xz I w)^2))+∑ i∈range (vn I), kk2 (I+2)*vc I i*exp (-vt I i*(a^2+(b-vz I i)^2)) := by
  have X := ite1 k I hI
  --> X : ∀ w < xn I, 0 ≤ xa I w ∧ se (xs I w 0) < se (xs I w 1) ∧ sat (xs I w 1) = sat (xs I w 0) ∧ xs I w 2 ≤ 12 ∧ |xz I w| ≤ 12
  have t0 (w) (h : w<xn I) : 0<2*xt I w := mul_pos two_pos (abs_pos.2 (sub_pos.2 (X w h).2.1).ne')
  obtain ⟨z0,z1,Q⟩ := ite1 q
  --> z0 : qz 0 ≤ -512;  z1 : 512 < qz 16
  --> Q : ∀ I < 5, (∀ r < 16, qt I r 40 0 (-512) 1024 = 1) ∧ (∀ i < vn I, |vz I i| ≤ 12) ∧ -kk1 (I + 2) ≤ ∑ w ∈ range (xn I), linf (-xa I w) (2 * xt I w) 250000 ∧ par (21 + I) - kk0 (I + 2) ≤ ∑ w ∈ range (xn I), qout (xc I w) (xb I w) (2 * xt I w) + ∑ i ∈ range (vn I), linf (kk2 (I + 2) * vc I i) (vt I i) 250000
  obtain ⟨T,V,o1,o2⟩ := Q I hI
  --> T : ∀ r < 16, qt I r 40 0 (-512) 1024 = 1;  V : ∀ i < vn I, |vz I i| ≤ 12
  --> o1 : -kk1 (I + 2) ≤ ∑ w ∈ range (xn I), linf (-xa I w) (2 * xt I w) 250000
  --> o2 : par (21 + I) - kk0 (I + 2) ≤ ∑ w ∈ range (xn I), qout (xc I w) (xb I w) (2 * xt I w) + ∑ i ∈ range (vn I), linf (kk2 (I + 2) * vc I i) (vt I i) 250000
  by_cases c : Inc 0 (-512) 1024 a b
  --> c : Inc 0 (-512) 1024 a b
  · obtain ⟨r,hr,r0,r1⟩ := ivt qz (r:=b) (n:=16) (by linarith [c.2.2.1]) (by linarith [c.2.2.2])
    --> r : ℕ;  hr : r < 16;  r0 : qz r ≤ b;  r1 : b ≤ qz (r + 1)
    obtain ⟨x,z,h,o,i⟩ := qtree (ok:=qok I r) (q:=qt I r) (fun d x z h => by rw [qt] <;> rfl) 40 (T r hr) c
    --> x z h : ℝ;  o : qok I r x z h = 1;  i : Inc x z h a b
    obtain ⟨w,C⟩ := i.cc
    --> w : ℕ → ℝ;  C : CC x z h a b w
    rcases ite1 o with o|o|⟨e,o⟩|⟨c0,c3,c1,c2⟩
    --> o : z + h < qz r
    · linarith [i.2.2.2]
    --> o : qz (r + 1) < z
    · linarith [i.2.2.1]
    --> e : I = 4;  o : (∑ j ∈ range (dim 16), ∑ e ∈ range 4, if fdot j x z h e ≤ fR j then 0 else 1) = 0
    · obtain ⟨j,hj,l⟩ := f e
      --> j : ℕ;  hj : j < dim 16;  l : fR j < fv j 0 * a + fv j 2 * b
      have m := C.wt.le (L:=fdot j x z h) (M:=fun _ => fR j) fun e he => by
        --> e : ℕ;  he : e < 4  ⊢ fdot j x z h e ≤ fR j
        simpa using sum_eq_zero_iff.1 (sum_eq_zero_iff.1 o j (mem_range.2 hj)) e (mem_range.2 he)
      --> m : ∑ e ∈ range 4, w e * fdot j x z h e ≤ ∑ e ∈ range 4, w e * fR j
      rw [← sum_mul,C.wt.2] at m
      --> m : ∑ e ∈ range 4, w e * fdot j x z h e ≤ 1 * fR j
      simp only [fdot] at m
      --> m : ∑ e ∈ range 4, w e * (fv j 0 * (x + h * ↑(e % 2)) + fv j 2 * (z + h * ↑(e / 2))) ≤ 1 * fR j
      linarith [C.ln (fv j 0) (fv j 2)]
    --> c0 : qc I x z h 0 = 1;  c3 : qc I x z h 3 = 1;  c1 : qc I x z h 1 = 1;  c2 : qc I x z h 2 = 1
    have E (e) (he : e<4) : qc I x z h e=1 := by interval_cases e <;> assumption
    constructor
    --> ⊢ -kk1 (I + 2) ≤ ∑ w ∈ range (xn I), -xa I w * rexp (-(2 * xt I w) * (a ^ 2 + (b - xz I w) ^ 2))
    · exact (Gd.sum (L:=fun e w => cterm x z h e (-xa I w) (2*xt I w) (xz I w)) fun w hw => C.tm _ _ _ (t0 w hw).le).fin C.wt fun e he => (ite1 (E e he)).1
    --> ⊢ par (21 + I) - kk0 (I + 2) ≤ ∑ w ∈ range (xn I), (xc I w - xb I w * (a ^ 2 + (b - xz I w) ^ 2)) * rexp (-(2 * xt I w) * (a ^ 2 + (b - xz I w) ^ 2)) + ∑ i ∈ range (vn I), kk2 (I + 2) * vc I i * rexp (-vt I i * (a ^ 2 + (b - vz I i) ^ 2))
    refine ((Gd.sum (L:=fun e w => qterm x z h e (xc I w) (xb I w) (2*xt I w) (xz I w)) fun w hw => ?_).add (Gd.sum (L:=fun e i => cterm x z h e (kk2 (I+2)*vc I i) (vt I i) (vz I i)) fun i _ => C.tm _ _ _ (vt0 I i))).fin C.wt fun e he => (ite1 (E e he)).2
    --> C : CC x z h a b w✝;  w : ℕ;  hw : w < xn I
    --> ⊢ Gd 4 w✝ (fun e => qterm x z h e (xc I w) (xb I w) (2 * xt I w) (xz I w)) (… * …)
    have p := qk0 (xb I w) (t0 w hw)
    --> p : 0 < qk (xb I w) (2 * xt I w) ∧ 0 ≤ 2 * xt I w - xb I w / qk (xb I w) (2 * xt I w)
    exact ((C.tm _ _ _ (t0 w hw).le).add (C.tm _ _ _ p.2)).to (qlow _ _ _ _ ((x+h/2)^2+(z+h/2-xz I w)^2) p.1)
  --> c : ¬Inc 0 (-512) 1024 a b
  have s {d : ℝ} (h : |d|≤12) : 250000≤a^2+(b-d)^2 := by
    rw [abs_le] at h
    --> h : -12 ≤ d ∧ d ≤ 12
    by_contra n
    --> n : ¬250000 ≤ a ^ 2 + (b - d) ^ 2  ⊢ False
    have u := abs_le_of_sq_le_sq' (a:=a) (b:=500) (by linarith [sq_nonneg (b-d)]) (by norm_num)
    --> u : -500 ≤ a ∧ a ≤ 500
    have v := abs_le_of_sq_le_sq' (a:=b-d) (b:=500) (by linarith [sq_nonneg a]) (by norm_num)
    --> v : -500 ≤ b - d ∧ b - d ≤ 500
    exact c ⟨a0,by linarith,by linarith,by linarith⟩
  refine ⟨o1.trans (sum_le_sum fun w h => ?_),o2.trans (add_le_add (sum_le_sum fun w h => ?_) (sum_le_sum fun i h => ?_))⟩ <;> rw [mem_range] at h
  --> w : ℕ;  h : w < xn I
  --> ⊢ linf (-xa I w) (2 * xt I w) 250000 ≤ -xa I w * rexp (-(2 * xt I w) * (a ^ 2 + (b - xz I w) ^ 2))
  · exact linf_le _ (t0 w h).le (s (X w h).2.2.2.2)
  --> w : ℕ;  h : w < xn I  ⊢ qout (xc I w) (xb I w) (2 * xt I w) ≤ …
  · have p := qk0 (xb I w) (t0 w h)
    --> p : 0 < qk (xb I w) (2 * xt I w) ∧ 0 ≤ 2 * xt I w - xb I w / qk (xb I w) (2 * xt I w)
    refine (add_le_add (linf_le _ (t0 w h).le (s (X w h).2.2.2.2)) (linf_le _ p.2 (s (X w h).2.2.2.2))).trans (le_trans (by simp) (qlow _ _ _ _ 0 p.1))
  --> i : ℕ;  h : i < vn I  ⊢ linf (kk2 (I + 2) * vc I i) (vt I i) 250000 ≤ …
  · exact linf_le _ (vt0 I i) (s (V i h))
def rho (x : Space) := √(x 0^2+x 1^2)
lemma rho_rq (z x) : rho x^2+(x 2-z)^2=rq z x := by rw [rho,sq_sqrt (by positivity),rq]
lemma quad3 (k : XOK=1) (q : QOK=1) {I} (hI : I<5) (x : Space) (f : I=4 → Far (rho x) (x 2)) :
    -kk1 (I+2) ≤ ∑ w∈range (xn I), -xa I w*gz (2*xt I w) (xz I w) x ∧
    par (21+I)-kk0 (I+2) ≤ ∑ w∈range (xn I), (xc I w-xb I w*rq (xz I w) x)*gz (2*xt I w) (xz I w) x+kk2 (I+2)*UV I x := by
  have := quad k q hI (a:=rho x) (sqrt_nonneg _) f
  --> this : -kk1 (I + 2) ≤ ∑ w ∈ range (xn I), -xa I w * rexp (-(2 * xt I w) * (rho x ^ 2 + (x.ofLp 2 - xz I w) ^ 2)) ∧ par (21 + I) - kk0 (I + 2) ≤ ∑ w ∈ range (xn I), (xc I w - xb I w * (rho x ^ 2 + (x.ofLp 2 - xz I w) ^ 2)) * rexp (-(2 * xt I w) * (rho x ^ 2 + (x.ofLp 2 - xz I w) ^ 2)) + ∑ i ∈ range (vn I), kk2 (I + 2) * vc I i * rexp (-vt I i * (rho x ^ 2 + (x.ofLp 2 - vz I i) ^ 2))
  simp only [rho_rq] at this
  --> this : -kk1 (I + 2) ≤ ∑ x_1 ∈ range (xn I), -xa I x_1 * rexp (-(2 * xt I x_1) * rq (xz I x_1) x) ∧ par (21 + I) - kk0 (I + 2) ≤ ∑ x_1 ∈ range (xn I), (xc I x_1 - xb I x_1 * rq (xz I x_1) x) * rexp (-(2 * xt I x_1) * rq (xz I x_1) x) + ∑ x_1 ∈ range (vn I), kk2 (I + 2) * vc I x_1 * rexp (-vt I x_1 * rq (vz I x_1) x)
  simpa only [gz,UV,Ut,mul_sum,mul_assoc (kk2 _)] using this
def cat (n : ℕ) (x y : ℕ → ℝ) (i : ℕ) := if i<n then x i else y (i-n)
lemma cat_sum (n m x y) (a : ℕ → ℝ) : ∑ i∈range (n+m), cat n x y i*a i=∑ i∈range n, x i*a i+∑ j∈range m, y j*a (n+j) := by
  rw [sum_range_add]; congr 1
  · exact sum_congr rfl fun i h => by simp [cat,mem_range.1 h]
  · simp [cat]
lemma QF_e (n M x) : QF n M x=∑ i∈range n, x i*∑ j∈range n, x j*M i j := by
  simp only [QF,mul_sum]; exact sum_congr rfl fun i _ => sum_congr rfl fun j _ => by ring
lemma QF_bl {n m} {M : ℕ → ℕ → ℝ} (A B D : ℕ → ℕ → ℝ) (x y) (h1 : ∀ i<n, ∀ j<n, M i j=A i j) (h2 : ∀ i<n, ∀ j, M i (n+j)=B i j ∧ M (n+j) i=0) (h3 : ∀ i j, M (n+i) (n+j)=D i j) :
    QF (n+m) M (cat n x y)=QF n A x+∑ i∈range n, x i*∑ j∈range m, y j*B i j+QF m D y := by
  simp only [QF_e,cat_sum,h3]
  --> ⊢ ∑ i ∈ range n, x i * (∑ i_1 ∈ range n, x i_1 * M i i_1 + ∑ j ∈ range m, y j * M i (n + j)) + ∑ x_1 ∈ range m, y x_1 * (∑ i ∈ range n, x i * M (n + x_1) i + ∑ x ∈ range m, y x * D x_1 x) = ∑ i ∈ range n, x i * ∑ j ∈ range n, x j * A i j + … + ∑ i ∈ range m, y i * ∑ j ∈ range m, y j * D i j
  rw [← sum_add_distrib]; congr 1
  --> ⊢ … = ∑ x_1 ∈ range n, (x x_1 * ∑ j ∈ range n, x j * A x_1 j + x x_1 * ∑ j ∈ range m, y j * B x_1 j)
  · refine sum_congr rfl fun i h => ?_
    --> i : ℕ;  h : i ∈ range n  ⊢ … = x i * ∑ j ∈ range n, x j * A i j + x i * ∑ j ∈ range m, y j * B i j
    rw [mem_range] at h
    --> h : i < n
    simp only [h2 i h,mul_add]; congr 2
    --> ⊢ ∑ i_1 ∈ range n, x i_1 * M i i_1 = ∑ j ∈ range n, x j * A i j
    exact sum_congr rfl fun j k => by rw [h1 i h j (mem_range.1 k)]
  --> ⊢ ∑ x_1 ∈ range m, y x_1 * (∑ i ∈ range n, x i * M (n + x_1) i + ∑ x ∈ range m, y x * D x_1 x) = ∑ i ∈ range m, y i * ∑ j ∈ range m, y j * D i j
  · refine sum_congr rfl fun i _ => ?_
    --> i : ℕ;  x✝ : i ∈ range m
    --> ⊢ y i * (∑ i_1 ∈ range n, x i_1 * M (n + i) i_1 + ∑ x ∈ range m, y x * D i x) = y i * ∑ j ∈ range m, y j * D i j
    rw [sum_eq_zero fun j k => by simp [h2 j (mem_range.1 k)],zero_add]
lemma sum_lt {n N} (h : n≤N) (a : ℕ → ℝ) : ∑ i∈range N, (if i<n then a i else 0)=∑ i∈range n, a i := by
  rw [← sum_filter]; congr 1; ext i; simp; omega
lemma QF_lt {n N} (h : n≤N) (M : ℕ → ℕ → ℝ) (x) : QF N (fun i j => if i<n ∧ j<n then M i j else 0) x=QF n M x := by
  simp only [QF,← sum_lt h]
  refine sum_congr rfl fun i _ => ?_
  by_cases c : i<n <;> simp [c]
lemma dot_kd {n k} (h : k<n) (x) : dot n x (fun i => kd i k)=x k := by simp [dot,kd_e,h]
lemma QF_fl {N n} {z : ℕ → ℕ} (h : ∀ i<n, z i<N) (M : ℕ → ℕ → ℝ) (x) :
    QF N (fun a c => ∑ i∈range n, if z i=a then ∑ j∈range n, (if z j=c then M i j else 0) else 0) x=QF n M (fun i => x (z i)) := by
  have e (a c i) : (if z i=a then ∑ j∈range n, (if z j=c then M i j else 0) else 0)=∑ j∈range n, M i j*(kd a (z i)*kd c (z j)) := by
    by_cases p : z i=a <;> simp [kd_e,p,eq_comm (a:=c),eq_comm (a:=a)]
  simp only [e,QF_sum,QF_mul,QF_r1]
  --> ⊢ ∑ x_1 ∈ range n, ∑ x_2 ∈ range n, M x_1 x_2 * ((dot N x fun i => kd i (z x_1)) * dot N x fun j => kd j (z x_2)) = QF n M fun i => x (z i)
  exact sum_congr rfl fun i a => sum_congr rfl fun j b => by rw [dot_kd (h i (mem_range.1 a)),dot_kd (h j (mem_range.1 b))]; /-> i : ℕ;  a : i ∈ range n;  j : ℕ;  b : j ∈ range n  ⊢ M i j * (x (z i) * x (z j)) = (fun i => x (z i)) i * M i j * (fun i => x (z i)) j -/ ring
lemma osum {f g : ℕ → Fn} (o : ∀ i j, i≠j → ip (f i) (g j)=0) {M i} (h : i∈range M) : ip (f i) (∑ j∈range M, g j)=ip (f i) (g i) := by
  rw [map_sum]; /-> ⊢ ∑ x ∈ range M, (ip (f i)) (g x) = (ip (f i)) (g i) -/ exact sum_eq_single_of_mem i h fun j _ n => o i j n.symm
lemma bsum (B : BF) (M) (f : ℕ → Fn) (g) : B (∑ i∈range M, f i) g=∑ i∈range M, B (f i) g := by simp
lemma bsq (B : BF) (c : ∀ u v, B u v=B v u) (u f : Fn) (b : ℝ) : B (u-b•f) (u-b•f)=B u u-2*b*B f u+b^2*B f f := by
  simp only [map_add,map_sub,map_smul,LinearMap.add_apply,LinearMap.sub_apply,LinearMap.smul_apply,smul_eq_mul,c u f]; /-> ⊢ (B u) u - b * (B f) u - b * ((B f) u - b * (B f) f) = (B u) u - 2 * b * (B f) u + b ^ 2 * (B f) f -/ ring
def Ds : Submodule ℝ Fn where
  carrier := {f | Dec f}
  zero_mem' := Dec.zero
  add_mem' a b := Dec.add a b
  smul_mem' c _ h := Dec.smul h c
lemma master (A : BF) (c : ∀ u v, A u v=A v u) {δ : ℝ} (d0 : 0<δ) (M) (n : ℕ → ℕ) (F : ℕ → ℕ → Fn)
    (ap : ∀ v, H1 v → δ*ip v v ≤ A v v+∑ m∈range M, ∑ l∈range (n m), ip (F m l) v^2)
    (w R : ℕ → Fn) (t : ℕ → ℕ → ℝ) (hw : ∀ m∈range M, H1 (w m)) (hR : ∀ m, Dec (R m))
    (o1 : ∀ i j, i≠j → ip (R i) (w j)=0) (o2 : ∀ i j, i≠j → ip (R i) (R j)=0) (o3 : ∀ l i j, i≠j → ip (F i l) (w j)=0)
    (e : ∀ m∈range M, ∀ v, H1 v → A (w m) v=ip (R m) v+∑ l∈range (n m), t m l*ip (F m l) v) {u} (hu : H1 u) :
    ∑ m∈range M, (ip (R m) (w m)-1/δ*ip (R m) (R m)+∑ l∈range (n m), (t m l*ip (F m l) u+(t m l-ip (F m l) (u-w m))*ip (F m l) (u-w m))) ≤ A u u := by
  obtain ⟨v,ev⟩ : ∃ v, v=u-∑ m∈range M, w m := ⟨_,rfl⟩
  have hv : H1 v := ev ▸ (H1s Space).sub_mem hu ((H1s Space).sum_mem hw)
  have h1 : A u u=∑ m∈range M, A (w m) u+∑ m∈range M, A (w m) v+A v v := by
    rw [← bsum,← bsum,ev]; simp only [map_add,map_sub,map_smul,LinearMap.add_apply,LinearMap.sub_apply,LinearMap.smul_apply,smul_eq_mul,c u (∑ m∈range M, w m)]; /-> ⊢ (A u) u = (A (∑ i ∈ range M, w i)) u + ((A (∑ i ∈ range M, w i)) u - (A (∑ i ∈ range M, w i)) (∑ i ∈ range M, w i)) + ((A u) u - (A (∑ i ∈ range M, w i)) u - ((A (∑ i ∈ range M, w i)) u - (A (∑ i ∈ range M, w i)) (∑ i ∈ range M, w i))) -/ ring
  have h2 : 0≤δ*ip v v+∑ m∈range M, (2*ip (R m) v+1/δ*ip (R m) (R m)) := by
    have p := ip_pos (f:=v-(-1/δ)•∑ m∈range M, R m) (Ds.sub_mem hv.d0 (Ds.smul_mem _ (Ds.sum_mem fun m _ => hR m)))
    --> p : 0 ≤ (ip (v - (-1 / δ) • ∑ m ∈ range M, R m)) (v - (-1 / δ) • ∑ m ∈ range M, R m)
    rw [bsq ip (fun _ _ => by rw [ip_comm]),bsum,bsum,sum_congr rfl fun m h => osum o2 h] at p
    --> p : 0 ≤ (ip v) v - 2 * (-1 / δ) * ∑ i ∈ range M, (ip (R i)) v + (-1 / δ) ^ 2 * ∑ m ∈ range M, (ip (R m)) (R m)
    rw [sum_add_distrib,← mul_sum,← mul_sum]
    --> ⊢ 0 ≤ δ * (ip v) v + (2 * ∑ i ∈ range M, (ip (R i)) v + 1 / δ * ∑ i ∈ range M, (ip (R i)) (R i))
    exact (mul_nonneg d0.le p).trans_eq (by field_simp; /-> ⊢ δ * (δ * (ip v) v - -(2 * ∑ i ∈ range M, (ip (R i)) v)) + ∑ m ∈ range M, (ip (R m)) (R m) = δ ^ 2 * (ip v) v + (δ * 2 * ∑ i ∈ range M, (ip (R i)) v + ∑ m ∈ range M, (ip (R m)) (R m)) -/ ring)
  have h3 := ap v hv
  --> h3 : δ * (ip v) v ≤ (A v) v + ∑ m ∈ range M, ∑ l ∈ range (n m), (ip (F m l)) v ^ 2
  rw [sum_congr rfl (g:=fun m => A (w m) u+A (w m) v-∑ l∈range (n m), ip (F m l) v^2-(2*ip (R m) v+1/δ*ip (R m) (R m))) fun m h => ?_]
  --> ⊢ ∑ m ∈ range M, ((A (w m)) u + (A (w m)) v - ∑ l ∈ range (n m), (ip (F m l)) v ^ 2 - (2 * (ip (R m)) v + 1 / δ * (ip (R m)) (R m))) ≤ (A u) u
  · rw [sum_sub_distrib,sum_sub_distrib,sum_add_distrib]; /-> ⊢ ∑ x ∈ range M, (A (w x)) u + ∑ x ∈ range M, (A (w x)) v - ∑ x ∈ range M, ∑ l ∈ range (n x), (ip (F x l)) v ^ 2 - ∑ x ∈ range M, (2 * (ip (R x)) v + 1 / δ * (ip (R x)) (R x)) ≤ (A u) u -/ linarith
  --> m : ℕ;  h : m ∈ range M
  --> ⊢ … + … = (A (w m)) u + (A (w m)) v - ∑ l ∈ range (n m), (ip (F m l)) v ^ 2 - (2 * (ip (R m)) v + 1 / δ * (ip (R m)) (R m))
  have a (l) : ip (F m l) (u-w m)=ip (F m l) v := by rw [ev,map_sub,map_sub,osum (f:=fun i => F i l) (o3 l) h]
  have b : ip (R m) v=ip (R m) u-ip (R m) (w m) := by rw [ev,map_sub,osum o1 h]
  simp only [a,e m h u hu,e m h v hv,b,sub_mul,sum_add_distrib,sum_sub_distrib,sq]; /-> ⊢ … + (∑ x ∈ range (n m), t m x * (ip (F m x)) u + (∑ x ∈ range (n m), t m x * (ip (F m x)) v - ∑ x ∈ range (n m), (ip (F m x)) v * (ip (F m x)) v)) = (ip (R m)) u + ∑ x ∈ range (n m), t m x * (ip (F m x)) u + ((ip (R m)) u - (ip (R m)) (w m) + ∑ l ∈ range (n m), t m l * (ip (F m l)) v) - ∑ x ∈ range (n m), (ip (F m x)) v * (ip (F m x)) v - (2 * ((ip (R m)) u - (ip (R m)) (w m)) + 1 / δ * (ip (R m)) (R m)) -/ ring
lemma memo {F X : ℕ → ℕ → ℕ → ℝ} {T : ℕ → ℝ} (y) (hT : ∀ e, T e=if yI y e<yr y (yb y (e/64)) then F (yb y (e/64)) (yI y e) (yJ y e) else 0)
    (hX : ∀ b i j, X b i j=if yK y b i j=1 then T (yE y b i j) else F b i j) (b i j) : X b i j=F b i j := by
  rw [hX]; split_ifs with h
  --> h : yK y b i j = 1  ⊢ T (yE y b i j) = F b i j
  · obtain ⟨p,q,r⟩ := ite1 h
    --> p : i < yr y b;  q : j < yw y b;  r : yb y (yE y b i j / 64) = b
    have a : yI y (yE y b i j)=i := by rw [yI,r,yE,Nat.add_sub_cancel_left,Nat.add_mul_div_right _ _ (by omega),Nat.div_eq_of_lt q,zero_add]
    have c : yJ y (yE y b i j)=j := by rw [yJ,r,yE,Nat.add_sub_cancel_left,Nat.add_mul_mod_self_right,Nat.mod_eq_of_lt q]
    rw [hT,a,c,r,if_pos p]
  --> h : ¬yK y b i j = 1  ⊢ F b i j = F b i j
  · rfl
def gb (b u j : ℕ) : Fn := gp (b/12) u (ep b j 0) (ep b j 1) (ep b j 2) (ep b j 3)
def Fb (b u i : ℕ) : Fn := lc (eu b i 1) (eC b i) (fun j => gb b u (eu b i 0+j))
def Wb (b u i : ℕ) : Fn := lc (eb b 0) (eY b i) (gb b u)
def Abk (b u i : ℕ) : Fn := lc (eb b 0) (eY b i) (fun j => gb b u (eb b 0+j))
def Rb (b u i : ℕ) : Fn := Abk b u i-lc (eb b 1) (fun l => eT b l i) (Fb b u)
lemma eL_spec {b u} (h : (u+1)/2=b%12) (p : ℕ → ℝ) : QF (eb b 1) (eL b) p=ip (lc (eb b 1) p (Rb b u)) (lc (eb b 1) p (Wb b u))-1/par (21+b/12)*ip (lc (eb b 1) p (Rb b u)) (lc (eb b 1) p (Rb b u))
    +∑ l∈range (eb b 1), (dot (eb b 1) p (eT b l)*p l+(dot (eb b 1) p (eT b l)-(p l-ip (Fb b u l) (lc (eb b 1) p (Wb b u))))*(p l-ip (Fb b u l) (lc (eb b 1) p (Wb b u)))) := by
  have G (j i) : eG b j i=ip (gb b u i) (gb b u j) := by
    rw [memo (F:=eGf) (X:=eG) (T:=eGt) 0 (fun _ => rfl) (fun _ _ _ => rfl),gb,gb,gp_ip,h,kd_e,if_pos rfl,one_mul,eGf]
  have FG (j l) : eFG b j l=ip (Fb b u l) (gb b u j) := by
    rw [memo (F:=eFGf) (X:=eFG) (T:=eFGt) 1 (fun _ => rfl) (fun _ _ _ => rfl),Fb,lcL,eFGf]; /-> ⊢ ∑ k ∈ range (eu b l 1), eC b l k * eG b j (eu b l 0 + k) = ∑ i ∈ range (eu b l 1), eC b l i * (ip (gb b u (eu b l 0 + i))) (gb b u j) -/ simp only [G]
  have RG (j i) : eRG b j i=ip (Rb b u i) (gb b u j) := by
    rw [memo (F:=eRGf) (X:=eRG) (T:=eRGt) 1 (fun _ => rfl) (fun _ _ _ => rfl),Rb,Abk,map_sub,LinearMap.sub_apply,lcL,lcL,eRGf]; /-> ⊢ ∑ k ∈ range (eb b 0), eY b i k * eG b j (eb b 0 + k) - ∑ l ∈ range (eb b 1), eT b l i * eFG b j l = ∑ i_1 ∈ range (eb b 0), eY b i i_1 * (ip (gb b u (eb b 0 + i_1))) (gb b u j) - ∑ i_1 ∈ range (eb b 1), eT b i_1 i * (ip (Fb b u i_1)) (gb b u j) -/ simp only [G,FG]
  have RF (i l) : eRF b i l=ip (Rb b u i) (Fb b u l) := by
    rw [memo (F:=eRFf) (X:=eRF) (T:=eRFt) 2 (fun _ => rfl) (fun _ _ _ => rfl),Fb,lcR,eRFf]; /-> ⊢ ∑ k ∈ range (eu b l 1), eC b l k * eRG b (eu b l 0 + k) i = ∑ i_1 ∈ range (eu b l 1), eC b l i_1 * (ip (Rb b u i)) (gb b u (eu b l 0 + i_1)) -/ simp only [RG]
  have E (i l) : eE b i l=kd i l-ip (Fb b u l) (Wb b u i) := by
    rw [memo (F:=eEf) (X:=eE) (T:=eEt) 2 (fun _ => rfl) (fun _ _ _ => rfl),Wb,lcR,eEf]; /-> ⊢ kd i l - ∑ j ∈ range (eb b 0), eY b i j * eFG b j l = kd i l - ∑ i_1 ∈ range (eb b 0), eY b i i_1 * (ip (Fb b u l)) (gb b u i_1) -/ simp only [FG]
  have L : eL b=fun i k => ip (Rb b u i) (Wb b u k)-1/par (21+b/12)*ip (Rb b u i) (Rb b u k)+eT b k i+∑ l∈range (eb b 1), (eT b l i-eE b i l)*eE b k l := by
    ext i k
    --> i k : ℕ  ⊢ eL b i k = …
    rw [memo (F:=eLf) (X:=eL) (T:=eLt) 2 (fun _ => rfl) (fun _ _ _ => rfl),Wb,lcR,Rb.eq_1 b u k,map_sub,Abk,lcR,lcR,eLf]; simp only [RG,RF]
  have T : QF (eb b 1) (fun i k => eT b k i) p=∑ l∈range (eb b 1), dot (eb b 1) p (eT b l)*p l := by simp only [QF,dot,sum_mul]; /-> ⊢ ∑ x ∈ range (eb b 1), ∑ x_1 ∈ range (eb b 1), p x * eT b x_1 x * p x_1 = ∑ l ∈ range (eb b 1), ∑ i ∈ range (eb b 1), p i * eT b l i * p l -/ exact sum_comm
  rw [L,QF_add,QF_add,QF_sub,QF_mul,QF_sum,QF_lc,QF_lc,T,add_assoc,← sum_add_distrib]
  --> ⊢ QF (eb b 1) (fun i k => (ip (Rb b u i)) (Wb b u k)) p - 1 / par (21 + b / 12) * QF (eb b 1) (fun i k => (ip (Rb b u i)) (Rb b u k)) p + ∑ x ∈ range (eb b 1), (dot (eb b 1) p (eT b x) * p x + QF (eb b 1) (fun i k => (eT b x i - eE b i x) * eE b k x) p) = QF (eb b 1) (fun i j => (ip (Rb b u i)) (Wb b u j)) p - 1 / par (21 + b / 12) * QF (eb b 1) (fun i j => (ip (Rb b u i)) (Rb b u j)) p + …
  refine congrArg _ (sum_congr rfl fun l hl => ?_)
  --> l : ℕ;  hl : l ∈ range (eb b 1)
  --> ⊢ dot (eb b 1) p (eT b l) * p l + QF (eb b 1) (fun i k => (eT b l i - eE b i l) * eE b k l) p = dot (eb b 1) p (eT b l) * p l + …
  have e : dot (eb b 1) p (fun i => eE b i l)=p l-ip (Fb b u l) (lc (eb b 1) p (Wb b u)) := by
    rw [lcR,← dot_kd (mem_range.1 hl) p]; /-> ⊢ (dot (eb b 1) p fun i => eE b i l) = (dot (eb b 1) p fun i => kd i l) - ∑ i ∈ range (eb b 1), p i * (ip (Fb b u l)) (Wb b u i) -/ simp only [dot,E,mul_sub,sum_sub_distrib]
  rw [QF_r1,← e]; /-> ⊢ (dot (eb b 1) p (eT b l) * p l + (dot (eb b 1) p fun i => eT b l i - eE b i l) * dot (eb b 1) p fun k => eE b k l) = dot (eb b 1) p (eT b l) * p l + (dot (eb b 1) p (eT b l) - dot (eb b 1) p fun i => eE b i l) * dot (eb b 1) p fun i => eE b i l -/ simp only [dot,mul_sub,sum_sub_distrib]
structure OH : Prop where
  x : XOK=1
  q : QOK=1
  m : MOK=1
  w : WOK=1
  z : ZOK=1
  pw : ∀ b, b<48 → ∀ w, w<xn (b/12) → psd (xq b w+xq b w) (fun i j => xM b w i j)
  pl : ∀ b, b<48 → psd (eb b 1) (fun i j => eM b i j)
lemma bk_e (I) {u} (h : u∈range 23) : bk I u/12=I ∧ (u+1)/2=bk I u%12 ∧ (I<4 → bk I u<48) := by rw [mem_range] at h; unfold bk; /-> h : u < 23  ⊢ (12 * I + (u + 1) / 2) / 12 = I ∧ (u + 1) / 2 = (12 * I + (u + 1) / 2) % 12 ∧ (I < 4 → 12 * I + (u + 1) / 2 < 48) -/ omega
lemma epk_e {b j y s k l} (h : epk b j y s k l=1) (u) : gb b u j=gp (b/12) u y s k l := by
  obtain ⟨a,b,c,d⟩ := ite1 h; /-> h : epk b✝ j y s k l = 1;  a : ep b✝ j 0 = y;  b : ep b✝ j 1 = s;  c : ep b✝ j 2 = k;  d : ep b✝ j 3 = l  ⊢ gb b✝ u j = gp (b✝ / 12) u y s k l -/ rw [gb,a,b,c,d]
def wpf (u s q : ℕ) (y : ℕ → ℝ) : Fn := lc q y fun j => cys u s (mdk j) (mdl j)
lemma winB (H : OH) {b u w} (hb : b<48) (hu : (u+1)/2=b%12) (hw : w<xn (b/12)) (y : ℕ → ℝ) (v : Space → ℝ) :
    xk (b/12) w*(2*ip (wpf u (xs (b/12) w 0) (xq b w) y) (fun x => gz (xt (b/12) w) (xz (b/12) w) x*v x)-ip (wpf u (xs (b/12) w 0) (xq b w) y) (wpf u (xs (b/12) w 0) (xq b w) y)) ≤ ∑ i∈range (xq b w), ip (Fb b u (xo b w+i)) v^2 := by
  obtain ⟨-,x1,x2,-⟩ := ite1 H.x (b/12) (by omega) w hw
  --> x1 : se (xs (b / 12) w 0) < se (xs (b / 12) w 1);  x2 : sat (xs (b / 12) w 1) = sat (xs (b / 12) w 0)
  obtain ⟨s,hs⟩ : ∃ s : ℕ → ℝ, ∀ j, ip (cys u (xs (b/12) w 1) (mdk j) (mdl j)) v=s j := ⟨_,fun _ => rfl⟩
  have e1 (j) : ip (cys u (xs (b/12) w 0) (mdk j) (mdl j)) (fun x => gz (xt (b/12) w) (xz (b/12) w) x*v x)=s j := by
    have a : se (xs (b/12) w 1)=se (xs (b/12) w 0)+xt (b/12) w := by rw [xt,abs_of_pos (sub_pos.2 x1)]; /-> ⊢ se (xs (b / 12) w 1) = se (xs (b / 12) w 0) + (se (xs (b / 12) w 1) - se (xs (b / 12) w 0)) -/ ring
    have c : sz (xs (b/12) w 1)=sz (xs (b/12) w 0) := by rw [sz,sz,x2]
    rw [← hs,ip_def,ip_def]; /-> ⊢ (II fun x => cys u (xs (b / 12) w 0) (mdk j) (mdl j) x * (… * v x)) = II fun x => cys u (xs (b / 12) w 1) (mdk j) (mdl j) x * v x -/ exact IIc fun x => by rw [cys_e,cys_e,a,c,gz_add,xz]; ring
  have e2 (i j) : ip (cys u (xs (b/12) w 0) (mdk i) (mdl i)) (cys u (xs (b/12) w 0) (mdk j) (mdl j))=xG b w i j := by
    rw [cys_ip (b/12),hu,kd_e,if_pos rfl,one_mul,xG]
  have e3 (i) (h : i∈range (xq b w)) : ip (Fb b u (xo b w+i)) v^2=QF (xq b w) (fun j k => eC b (xo b w+i) j*eC b (xo b w+i) k) s := by
    obtain ⟨a,c⟩ := (ite1 H.w b hb).2.2.2 w hw i (mem_range.1 h)
    --> a : eu b (xo b w + i) 1 = xq b w
    --> c : ∀ j < xq b w, epk b (eu b (xo b w + i) 0 + j) 0 (xs (b / 12) w 1) (mdk j) (mdl j) = 1
    rw [QF_r1,← sq,Fb,lcL,a]
    --> ⊢ (∑ i_1 ∈ range (xq b w), eC b (xo b w + i) i_1 * (ip (gb b u (eu b (xo b w + i) 0 + i_1))) v) ^ 2 = dot (xq b w) s (eC b (xo b w + i)) ^ 2
    exact congrArg (·^2) (sum_congr rfl fun j k => by rw [epk_e (c j (mem_range.1 k)),gp0,hs,mul_comm])
  have P := QF_ps (H.pw b hb w hw) (cat (xq b w) y s)
  --> P : 0 ≤ QF (xq b w + xq b w) (fun i j => xM b w i j) (cat (xq b w) y s)
  rw [QF_bl (fun i j => xk (b/12) w*xG b w i j) (fun i j => -2*xk (b/12) w*kd i j) (fun i j => ∑ l∈range (xq b w), eC b (xo b w+l) i*eC b (xo b w+l) j) y s (by intro i hi j hj; simp [xM,hi,hj]) (by intro i hi j; simp [xM,hi]) (by intro i j; simp [xM]),QF_mul,QF_sum,
    sum_congr rfl (g:=fun i => -2*xk (b/12) w*(y i*s i)) (fun i h => by simp only [kd_e,mul_ite,mul_zero,sum_ite_eq,h,if_true]; ring),← mul_sum] at P
  --> P : 0 ≤ xk (b / 12) w * QF (xq b w) (xG b w) y + -2 * xk (b / 12) w * ∑ i ∈ range (xq b w), y i * s i + ∑ k ∈ range (xq b w), QF (xq b w) (fun i j => eC b (xo b w + k) i * eC b (xo b w + k) j) s
  rw [sum_congr rfl e3,wpf,QF_lc,lcL]
  --> ⊢ xk (b / 12) w * ((2 * ∑ i ∈ range (xq b w), y i * (ip (cys u (xs (b / 12) w 0) (mdk i) (mdl i))) …) - QF (xq b w) (fun i j => (ip (cys u (xs (b / 12) w 0) (mdk i) (mdl i))) (cys u (xs (b / 12) w 0) (mdk j) (mdl j))) y) ≤ ∑ x ∈ range (xq b w), QF (xq b w) (fun j k => eC b (xo b w + x) j * eC b (xo b w + x) k) s
  simp only [e1,e2]; /-> ⊢ xk (b / 12) w * (2 * ∑ x ∈ range (xq b w), y x * s x - QF (xq b w) (fun i j => xG b w i j) y) ≤ … -/ linarith
lemma VN_rep (H : OH) {s N p} (hN : N≤12) (h : p∈VN (se s) (sz s) N) : ∃ y : ℕ → ℕ → ℝ, p=∑ u∈range 23, wpf u s (mx 0 (N-(u+1)/2)) (y u) := by
  induction h using Submodule.span_induction with
  | mem f hf =>
    --> f : Fn;  hf : f ∈ {f | ∃ u k l, (u + 1) / 2 + 2 * k + l < N ∧ f = cy u (se s) (sz s) k l}
    --> ⊢ ∃ y, f = ∑ u ∈ range 23, wpf u s (mx 0 (N - (u + 1) / 2)) (y u)
    obtain ⟨u,k,l,d,rfl⟩ := hf
    --> u k l : ℕ;  d : (u + 1) / 2 + 2 * k + l < N
    --> ⊢ ∃ y, cy u (se s) (sz s) k l = ∑ u ∈ range 23, wpf u s (mx 0 (N - (u + 1) / 2)) (y u)
    obtain ⟨a,b,c⟩ := (ite1 H.m (N-(u+1)/2) (by omega) k (by omega) l (by omega)).resolve_left (by omega)
    --> a : mx k l < mx 0 (N - (u + 1) / 2);  b : mdk (mx k l) = k;  c : mdl (mx k l) = l
    refine ⟨fun v j => if v=u then if j=mx k l then 1 else 0 else 0,?_⟩
    --> ⊢ cy u (se s) (sz s) k l = ∑ u_1 ∈ range 23, wpf u_1 s (mx 0 (N - (u_1 + 1) / 2)) ((fun v j => if v = u then if j = mx k l then 1 else 0 else 0) u_1)
    rw [sum_eq_single_of_mem u (mem_range.2 (by omega)) fun v _ n => by simp [wpf,lc,n]]
    --> ⊢ cy u (se s) (sz s) k l = wpf u s (mx 0 (N - (u + 1) / 2)) (… u)
    simp [wpf,lc,a,b,c,cys]
  --> ⊢ ∃ y, 0 = ∑ u ∈ range 23, wpf u s (mx 0 (N - (u + 1) / 2)) (y u)
  | zero => exact ⟨0,by simp [wpf,lc]⟩
  | add f g _ _ p q =>
    --> f g : Fn
    --> hx✝ : f ∈ Submodule.span ℝ {f | ∃ u k l, (u + 1) / 2 + 2 * k + l < N ∧ f = cy u (se s) (sz s) k l}
    --> hy✝ : g ∈ Submodule.span ℝ {f | ∃ u k l, (u + 1) / 2 + 2 * k + l < N ∧ f = cy u (se s) (sz s) k l}
    --> p : ∃ y, f = ∑ u ∈ range 23, wpf u s (mx 0 (N - (u + 1) / 2)) (y u)
    --> q : ∃ y, g = ∑ u ∈ range 23, wpf u s (mx 0 (N - (u + 1) / 2)) (y u)
    --> ⊢ ∃ y, f + g = ∑ u ∈ range 23, wpf u s (mx 0 (N - (u + 1) / 2)) (y u)
    obtain ⟨y,rfl⟩ := p
    --> p : Fn;  y : ℕ → ℕ → ℝ;  hx✝ : ∑ u ∈ range 23, wpf u s (mx 0 (N - (u + 1) / 2)) (y u) ∈ …
    --> ⊢ ∃ y_1, … + g = ∑ u ∈ range 23, wpf u s (mx 0 (N - (u + 1) / 2)) (y_1 u)
    obtain ⟨z,rfl⟩ := q
    --> z : ℕ → ℕ → ℝ;  hy✝ : ∑ u ∈ range 23, wpf u s (mx 0 (N - (u + 1) / 2)) (z u) ∈ …
    --> ⊢ ∃ y_1, … + ∑ u ∈ range 23, wpf u s (mx 0 (N - (u + 1) / 2)) (z u) = …
    exact ⟨y+z,by simp only [wpf,lc,Pi.add_apply,add_smul,sum_add_distrib]⟩
  | smul c f _ p =>
    --> c : ℝ;  f : Fn
    --> hx✝ : f ∈ Submodule.span ℝ {f | ∃ u k l, (u + 1) / 2 + 2 * k + l < N ∧ f = cy u (se s) (sz s) k l}
    --> p : ∃ y, f = ∑ u ∈ range 23, wpf u s (mx 0 (N - (u + 1) / 2)) (y u)
    --> ⊢ ∃ y, c • f = ∑ u ∈ range 23, wpf u s (mx 0 (N - (u + 1) / 2)) (y u)
    obtain ⟨y,rfl⟩ := p
    --> p : Fn;  y : ℕ → ℕ → ℝ;  hx✝ : ∑ u ∈ range 23, wpf u s (mx 0 (N - (u + 1) / 2)) (y u) ∈ …
    --> ⊢ ∃ y_1, c • … = ∑ u ∈ range 23, wpf u s (mx 0 (N - (u + 1) / 2)) (y_1 u)
    exact ⟨fun u j => c*y u j,by simp only [wpf,lc,mul_smul,smul_sum]⟩
lemma winF (H : OH) {I w} (hI : I<4) (hw : w<xn I) {v : Space → ℝ} (hv : H1 v) :
    II (fun x => (xc I w-xb I w*rq (xz I w) x)*gz (2*xt I w) (xz I w) x*v x^2+-xa I w*gz (2*xt I w) (xz I w) x*KD v x) ≤ ∑ u∈range 23, ∑ i∈range (xq (bk I u) w), ip (Fb (bk I u) u (xo (bk I u) w+i)) v^2 := by
  obtain ⟨a0,-,-,N,-⟩ := ite1 H.x I (by omega) w hw
  --> a0 : 0 ≤ xa I w;  N : xs I w 2 ≤ 12
  obtain ⟨p,hp,l⟩ := window (sep (xs I w 0)) (show 0≤xt I w from abs_nonneg _) (xz I w) (xs I w 2) hv
  --> p : Fn;  hp : p ∈ VN (se (xs I w 0)) (xz I w) (xs I w 2)
  --> l : ((((se (xs I w 0) * (2 * ↑(xs I w 2) + 3) - 3 * xt I w) * II fun x => gz (2 * xt I w) (xz I w) x * v x ^ 2) - 2 * (se (xs I w 0) ^ 2 - xt I w ^ 2) * II fun x => rq (xz I w) x * (gz (2 * xt I w) (xz I w) x * v x ^ 2)) - II fun x => gz (2 * xt I w) (xz I w) x * KD v x) ≤ 2 * se (xs I w 0) * ↑(xs I w 2) * ((2 * (ip p) fun x => gz (xt I w) (xz I w) x * v x) - (ip p) p)
  obtain ⟨y,e⟩ := VN_rep H N hp
  --> y : ℕ → ℕ → ℝ;  e : p = ∑ u ∈ range 23, wpf u (xs I w 0) (mx 0 (xs I w 2 - (u + 1) / 2)) (y u)
  refine le_trans (le_of_eq ?_) ((mul_le_mul_of_nonneg_left l a0).trans ?_)
  --> ⊢ … = xa I w * ((((se (xs I w 0) * (2 * ↑(xs I w 2) + 3) - 3 * xt I w) * II fun x => gz (2 * xt I w) (xz I w) x * v x ^ 2) - 2 * (se (xs I w 0) ^ 2 - xt I w ^ 2) * II fun x => rq (xz I w) x * (gz (2 * xt I w) (xz I w) x * v x ^ 2)) - II fun x => gz (2 * xt I w) (xz I w) x * KD v x)
  · rw [← II_mul,← II_mul,← II_sub,← II_sub,← II_mul]; /-> ⊢ … = II fun x => xa I w * (… * … - 2 * (se (xs I w 0) ^ 2 - xt I w ^ 2) * (rq (xz I w) x * (gz (2 * xt I w) (xz I w) x * v x ^ 2)) - gz (2 * xt I w) (xz I w) x * KD v x) -/ exact IIc fun x => by rw [xc,xb]; /-> x : Space  ⊢ (xa I w * … - xa I w * (2 * (se (xs I w 0) ^ 2 - xt I w ^ 2)) * rq (xz I w) x) * gz (2 * xt I w) (xz I w) x * v x ^ 2 + -xa I w * gz (2 * xt I w) (xz I w) x * KD v x = xa I w * ((se (xs I w 0) * (2 * ↑(xs I w 2) + 3) - 3 * xt I w) * … - … - gz (2 * xt I w) (xz I w) x * KD v x) -/ ring
  --> ⊢ xa I w * (2 * se (xs I w 0) * ↑(xs I w 2) * ((2 * (ip p) fun x => gz (xt I w) (xz I w) x * v x) - (ip p) p)) ≤ …
  rw [← mul_assoc,e,bsum,bsum,mul_sum,← sum_sub_distrib,mul_sum]
  --> ⊢ ∑ i ∈ range 23, xa I w * (2 * se (xs I w 0) * ↑(xs I w 2)) * ((2 * (ip (wpf i (xs I w 0) (mx 0 (xs I w 2 - (i + 1) / 2)) (y i))) …) - (ip (wpf i (xs I w 0) (mx 0 (xs I w 2 - (i + 1) / 2)) (y i))) (∑ u ∈ range 23, wpf u (xs I w 0) (mx 0 (xs I w 2 - (u + 1) / 2)) (y u))) ≤ …
  refine sum_le_sum fun u hu => ?_
  --> u : ℕ;  hu : u ∈ range 23
  --> ⊢ … * ((2 * (ip (wpf u (xs I w 0) (mx 0 (xs I w 2 - (u + 1) / 2)) (y u))) …) - (ip (wpf u (xs I w 0) (mx 0 (xs I w 2 - (u + 1) / 2)) (y u))) …) ≤ …
  obtain ⟨b1,b2,b3⟩ := bk_e I hu
  --> b1 : bk I u / 12 = I;  b2 : (u + 1) / 2 = bk I u % 12;  b3 : I < 4 → bk I u < 48
  have := winB H (w:=w) (b3 hI) b2 (by rwa [b1]) (y u) v
  --> this : xk (bk I u / 12) w * ((2 * (ip (wpf u (xs (bk I u / 12) w 0) (xq (bk I u) w) (y u))) fun x => gz (xt (bk I u / 12) w) (xz (bk I u / 12) w) x * v x) - (ip (wpf u (xs (bk I u / 12) w 0) (xq (bk I u) w) (y u))) (wpf u (xs (bk I u / 12) w 0) (xq (bk I u) w) (y u))) ≤ ∑ i ∈ range (xq (bk I u) w), (ip (Fb (bk I u) u (xo (bk I u) w + i))) v ^ 2
  have q : mx 0 (xs I w 2-(u+1)/2)=xq (bk I u) w := by rw [xq,b1,b2]
  rw [b1] at this
  --> this : xk I w * ((2 * (ip (wpf u (xs I w 0) (xq (bk I u) w) (y u))) fun x => gz (xt I w) (xz I w) x * v x) - (ip (wpf u (xs I w 0) (xq (bk I u) w) (y u))) (wpf u (xs I w 0) (xq (bk I u) w) (y u))) ≤ …
  rwa [osum (f:=fun u => wpf u (xs I w 0) (mx 0 (xs I w 2-(u+1)/2)) (y u)) (fun i j n => by simp [wpf,lc2,cys_ip 0,kd_e,n]) hu,q]
lemma apriori (H : OH) {I} (hI : I<4) (v : Space → ℝ) (hv : H1 v) :
    par (21+I)*ip v v ≤ AF I (I+2) v v+∑ u∈range 23, ∑ l∈range (eb (bk I u) 1), ip (Fb (bk I u) u l) v^2 := by
  have S := sum_le_sum (s:=range (xn I)) fun w hw => winF H hI (mem_range.1 hw) hv
  --> S : (∑ i ∈ range (xn I), II fun x => (xc I i - xb I i * rq (xz I i) x) * gz (2 * xt I i) (xz I i) x * v x ^ 2 + -xa I i * gz (2 * xt I i) (xz I i) x * KD v x) ≤ ∑ i ∈ range (xn I), ∑ u ∈ range 23, ∑ i_1 ∈ range (xq (bk I u) i), (ip (Fb (bk I u) u (xo (bk I u) i + i_1))) v ^ 2
  rw [← II_sum,sum_comm] at S
  --> S : (II fun x => ∑ i ∈ range (xn I), (… + …)) ≤ ∑ y ∈ range 23, ∑ x ∈ range (xn I), ∑ i ∈ range (xq (bk I y) x), (ip (Fb (bk I y) y (xo (bk I y) x + i))) v ^ 2
  rw [← sub_le_iff_le_add']
  --> ⊢ par (21 + I) * (ip v) v - ((AF I (I + 2)) v) v ≤ …
  refine le_trans ?_ (S.trans (sum_le_sum fun u hu => ?_))
  --> ⊢ … ≤ II fun x => ∑ i ∈ range (xn I), ((xc I i - xb I i * rq (xz I i) x) * gz (2 * xt I i) (xz I i) x * v x ^ 2 + -xa I i * gz (2 * xt I i) (xz I i) x * KD v x)
  · rw [AF_e,TT_KD,PV_def,ip_def,← II_mul,← II_mul,← II_mul,← II_mul,← II_add,← II_add,← II_sub]
    --> ⊢ (II fun x => par (21 + I) * (v x * v x) - (kk0 (I + 2) * (v x * v x) + kk1 (I + 2) * KD v x + kk2 (I + 2) * (UV I x * (v x * v x)))) ≤ …
    simp only [← sq,sum_add_distrib,← sum_mul]
    --> ⊢ (II fun x => par (21 + I) * v x ^ 2 - (kk0 (I + 2) * v x ^ 2 + kk1 (I + 2) * KD v x + kk2 (I + 2) * (UV I x * v x ^ 2))) ≤ II fun x => (∑ i ∈ range (xn I), …) * v x ^ 2 + (∑ i ∈ range (xn I), …) * KD v x
    have d := hv.d0.sq
    --> d : Dec fun x => v x ^ 2
    have g (w) := gz_tm (show 0≤2*xt I w from mul_nonneg two_pos.le (abs_nonneg _)) (xz I w)
    --> g : ∀ (w : ℕ), Tm (gz (2 * xt I w) (xz I w))
    refine II_mono ((d.smul _).sub (((d.smul _).add ((KD_dec hv).smul _)).add ((Dec.tmul (UV_tm I) d).smul _)))
      ((Dec.tmul (tms _ fun w => ((Po.c _).sub ((Po.c _).mul (rq_po _))).tm.mul (g w)) d).add (Dec.tmul (tms _ fun w => (Po.c _).tm.mul (g w)) (KD_dec hv))) fun x => ?_
    --> x : Space
    --> ⊢ par (21 + I) * v x ^ 2 - (kk0 (I + 2) * v x ^ 2 + kk1 (I + 2) * KD v x + kk2 (I + 2) * (UV I x * v x ^ 2)) ≤ (∑ i ∈ range (xn I), (xc I i - xb I i * rq (xz I i) x) * gz (2 * xt I i) (xz I i) x) * v x ^ 2 + (∑ i ∈ range (xn I), -xa I i * gz (2 * xt I i) (xz I i) x) * KD v x
    obtain ⟨a,b⟩ := quad3 H.x H.q (I:=I) (by omega) x (by omega)
    --> a : -kk1 (I + 2) ≤ ∑ w ∈ range (xn I), -xa I w * gz (2 * xt I w) (xz I w) x
    --> b : par (21 + I) - kk0 (I + 2) ≤ ∑ w ∈ range (xn I), (xc I w - xb I w * rq (xz I w) x) * gz (2 * xt I w) (xz I w) x + kk2 (I + 2) * UV I x
    linarith [mul_le_mul_of_nonneg_right a (show 0≤KD v x by unfold KD; positivity),mul_le_mul_of_nonneg_right b (sq_nonneg (v x))]
  --> u : ℕ;  hu : u ∈ range 23
  --> ⊢ ∑ x ∈ range (xn I), ∑ i ∈ range (xq (bk I u) x), (ip (Fb (bk I u) u (xo (bk I u) x + i))) v ^ 2 ≤ …
  obtain ⟨b1,-,b3⟩ := bk_e I hu
  --> b1 : bk I u / 12 = I;  b3 : I < 4 → bk I u < 48
  rw [← (ite1 H.w _ (b3 hI)).2.1,b1]
  --> ⊢ … ≤ ∑ l ∈ range (xo (bk I u) (xn I)), (ip (Fb (bk I u) u l)) v ^ 2
  induction xn I with
  --> ⊢ ∑ x ∈ range 0, … ≤ ∑ l ∈ range (xo (bk I u) 0), (ip (Fb (bk I u) u l)) v ^ 2
  | zero => rw [sum_range_zero]; /-> ⊢ 0 ≤ ∑ l ∈ range (xo (bk I u) 0), (ip (Fb (bk I u) u l)) v ^ 2 -/ positivity
  --> n : ℕ
  --> ih : ∑ x ∈ range n, ∑ i ∈ range (xq (bk I u) x), (ip (Fb (bk I u) u (xo (bk I u) x + i))) v ^ 2 ≤ ∑ l ∈ range (xo (bk I u) n), (ip (Fb (bk I u) u l)) v ^ 2
  --> ⊢ ∑ x ∈ range (n + 1), … ≤ ∑ l ∈ range (xo (bk I u) (n + 1)), (ip (Fb (bk I u) u l)) v ^ 2
  | succ n ih => rw [sum_range_succ,show xo (bk I u) (n+1)=xo (bk I u) n+xq (bk I u) n by simp only [xo,sum_range_succ,add_assoc],sum_range_add]; /-> ⊢ ∑ x ∈ range n, … + ∑ i ∈ range (xq (bk I u) n), (ip (Fb (bk I u) u (xo (bk I u) n + i))) v ^ 2 ≤ ∑ x ∈ range (xo (bk I u) n), (ip (Fb (bk I u) u x)) v ^ 2 + ∑ x ∈ range (xq (bk I u) n), (ip (Fb (bk I u) u (xo (bk I u) n + x))) v ^ 2 -/ linarith

end MOneA

section MOne
-- deps: OneA
open Numerics
lemma h1lb (n c) {f : ℕ → Fn} (h : ∀ i∈range n, H1 (f i)) : H1 (lc n c f) := by
  have e : lc n c f=lc n c fun i => if i∈range n then f i else 0 := by
    unfold lc; /-> ⊢ ∑ i ∈ range n, c i • f i = ∑ i ∈ range n, c i • (fun i => if i ∈ range n then f i else 0) i -/ exact sum_congr rfl fun i k => by simp only [if_pos k]
  rw [e]; refine h1lc _ _ fun i => ?_
  --> i : ℕ  ⊢ H1 (if i ∈ range n then f i else 0)
  split_ifs with k
  --> k : i ∈ range n  ⊢ H1 (f i)
  exacts [h i k,(H1s Space).zero_mem]
lemma orth2 {g h : ℕ → Fn} {f e : Fn} (a : ∀ S : Submodule ℝ Fn, (∀ j, g j∈S) → f∈S) (b : ∀ S : Submodule ℝ Fn, (∀ j, h j∈S) → e∈S) (o : ∀ l k, ip (g l) (h k)=0) : ip f e=0 := by
  refine LinearMap.mem_ker.1 (b (LinearMap.ker (ip f)) fun k => LinearMap.mem_ker.2 ?_)
  --> k : ℕ  ⊢ (ip f) (h k) = 0
  rw [ip_comm]
  --> ⊢ (ip (h k)) f = 0
  refine LinearMap.mem_ker.1 (a (LinearMap.ker (ip (h k))) fun l => LinearMap.mem_ker.2 ?_)
  --> l : ℕ  ⊢ (ip (h k)) (g l) = 0
  rw [ip_comm]; /-> ⊢ (ip (g l)) (h k) = 0 -/ exact o l k
lemma blocks (H : OH) {I} (hI : I<4) {v : Space → ℝ} (hv : H1 v) :
    ∑ u∈range 23, QF (eb (bk I u) 2) (eZ (bk I u)) (fun i => ip (Fb (bk I u) u i) v) ≤ AF I (I+2) v v := by
  let B u := if u<23 then bk I u else 12*I
  have B0 (u) : B u/12=I := by simp only [B,bk]; /-> ⊢ (if u < 23 then 12 * I + (u + 1) / 2 else 12 * I) / 12 = I -/ split_ifs <;> omega
  have B1 {u} (h : u∈range 23) : B u=bk I u := if_pos (mem_range.1 h)
  let p u i := ip (Fb (B u) u i) v
  let w u := lc (eb (B u) 1) (p u) (Wb (B u) u)
  let R u := lc (eb (B u) 1) (p u) (Rb (B u) u)
  let Z (u) (f : Fn) := ∀ S : Submodule ℝ Fn, (∀ j, gb (B u) u j∈S) → f∈S
  have ZF (u l) : Z u (Fb (B u) u l) := fun S h => lc_mem S _ _ fun _ => h _
  have Zw (u) : Z u (w u) := fun S h => lc_mem S _ _ fun _ => lc_mem S _ _ h
  have ZR (u) : Z u (R u) := fun S h => lc_mem S _ _ fun _ => S.sub_mem (lc_mem S _ _ fun _ => h _) (lc_mem S _ _ fun l => ZF u l S h)
  have O {i j f g} (a : Z i f) (b : Z j g) (n : i≠j) : ip f g=0 :=
    orth2 (g:=gb (B i) i) (h:=gb (B j) j) a b fun l k => by rw [gb,gb,B0,B0,gp_ip,kd_e,if_neg n,zero_mul]
  refine le_trans (sum_le_sum fun u hu => ?_) (master (AF I (I+2)) (fun u v => by rw [AF_e,AF_e,TT_comm,PV_comm,ip_comm]) (δ:=par (21+I)) (by simpa using (ite1 H.w (12*I) (by omega)).1) 23 (fun u => eb (B u) 1) (fun u => Fb (B u) u)
    (fun v hv => (apriori H hI v hv).trans_eq (congrArg _ (sum_congr rfl fun u h => by rw [B1 h]))) w R (fun u l => dot (eb (B u) 1) (p u) (eT (B u) l)) (fun u hu => ?_) (fun u => ZR u Ds fun j => gp_dec ..)
    (fun i j => O (ZR i) (Zw j)) (fun i j => O (ZR i) (ZR j)) (fun l i j => O (ZF i l) (Zw j)) (fun u hu f hf => ?_) hv) <;>
    obtain ⟨-,b2,b3⟩ := bk_e I hu <;> rw [← B1 hu] at b2 b3 <;> obtain ⟨-,n,W,-⟩ := ite1 H.w _ (b3 hI)
  --> u : ℕ;  hu : u ∈ range 23;  b2 : (u + 1) / 2 = B u % 12;  b3 : I < 4 → B u < 48
  --> n : xo (B u) (xn (B u / 12)) = eb (B u) 1
  --> W : ∀ j < eb (B u) 0, ep (B u) j 0 = 0 ∧ epk (B u) (eb (B u) 0 + j) (B u / 12 + 2) (ep (B u) j 1) (ep (B u) j 2) (ep (B u) j 3) = 1
  --> ⊢ (QF (eb (bk I u) 2) (eZ (bk I u)) fun i => (ip (Fb (bk I u) u i)) v) ≤ (ip (R u)) (w u) - 1 / par (21 + I) * (ip (R u)) (R u) + ∑ l ∈ range (eb (B u) 1), (dot (eb (B u) 1) (p u) (eT (B u) l) * (ip (Fb (B u) u l)) v + (dot (eb (B u) 1) (p u) (eT (B u) l) - (ip (Fb (B u) u l)) (v - w u)) * (ip (Fb (B u) u l)) (v - w u))
  · refine le_trans ?_ (eL_spec b2 (p u) |>.trans (by rw [B0]; simp only [w,R,map_sub]; rfl)).le
    --> ⊢ (QF (eb (bk I u) 2) (eZ (bk I u)) fun i => (ip (Fb (bk I u) u i)) v) ≤ QF (eb (B u) 1) (eL (B u)) (p u)
    have P := QF_ps (H.pl _ (b3 hI)) (p u)
    --> P : 0 ≤ QF (eb (B u) 1) (fun i j => eM (B u) i j) (p u)
    unfold eM at P
    --> P : 0 ≤ QF (eb (B u) 1) (fun i j => eL (B u) i j - if i < eb (B u) 2 ∧ j < eb (B u) 2 then eZ (B u) i j else 0) (p u)
    rw [QF_sub,QF_lt (by rw [← n,xo]; omega)] at P
    --> P : 0 ≤ QF (eb (B u) 1) (eL (B u)) (p u) - QF (eb (B u) 2) (eZ (B u)) (p u)
    rw [← B1 hu]; /-> ⊢ (QF (eb (B u) 2) (eZ (B u)) fun i => (ip (Fb (B u) u i)) v) ≤ QF (eb (B u) 1) (eL (B u)) (p u) -/ exact sub_nonneg.1 P
  --> u : ℕ;  hu : u ∈ range 23;  b2 : (u + 1) / 2 = B u % 12;  b3 : I < 4 → B u < 48
  --> n : xo (B u) (xn (B u / 12)) = eb (B u) 1
  --> W : ∀ j < eb (B u) 0, ep (B u) j 0 = 0 ∧ epk (B u) (eb (B u) 0 + j) (B u / 12 + 2) (ep (B u) j 1) (ep (B u) j 2) (ep (B u) j 3) = 1
  --> ⊢ H1 (w u)
  · refine h1lc _ _ fun i => h1lb _ _ fun j h => ?_
    --> i j : ℕ;  h : j ∈ range (eb (B u) 0)  ⊢ H1 (gb (B u) u j)
    rw [gb,(W j (mem_range.1 h)).1,gp0]; /-> ⊢ H1 (cys u (ep (B u) j 1) (ep (B u) j 2) (ep (B u) j 3)) -/ exact cys_h1 ..
  --> u : ℕ;  hu : u ∈ range 23;  f : Space → ℝ;  hf : H1 f;  b2 : (u + 1) / 2 = B u % 12
  --> b3 : I < 4 → B u < 48;  n : xo (B u) (xn (B u / 12)) = eb (B u) 1
  --> W : ∀ j < eb (B u) 0, ep (B u) j 0 = 0 ∧ epk (B u) (eb (B u) 0 + j) (B u / 12 + 2) (ep (B u) j 1) (ep (B u) j 2) (ep (B u) j 3) = 1
  --> ⊢ ((AF I (I + 2)) (w u)) f = (ip (R u)) f + ∑ l ∈ range (eb (B u) 1), dot (eb (B u) 1) (p u) (eT (B u) l) * (ip (Fb (B u) u l)) f
  have a (i) : AF I (I+2) (Wb (B u) u i) f=ip (Rb (B u) u i) f+∑ l∈range (eb (B u) 1), eT (B u) l i*ip (Fb (B u) u l) f := by
    rw [Rb,map_sub,LinearMap.sub_apply,lcL,sub_add_cancel,Wb,Abk,lcL,lcL]
    --> ⊢ ∑ i_1 ∈ range (eb (B u) 0), eY (B u) i i_1 * ((AF I (I + 2)) (gb (B u) u i_1)) f = ∑ i_1 ∈ range (eb (B u) 0), eY (B u) i i_1 * (ip (gb (B u) u (eb (B u) 0 + i_1))) f
    refine sum_congr rfl fun j h => ?_
    --> j : ℕ;  h : j ∈ range (eb (B u) 0)
    --> ⊢ eY (B u) i j * ((AF I (I + 2)) (gb (B u) u j)) f = eY (B u) i j * (ip (gb (B u) u (eb (B u) 0 + j))) f
    obtain ⟨a,b⟩ := W j (mem_range.1 h)
    --> a : ep (B u) j 0 = 0
    --> b : epk (B u) (eb (B u) 0 + j) (B u / 12 + 2) (ep (B u) j 1) (ep (B u) j 2) (ep (B u) j 3) = 1
    rw [epk_e b,gb,a,gp0,gp_AF _ _ _ _ _ _ hf,B0]
  simp only [w,R]
  --> ⊢ ((AF I (I + 2)) (lc (eb (B u) 1) (p u) (Wb (B u) u))) f = (ip (lc (eb (B u) 1) (p u) (Rb (B u) u))) f + …
  rw [lcL,lcL]
  --> ⊢ ∑ i ∈ range (eb (B u) 1), p u i * ((AF I (I + 2)) (Wb (B u) u i)) f = ∑ i ∈ range (eb (B u) 1), p u i * (ip (Rb (B u) u i)) f + …
  simp only [a,mul_add,sum_add_distrib,dot,mul_sum,sum_mul,mul_assoc]
  --> ⊢ ∑ x ∈ range (eb (B u) 1), p u x * (ip (Rb (B u) u x)) f + ∑ x ∈ range (eb (B u) 1), ∑ i ∈ range (eb (B u) 1), p u x * (eT (B u) i x * (ip (Fb (B u) u i)) f) = … + ∑ l ∈ range (eb (B u) 1), ∑ x ∈ range (eb (B u) 1), p u x * (eT (B u) l x * (ip (Fb (B u) u l)) f)
  exact congrArg _ sum_comm
def zf (I a : ℕ) : Fn := lc (zq I a) (zco I a) (fun c => ca (zb I+c))
lemma onebody (H : OH) {I} (hI : I<4) {v : Space → ℝ} (hv : H1 v) :
    QF (zn I) (zL I) (fun a => AF I (zt I a) (zf I a) v) ≤ AF I (I+2) v v := by
  refine le_trans (le_of_eq ?_) (blocks H hI hv)
  --> ⊢ … = ∑ u ∈ range 23, QF (eb (bk I u) 2) (eZ (bk I u)) fun i => (ip (Fb (bk I u) u i)) v
  unfold zL; rw [QF_sum]
  --> ⊢ (∑ k ∈ range 23, QF (zn I) (fun a c => ∑ i ∈ range (eb (bk I k) 2), if zi I k i = a then ∑ j ∈ range (eb (bk I k) 2), if zi I k j = c then eZ (bk I k) i j else 0 else 0) …) = …
  refine sum_congr rfl fun u hu => ?_
  --> u : ℕ;  hu : u ∈ range 23
  --> ⊢ (QF (zn I) (fun a c => ∑ i ∈ range (eb (bk I u) 2), if zi I u i = a then ∑ j ∈ range (eb (bk I u) 2), if zi I u j = c then eZ (bk I u) i j else 0 else 0) …) = …
  have Z (i h) := ite1 (ite1 H.z I hI u (mem_range.1 hu) i h)
  rw [QF_fl (z:=zi I u) fun i h => (Z i h).1]
  --> ⊢ (QF (eb (bk I u) 2) (eZ (bk I u)) fun i => ((AF I (zt I (zi I u i))) (zf I (zi I u i))) v) = …
  refine QF_cg (fun i h => ?_) fun _ _ _ _ => rfl
  --> i : ℕ;  h : i < eb (bk I u) 2
  --> ⊢ ((AF I (zt I (zi I u i))) (zf I (zi I u i))) v = (ip (Fb (bk I u) u i)) v
  obtain ⟨-,a,c⟩ := Z i h
  --> a : ∀ j < eu (bk I u) i 1, ep (bk I u) (eu (bk I u) i 0 + j) 0 = zt I (zi I u i) ∧ cok (zb I) (zq I (zi I u i)) ((u + 1) / 2) (ep (bk I u) (eu (bk I u) i 0 + j) 1) (ep (bk I u) (eu (bk I u) i 0 + j) 2) (ep (bk I u) (eu (bk I u) i 0 + j) 3) = 1
  --> c : ∀ c < zq I (zi I u i), zco I (zi I u i) c = ∑ j ∈ range (eu (bk I u) i 1), eC (bk I u) i j * cvt u ((u + 1) / 2) (ep (bk I u) (eu (bk I u) i 0 + j) 1) (ep (bk I u) (eu (bk I u) i 0 + j) 2) (ep (bk I u) (eu (bk I u) i 0 + j) 3) c
  have b1 := (bk_e I hu).1
  --> b1 : bk I u / 12 = I
  generalize bk I u=b at *
  --> b : ℕ
  --> Z : ∀ i < eb b 2, zi I u i < zn I ∧ (∀ j < eu b i 1, ep b (eu b i 0 + j) 0 = zt I (zi I u i) ∧ cok (zb I) (zq I (zi I u i)) ((u + 1) / 2) (ep b (eu b i 0 + j) 1) (ep b (eu b i 0 + j) 2) (ep b (eu b i 0 + j) 3) = 1) ∧ ∀ c < zq I (zi I u i), zco I (zi I u i) c = ∑ j ∈ range (eu b i 1), eC b i j * cvt u ((u + 1) / 2) (ep b (eu b i 0 + j) 1) (ep b (eu b i 0 + j) 2) (ep b (eu b i 0 + j) 3) c
  --> h : i < eb b 2
  --> a : ∀ j < eu b i 1, ep b (eu b i 0 + j) 0 = zt I (zi I u i) ∧ cok (zb I) (zq I (zi I u i)) ((u + 1) / 2) (ep b (eu b i 0 + j) 1) (ep b (eu b i 0 + j) 2) (ep b (eu b i 0 + j) 3) = 1
  --> c : ∀ c < zq I (zi I u i), zco I (zi I u i) c = ∑ j ∈ range (eu b i 1), eC b i j * cvt u ((u + 1) / 2) (ep b (eu b i 0 + j) 1) (ep b (eu b i 0 + j) 2) (ep b (eu b i 0 + j) 3) c
  --> b1 : b / 12 = I  ⊢ ((AF I (zt I (zi I u i))) (zf I (zi I u i))) v = (ip (Fb b u i)) v
  generalize zi I u i=z at *
  --> z : ℕ
  --> a : ∀ j < eu b i 1, ep b (eu b i 0 + j) 0 = zt I z ∧ cok (zb I) (zq I z) ((u + 1) / 2) (ep b (eu b i 0 + j) 1) (ep b (eu b i 0 + j) 2) (ep b (eu b i 0 + j) 3) = 1
  --> c : ∀ c < zq I z, zco I z c = …  ⊢ ((AF I (zt I z)) (zf I z)) v = (ip (Fb b u i)) v
  have e : zf I z=lc (eu b i 1) (eC b i) fun j => lc (zq I z) (cvt u ((u+1)/2) (ep b (eu b i 0+j) 1) (ep b (eu b i 0+j) 2) (ep b (eu b i 0+j) 3)) (fun c => ca (zb I+c)) := by
    rw [lclc]; unfold zf lc; refine sum_congr rfl fun k h => ?_; /-> k : ℕ;  h : k ∈ range (zq I z)  ⊢ zco I z k • (fun c => ca (zb I + c)) k = (fun j => ∑ i_1 ∈ range (eu b i 1), eC b i i_1 * cvt u ((u + 1) / 2) (ep b (eu b i 0 + i_1) 1) (ep b (eu b i 0 + i_1) 2) (ep b (eu b i 0 + i_1) 3) j) k • (fun c => ca (zb I + c)) k -/ rw [c k (mem_range.1 h)]
  rw [e,Fb,lcL,lcL]
  --> ⊢ ∑ i_1 ∈ range (eu b i 1), eC b i i_1 * ((AF I (zt I z)) (lc (zq I z) (cvt u ((u + 1) / 2) (ep b (eu b i 0 + i_1) 1) (ep b (eu b i 0 + i_1) 2) (ep b (eu b i 0 + i_1) 3)) fun c => ca (zb I + c))) v = ∑ i_1 ∈ range (eu b i 1), eC b i i_1 * (ip (gb b u (eu b i 0 + i_1))) v
  refine sum_congr rfl fun j h => ?_
  --> j : ℕ;  h : j ∈ range (eu b i 1)
  --> ⊢ eC b i j * ((AF I (zt I z)) (lc (zq I z) (cvt u ((u + 1) / 2) (ep b (eu b i 0 + j) 1) (ep b (eu b i 0 + j) 2) (ep b (eu b i 0 + j) 3)) fun c => ca (zb I + c))) v = eC b i j * (ip (gb b u (eu b i 0 + j))) v
  obtain ⟨p,q⟩ := a j (mem_range.1 h)
  --> p : ep b (eu b i 0 + j) 0 = zt I z
  --> q : cok (zb I) (zq I z) ((u + 1) / 2) (ep b (eu b i 0 + j) 1) (ep b (eu b i 0 + j) 2) (ep b (eu b i 0 + j) 3) = 1
  rw [← cys_cart q,gb,gp_AF _ _ _ _ _ _ hv,p,b1]

end MOne

section MNet
-- deps: One Sdp NNet
open Numerics
def BK : BF := par 13•ip+TT
lemma BK_e (u v) : BK u v=par 13*ip u v+TT u v := rfl
lemma BK_comm (u v) : BK u v=BK v u := by rw [BK_e,BK_e,ip_comm,TT_comm]
lemma H1.sm {u f : Fn} (hu : H1 u) (b : ℝ) (hf : H1 f) : H1 (u-b•f) := (H1s Space).sub_mem hu ((H1s Space).smul_mem b hf)
lemma QF_kd (n x) : QF n kd x=∑ i∈range n, x i^2 := sum_congr rfl fun i h => by simp [kd_e,mem_range.1 h,sq]
lemma gramle {n} {G : ℕ → ℕ → ℝ} {f : ℕ → Fn} (p : psd n fun i j => kd i j-G i j) (e : ∀ i j, BK (f i) (f j)=G i j) (x) : BK (lc n x f) (lc n x f) ≤ ∑ i∈range n, x i^2 := by
  have P := QF_ps p x
  --> P : 0 ≤ QF n (fun i j => kd i j - G i j) x
  rw [QF_sub,QF_kd] at P
  --> P : 0 ≤ ∑ i ∈ range n, x i ^ 2 - QF n G x
  rw [QF_lc]; simp only [e]; /-> ⊢ QF n (fun i j => G i j) x ≤ ∑ i ∈ range n, x i ^ 2 -/ exact sub_nonneg.1 P
def shf (y : Space) : Fn →ₗ[ℝ] Fn := LinearMap.funLeft ℝ ℝ (·+y)
lemma shf_e (y f) : shf y f=fun x => f (x+y) := rfl
lemma Dec.shf {f : Space → ℝ} (h : Dec f) (y) : Dec (shf y f) := by
  obtain ⟨c,a,a0,C,b⟩ := h
  --> c : Continuous f;  a : ℝ;  a0 : a > 0;  C : ℝ;  b : ∀ (x : Space), |f x| ≤ C * rexp (-a * ‖x‖ ^ 2)
  have C0 : 0≤C := by simpa using (abs_nonneg _).trans (b 0)
  refine ⟨c.comp (continuous_id.add continuous_const),a/2,by positivity,C*exp (a*‖y‖^2),fun x => (b (x+y)).trans ?_⟩
  --> x : Space  ⊢ C * rexp (-a * ‖x + y‖ ^ 2) ≤ C * rexp (a * ‖y‖ ^ 2) * rexp (-(a / 2) * ‖x‖ ^ 2)
  rw [mul_assoc,← exp_add]
  --> ⊢ C * rexp (-a * ‖x + y‖ ^ 2) ≤ C * rexp (a * ‖y‖ ^ 2 + -(a / 2) * ‖x‖ ^ 2)
  refine mul_le_mul_of_nonneg_left (exp_le_exp.2 ?_) C0
  --> ⊢ -a * ‖x + y‖ ^ 2 ≤ a * ‖y‖ ^ 2 + -(a / 2) * ‖x‖ ^ 2
  have n : ‖x‖≤‖x+y‖+‖y‖ := by simpa using norm_sub_le (x+y) y
  have : ‖x‖^2≤2*‖x+y‖^2+2*‖y‖^2 := by linarith [pow_le_pow_left₀ (norm_nonneg x) n 2,sq_nonneg (‖x+y‖-‖y‖)]
  linarith [mul_le_mul_of_nonneg_left this (le_of_lt a0)]
lemma H1.shD {f : Space → ℝ} (h : H1 f) (y) : Differentiable ℝ (shf y f) ∧ ∀ v, Dv v (shf y f)=shf y (Dv v f) := by
  have d : Differentiable ℝ (shf y f) := h.df.comp (differentiable_id.add_const y)
  refine ⟨d,fun v => ?_⟩
  --> v : Space
  rw [Dv_eq v d,Dv_eq v h.df]; /-> ⊢ (fun x => (fderiv ℝ ((shf y) f) x) v) = (shf y) fun x => (fderiv ℝ f x) v -/ simp only [shf_e,fderiv_comp_add_right]
lemma H1.shf {f : Space → ℝ} (h : H1 f) (y) : H1 (shf y f) := ⟨(h.shD y).1,h.d0.shf y,fun v => by rw [(h.shD y).2]; /-> ⊢ Dec ((_root_.shf y) ((Dv v) f)) -/ exact (h.d1 v).shf y⟩
lemma II_shf {f : Space → ℝ} (h : Dec f) (y) : II (shf y f)=II f := by rw [h.II,(h.shf y).II]; /-> ⊢ ∫ (x : Space), (shf y) f x = ∫ (x : Space), f x -/ exact integral_add_right_eq_self f y
lemma BK_shf {f g : Space → ℝ} (h : H1 f) (k : H1 g) (y) : BK (shf y f) (shf y g)=BK f g := by
  have e {f g : Space → ℝ} (h : Dec f) (k : Dec g) : ip (shf y f) (shf y g)=ip f g := by rw [ip_def,ip_def]; /-> ⊢ (II fun x => (shf y) f x * (shf y) g x) = II fun x => f x * g x -/ exact II_shf (h.mul k) y
  simp only [BK_e,TT_def,(h.shD y).2,(k.shD y).2,e h.d0 k.d0,e (h.d1 _) (k.d1 _)]
def fti (a : ℕ) : Fn := lc (dim 2) (tR a) ca
def fxi (a : ℕ) : Fn := lc (dim 10) (xR a) ca
def fmd (q : ℕ) : Fn := lc (dim 11) (mR q) fun c => ca (dim 10+c)
lemma fti_h1 (a) : H1 (fti a) := h1lc _ _ ca_h1
lemma fxi_h1 (a) : H1 (fxi a) := h1lc _ _ ca_h1
lemma fmd_h1 (a) : H1 (fmd a) := h1lc _ _ fun _ => ca_h1 _
lemma AF1 (I u v) : AF I 1 u v=BK u v := by simp [AF_e,BK_e,kkz]
lemma sum_dm (n m) (f : ℕ → ℕ → ℝ) : ∑ e∈range (n*m), f (e/m) (e%m)=∑ a∈range n, ∑ i∈range m, f a i := by
  induction n with
  | zero => simp
  | succ n ih =>
    rw [Nat.succ_mul,sum_range_add,ih,sum_range_succ]
    refine congrArg _ (sum_congr rfl fun i h => ?_)
    rw [mem_range] at h
    rw [add_comm,Nat.add_mul_div_right _ _ (by omega),Nat.div_eq_of_lt h,zero_add,Nat.add_mul_mod_self_right,Nat.mod_eq_of_lt h]
lemma UV_e (I x) : UV I x=∑ a∈range (if I%4=0 then 4 else 1), ∑ i∈range (gn (vg I)), gc (vg I+a) i*exp (-gt (vg I+a) i*rq (if I%4=0 then RN a else 0) x) := by
  rw [← sum_dm]; /-> ⊢ UV I x = ∑ e ∈ range ((if I % 4 = 0 then 4 else 1) * gn (vg I)), gc (vg I + e / gn (vg I)) (e % gn (vg I)) * rexp (-gt (vg I + e / gn (vg I)) (e % gn (vg I)) * rq (if I % 4 = 0 then RN (e / gn (vg I)) else 0) x) -/ rfl
lemma NP_rq (a) (x : Space) : ‖x-NP a‖^2=rq (RN a) x := by rw [nsq3]; /-> ⊢ (x - NP a).ofLp 0 ^ 2 + (x - NP a).ofLp 1 ^ 2 + (x - NP a).ofLp 2 ^ 2 = rq (RN a) x -/ simp [rq,NP_co]
lemma oneS (H : OH) {I} (a : I≠0) (hI : I<4) (y) {v : Space → ℝ} (hv : H1 v) :
    QF (zn I) (zL I) (fun q => BK (shf (-y) (fmd q)) v) ≤ par (16+I)*BK v v+kk2 (I+2)*PV (fun x => GS (vg I) (‖x-y‖^2)) v v := by
  refine le_trans (le_of_eq (QF_cg (fun q _ => ?_) fun _ _ _ _ => rfl)) ((onebody H hI (hv.shf y)).trans_eq ?_)
  --> q : ℕ;  x✝ : q < zn I  ⊢ (BK ((shf (-y)) (fmd q))) v = ((AF I (zt I q)) (zf I q)) ((shf y) v)
  · rw [← BK_shf ((fmd_h1 q).shf _) hv y,show shf y (shf (-y) (fmd q))=fmd q by simp [shf_e]]
    --> ⊢ (BK (fmd q)) ((shf y) v) = ((AF I (zt I q)) (zf I q)) ((shf y) v)
    unfold zf zco zq zb zt; /-> ⊢ (BK (fmd q)) ((shf y) v) = ((AF I (if I = 0 ∧ q < dim 4 then 0 else 1)) (lc (if I = 0 then if q < dim 4 + dim 4 then dim 2 else dim 10 else dim 11) (fun c => if I = 0 then if q < dim 4 then oR q c else if q < dim 4 + dim 4 then tR (q - dim 4) c else xR (q - (dim 4 + dim 4)) c else mR q c) fun c => ca ((if I = 0 then 0 else dim 10) + c))) ((shf y) v) -/ simp [a,AF1,fmd]
  --> ⊢ ((AF I (I + 2)) ((shf y) v)) ((shf y) v) = …
  have U (x) : UV I x=GS (vg I) (‖x‖^2) := by rw [UV_e,nsq3]; /-> ⊢ ∑ a ∈ range (if I % 4 = 0 then 4 else 1), ∑ i ∈ range (gn (vg I)), gc (vg I + a) i * rexp (-gt (vg I + a) i * rq (if I % 4 = 0 then RN a else 0) x) = GS (vg I) (x.ofLp 0 ^ 2 + x.ofLp 1 ^ 2 + x.ofLp 2 ^ 2) -/ simp [show I%4≠0 by omega,GS,rq]
  have P : PV (UV I) (shf y v) (shf y v)=PV (fun x => GS (vg I) (‖x-y‖^2)) v v := by
    rw [PV_def,PV_def,← II_shf (Dec.tmul (tmGS (vg I) (continuous_sub_right y)) (hv.d0.mul hv.d0)) y]
    --> ⊢ (II fun x => UV I x * ((shf y) v x * (shf y) v x)) = II ((shf y) fun x => GS (vg I) (‖x - y‖ ^ 2) * (v x * v x))
    exact IIc fun x => by simp [shf_e,U]
  rw [AF_e,P,← BK_shf hv hv y,BK_e]
  --> ⊢ kk0 (I + 2) * (ip ((shf y) v)) ((shf y) v) + kk1 (I + 2) * (TT ((shf y) v)) ((shf y) v) + … = par (16 + I) * (par 13 * (ip ((shf y) v)) ((shf y) v) + (TT ((shf y) v)) ((shf y) v)) + kk2 (I + 2) * ((PV fun x => GS (vg I) (‖x - y‖ ^ 2)) v) v
  simp [kk0,kk1,a,show 14+(I+2)=16+I by omega]; /-> ⊢ par (16 + I) * par 13 * (ip ((shf y) v)) ((shf y) v) + par (16 + I) * (TT ((shf y) v)) ((shf y) v) = … -/ ring
structure AH : Prop where
  o : OH
  s1 : SOK1=1
  s2 : SOK2=1
  s3 : SOK3=1
  s4 : SOK4=1
  kp : KP
  n1 : NOK1=1
  n2 : NOK2=1
  n3 : NOK3=1
  gx : psd (dim 9) fun i j => kd i j-xGr i j
  gm : psd (dim 12) fun i j => kd i j-mGr i j
  pm : ∀ t, t<2 → psd (zn 0) fun i j => nM t i j
  pp : ∀ p, p<dim 13 → psd (dim 12) (fun i j => nE p i (dim 4+j)-par 30*kd i j) ∧ psd (dim 4+dim 12) fun i j => nF p i j
  pf : ∀ p, p<dim 16+dim 22 → psd (dim 4) fun i j => nA 1 (dim 13+p) i j
lemma cB_e (c d) : BK (ca c) (ca d)=cB c d := by rw [cB,cS_spec,cT_spec,BK_e]
lemma bessB (H : AH) {u : Fn} (hu : H1 u) : ∑ k∈range (dim 9), BK (fxi k) u^2 ≤ BK u u := by
  have g := gramle (f:=fxi) H.gx (fun i j => by rw [fxi,fxi,lc2]; simp only [cB_e,xGr,xH]) fun k => BK (fxi k) u
  --> g : (BK (lc (dim 9) (fun k => (BK (fxi k)) u) fxi)) (lc (dim 9) (fun k => (BK (fxi k)) u) fxi) ≤ ∑ i ∈ range (dim 9), (BK (fxi i)) u ^ 2
  have p {u : Fn} (h : H1 u) : 0≤BK u u := by
    rw [BK_e,TT_def]; /-> ⊢ 0 ≤ par 13 * (ip u) u + (∑ k, (ip ((Dv (ee k)) u)) ((Dv (ee k)) u)) / 2 -/ exact add_nonneg (mul_nonneg (ite1 H.n1).1.le (ip_pos h.d0)) (div_nonneg (sum_nonneg fun i _ => ip_pos (h.d1 _)) two_pos.le)
  have := p (hu.sm 1 (h1lc (dim 9) (fun k => BK (fxi k) u) fxi_h1))
  --> this : 0 ≤ (BK (u - 1 • lc (dim 9) (fun k => (BK (fxi k)) u) fxi)) (u - 1 • lc (dim 9) (fun k => (BK (fxi k)) u) fxi)
  rw [bsq BK BK_comm,lcL BK _ _ _ u] at this
  --> this : 0 ≤ (BK u) u - 2 * 1 * ∑ i ∈ range (dim 9), (BK (fxi i)) u * (BK (fxi i)) u + 1 ^ 2 * (BK (lc (dim 9) (fun k => (BK (fxi k)) u) fxi)) (lc (dim 9) (fun k => (BK (fxi k)) u) fxi)
  simp only [← sq] at this; /-> this : 0 ≤ (BK u) u - 2 * 1 * ∑ x ∈ range (dim 9), (BK (fxi x)) u ^ 2 + … -/ linarith
def ff (u : Fn) : Fn := lc (dim 4) (cf u) fti
lemma ff_h1 (u) : H1 (ff u) := h1lc _ _ fti_h1
lemma mkk (H : AH) {t} (ht : t<2) {u : Fn} (hu : H1 u) :
    QF (dim 4) (nK t) (cf u)+∑ k∈range (dim 9*(1-t)), nr k*(BK (fxi k) u-dot (dim 4) (cf u) (nC k))^2 ≤ AF 0 2 u u+2*ng t 1*BK (ff u) u-ng t 2*BK (ff u) (ff u)+nap t*∑ k∈range (dim 9), BK (fxi k) u^2 := by
  have O := onebody H.o (I:=0) (by omega) hu
  --> O : (QF (zn 0) (zL 0) fun a => ((AF 0 (zt 0 a)) (zf 0 a)) u) ≤ ((AF 0 (0 + 2)) u) u
  obtain ⟨z,hz⟩ : ∃ z : ℕ → ℝ, ∀ a, AF 0 (zt 0 a) (zf 0 a) u=z a := ⟨_,fun _ => rfl⟩
  simp only [hz,zero_add] at O
  --> O : (QF (zn 0) (zL 0) fun a => z a) ≤ ((AF 0 2) u) u
  have N : zn 0=dim 4+dim 4+dim 9 := by simp [zn]
  have z1 (a) (h : a<dim 4) : z a=cf u a := by
    rw [← hz]; unfold zf zco zq zb zt; /-> ⊢ ((AF 0 (if 0 = 0 ∧ a < dim 4 then 0 else 1)) (lc (if 0 = 0 then if a < dim 4 + dim 4 then dim 2 else dim 10 else dim 11) (fun c => if 0 = 0 then if a < dim 4 then oR a c else if a < dim 4 + dim 4 then tR (a - dim 4) c else xR (a - (dim 4 + dim 4)) c else mR a c) fun c => ca ((if 0 = 0 then 0 else dim 10) + c))) u = cf u a -/ simp [h,show a<dim 4+dim 4 by omega,AF_e,kkz,cf,raw]
  have z2 (a) (h : a<dim 4) : z (dim 4+a)=BK (fti a) u := by
    rw [← hz]; unfold zf zco zq zb zt; /-> ⊢ ((AF 0 (if 0 = 0 ∧ dim 4 + a < dim 4 then 0 else 1)) (lc (if 0 = 0 then if dim 4 + a < dim 4 + dim 4 then dim 2 else dim 10 else dim 11) (fun c => if 0 = 0 then if dim 4 + a < dim 4 then oR (dim 4 + a) c else if dim 4 + a < dim 4 + dim 4 then tR (dim 4 + a - dim 4) c else xR (dim 4 + a - (dim 4 + dim 4)) c else mR (dim 4 + a) c) fun c => ca ((if 0 = 0 then 0 else dim 10) + c))) u = (BK (fti a)) u -/ simp [h,AF1,fti]
  have z3 (k) : z (dim 4+dim 4+k)=BK (fxi k) u := by
    rw [← hz]; unfold zf zco zq zb zt; simp [show ¬dim 4+dim 4+k<dim 4 by omega,AF1,fxi]
  have P := QF_ps (H.pm t ht) z
  --> P : 0 ≤ QF (zn 0) (fun i j => nM t i j) z
  unfold nM at P
  --> P : 0 ≤ QF (zn 0) (fun i j => (zL 0 i j + 2 * ng t 1 * ∑ a ∈ range (dim 4), kd i a * kd j (dim 4 + a) - if i < dim 4 ∧ j < dim 4 then ng t 2 * tG i j + nK t i j else 0) + nap t * ∑ k ∈ range (dim 9), kd i (dim 4 + dim 4 + k) * kd j (dim 4 + dim 4 + k) - ∑ k ∈ range (dim 9 * (1 - t)), nr k * (nY k i * nY k j)) z
  rw [QF_sub,QF_add,QF_sub,QF_add,QF_mul,QF_mul,QF_lt (by omega),QF_cg z1 fun _ _ _ _ => rfl,QF_add,QF_mul] at P
  --> P : 0 ≤ QF (zn 0) (zL 0) z + 2 * ng t 1 * QF (zn 0) (fun i j => …) z - (ng t 2 * QF (dim 4) tG (cf u) + QF (dim 4) (nK t) (cf u)) + nap t * QF (zn 0) (fun i j => …) z - QF (zn 0) (fun i j => …) z
  have a : QF (zn 0) (fun i j => ∑ a∈range (dim 4), kd i a*kd j (dim 4+a)) z=BK (ff u) u := by
    rw [QF_sum,ff,lcL]
    --> ⊢ ∑ k ∈ range (dim 4), QF (zn 0) (fun i j => kd i k * kd j (dim 4 + k)) z = ∑ i ∈ range (dim 4), cf u i * (BK (fti i)) u
    refine sum_congr rfl fun a h => ?_
    --> a : ℕ;  h : a ∈ range (dim 4)
    --> ⊢ QF (zn 0) (fun i j => kd i a * kd j (dim 4 + a)) z = cf u a * (BK (fti a)) u
    rw [mem_range] at h; /-> h : a < dim 4 -/ rw [QF_r1,dot_kd (by omega),dot_kd (by omega),z1 a h,z2 a h]
  have b : QF (zn 0) (fun i j => ∑ k∈range (dim 9), kd i (dim 4+dim 4+k)*kd j (dim 4+dim 4+k)) z=∑ k∈range (dim 9), BK (fxi k) u^2 := by
    rw [QF_sum]
    --> ⊢ ∑ k ∈ range (dim 9), QF (zn 0) (fun i j => …) z = …
    refine sum_congr rfl fun a h => ?_
    --> a : ℕ;  h : a ∈ range (dim 9)
    --> ⊢ QF (zn 0) (fun i j => kd i (dim 4 + dim 4 + a) * kd j (dim 4 + dim 4 + a)) z = (BK (fxi a)) u ^ 2
    rw [mem_range] at h; /-> h : a < dim 9 -/ rw [QF_r1,dot_kd (by omega),z3,sq]
  have c : QF (zn 0) (fun i j => ∑ k∈range (dim 9*(1-t)), nr k*(nY k i*nY k j)) z=∑ k∈range (dim 9*(1-t)), nr k*(BK (fxi k) u-dot (dim 4) (cf u) (nC k))^2 := by
    rw [QF_sum]
    --> ⊢ ∑ k ∈ range (dim 9 * (1 - t)), QF (zn 0) (fun i j => nr k * (nY k i * nY k j)) z = …
    refine sum_congr rfl fun k h => ?_
    --> k : ℕ;  h : k ∈ range (dim 9 * (1 - t))
    --> ⊢ QF (zn 0) (fun i j => nr k * (nY k i * nY k j)) z = nr k * ((BK (fxi k)) u - dot (dim 4) (cf u) (nC k)) ^ 2
    have h : k<dim 9 := (mem_range.1 h).trans_le (mul_le_of_le_one_right' (by omega))
    have : dot (zn 0) z (nY k)=BK (fxi k) u-dot (dim 4) (cf u) (nC k) := by
      rw [← z3,← dot_kd (n:=zn 0) (by omega) z,dot,dot,dot,← sum_lt (n:=dim 4) (N:=zn 0) (by omega),← sum_sub_distrib]
      --> ⊢ ∑ i ∈ range (zn 0), z i * nY k i = ∑ x ∈ range (zn 0), (z x * kd x (dim 4 + dim 4 + k) - if x < dim 4 then cf u x * nC k x else 0)
      refine sum_congr rfl fun i _ => ?_
      --> i : ℕ;  x✝ : i ∈ range (zn 0)
      --> ⊢ z i * nY k i = z i * kd i (dim 4 + dim 4 + k) - if i < dim 4 then cf u i * nC k i else 0
      by_cases q : i<dim 4 <;> simp [nY,q,z1,mul_sub]
    rw [QF_mul,QF_r1,this,sq]
  have d : QF (dim 4) tG (cf u)=BK (ff u) (ff u) := by
    rw [ff,QF_lc]; /-> ⊢ QF (dim 4) tG (cf u) = QF (dim 4) (fun i j => (BK (fti i)) (fti j)) (cf u) -/ exact QF_cg (fun _ _ => rfl) fun i _ j _ => by rw [fti,fti,lc2]; /-> i : ℕ;  x✝¹ : i < dim 4;  j : ℕ;  x✝ : j < dim 4  ⊢ tG i j = ∑ i_1 ∈ range (dim 2), tR i i_1 * ∑ j_1 ∈ range (dim 2), tR j j_1 * (BK (ca i_1)) (ca j_1) -/ simp only [cB_e,tG,tH]
  rw [a,b,c,d] at P; /-> P : 0 ≤ QF (zn 0) (zL 0) z + 2 * ng t 1 * (BK (ff u)) u - (ng t 2 * (BK (ff u)) (ff u) + QF (dim 4) (nK t) (cf u)) + nap t * ∑ k ∈ range (dim 9), (BK (fxi k)) u ^ 2 - ∑ k ∈ range (dim 9 * (1 - t)), nr k * ((BK (fxi k)) u - dot (dim 4) (cf u) (nC k)) ^ 2 -/ linarith
def yp (p : ℕ) : Space := pt fun k => gv (pg p k)
def mdy (p q : ℕ) : Fn := shf (-yp p) (fmd q)
lemma mdy_h1 (p q) : H1 (mdy p q) := (fmd_h1 q).shf _
lemma gk_e (H : AH) {p} (hp : p<dim 13) : gk (pg p 0)=0 ∧ gk (pg p 1)=1 ∧ gk (pg p 2)=2 := by
  have g := (ite1 H.n1).2.2.2.2.2.2.2.2.2 p hp
  --> g : ∀ k < 3, gk (pg p k) = k
  exact ⟨g 0 (by omega),g 1 (by omega),g 2 (by omega)⟩
lemma nBM_e (H : AH) {p} (hp : p<dim 13) (q c) : nBM p q c=BK (ca c) (mdy p q) := by
  refine Eq.trans ?_ (lcR ((BK (ca c)).comp (shf (-yp p))) _ _ _).symm
  --> ⊢ nBM p q c = ∑ i ∈ range (dim 11), mR q i * (BK (ca c) ∘ₗ shf (-yp p)) (ca (dim 10 + i))
  refine sum_congr rfl fun d _ => ?_
  --> d : ℕ;  x✝ : d ∈ range (dim 11)
  --> ⊢ (if mR q d = 0 then 0 else mR q d * nB p c d) = mR q d * (BK (ca c) ∘ₗ shf (-yp p)) (ca (dim 10 + d))
  have s (a A n) : shf (-yp p) (cg a A n)=cg a (fun k => A k+gv (pg p k)) n := by
    have e (x y z : ℝ) : x+-y-z=x-(z+y) := by ring
    ext x; /-> x : Space  ⊢ (shf (-yp p)) (cg a A n) x = cg a (fun k => A k + gv (pg p k)) n x -/ simp [shf_e,cg,p3,g1,yp,pt,e]
  rw [skip0,LinearMap.comp_apply,ca,ca,s,BK_e,cg_ip (sep _) (sep _),cg_TT (sep _) (sep _)]
  simp only [nB,n2,n3,sum_range_succ,prod_range_succ,sum_range_zero,prod_range_zero,gk_e H hp]
lemma reserve (H : AH) {p} (hp : p<dim 13) {u : Fn} (hu : H1 u) (c α : ℕ → ℝ)
    (e : ∀ q<dim 12, ∑ r∈range (dim 12), α r*nE p q (dim 4+r)=BK (mdy p q) u-dot (dim 4) c (nE p q)) :
    nap 0*QF (dim 12) (fun q r => nE p q (dim 4+r)) α ≤ nap 0*(BK u u-∑ k∈range (dim 9), BK (fxi k) u^2)+∑ k∈range (dim 9), nr k*(BK (fxi k) u-dot (dim 4) c (nC k))^2 := by
  obtain ⟨-,-,-,-,a0,-,r0,-⟩ := ite1 H.n1
  --> a0 : 0 ≤ nap 0;  r0 : ∀ k < dim 9, 0 < nr k
  have G := gramle (f:=mdy p) H.gm (fun i j => by rw [mdy,mdy,BK_shf (fmd_h1 i) (fmd_h1 j),fmd,fmd,lc2]; simp only [cB_e,mGr]) α
  --> G : (BK (lc (dim 12) α (mdy p))) (lc (dim 12) α (mdy p)) ≤ ∑ i ∈ range (dim 12), α i ^ 2
  have B := bessB H (hu.sm 1 (h1lc (dim 12) α (mdy_h1 p)))
  --> B : ∑ k ∈ range (dim 9), (BK (fxi k)) (u - 1 • lc (dim 12) α (mdy p)) ^ 2 ≤ (BK (u - 1 • lc (dim 12) α (mdy p))) (u - 1 • lc (dim 12) α (mdy p))
  have o (k) : dot (dim 12) α (fun q => nO p q k)=BK (fxi k) (lc (dim 12) α (mdy p)) := by
    rw [lcR]; /-> ⊢ (dot (dim 12) α fun q => nO p q k) = ∑ i ∈ range (dim 12), α i * (BK (fxi k)) (mdy p i) -/ exact sum_congr rfl fun q _ => by rw [fxi,lcL]; /-> q : ℕ;  x✝ : q ∈ range (dim 12)  ⊢ α q * (fun q => nO p q k) q = α q * ∑ i ∈ range (dim 10), xR k i * (BK (ca i)) (mdy p q) -/ simp only [nO,nBM_e H hp]
  have i1 : QF (dim 12) (fun q r => nE p q (dim 4+r)) α=∑ q∈range (dim 12), α q^2-∑ k∈range (dim 9), nw k*BK (fxi k) (lc (dim 12) α (mdy p))^2 := by
    have this (q r) : nE p q (dim 4+r)=kd q r-∑ k∈range (dim 9), nw k*(nO p q k*nO p r k) := by simp [nE]
    simp only [this]; rw [QF_sub,QF_kd,QF_sum]; /-> ⊢ ∑ i ∈ range (dim 12), α i ^ 2 - ∑ k ∈ range (dim 9), QF (dim 12) (fun q r => nw k * (nO p q k * nO p r k)) α = … -/ simp only [QF_mul,QF_r1,o,sq]
  have i2 : QF (dim 12) (fun q r => nE p q (dim 4+r)) α=BK (lc (dim 12) α (mdy p)) u-∑ k∈range (dim 9), dot (dim 4) c (nC k)*BK (fxi k) (lc (dim 12) α (mdy p)) := by
    rw [QF_e,lcL]; simp only [← o]
    --> ⊢ ∑ i ∈ range (dim 12), α i * ∑ j ∈ range (dim 12), α j * nE p i (dim 4 + j) = ∑ i ∈ range (dim 12), α i * (BK (mdy p i)) u - ∑ x ∈ range (dim 9), dot (dim 4) c (nC x) * dot (dim 12) α fun q => nO p q x
    simp only [dot.eq_1 (dim 12),mul_sum _ _ (dot _ _ _)]
    --> ⊢ … = … - ∑ x ∈ range (dim 9), ∑ i ∈ range (dim 12), dot (dim 4) c (nC x) * (α i * nO p i x)
    rw [sum_comm (s:=range (dim 9)),← sum_sub_distrib]
    --> ⊢ … = ∑ x ∈ range (dim 12), (α x * (BK (mdy p x)) u - ∑ x_1 ∈ range (dim 9), dot (dim 4) c (nC x_1) * (α x * nO p x x_1))
    refine sum_congr rfl fun q h => ?_
    --> q : ℕ;  h : q ∈ range (dim 12)
    --> ⊢ α q * ∑ j ∈ range (dim 12), α j * nE p q (dim 4 + j) = α q * (BK (mdy p q)) u - ∑ x ∈ range (dim 9), dot (dim 4) c (nC x) * (α q * nO p q x)
    rw [e q (mem_range.1 h),mul_sub]; simp only [dot,sum_mul,mul_sum]
    --> ⊢ α q * (BK (mdy p q)) u - ∑ i ∈ range (dim 4), α q * (c i * nE p q i) = α q * (BK (mdy p q)) u - ∑ x ∈ range (dim 9), ∑ i ∈ range (dim 4), c i * nC x i * (α q * nO p q x)
    rw [sum_comm]
    --> ⊢ … = α q * (BK (mdy p q)) u - ∑ y ∈ range (dim 4), ∑ x ∈ range (dim 9), c y * nC x y * (α q * nO p q x)
    refine congrArg _ (sum_congr rfl fun i k => ?_)
    --> i : ℕ;  k : i ∈ range (dim 4)
    --> ⊢ α q * (c i * nE p q i) = ∑ x ∈ range (dim 9), c i * nC x i * (α q * nO p q x)
    rw [nE,if_pos (mem_range.1 k),mul_sum,mul_sum]; /-> ⊢ ∑ i_1 ∈ range (dim 9), α q * (c i * (nC i_1 i * nO p q i_1)) = … -/ exact sum_congr rfl fun _ _ => by ring
  generalize lc (dim 12) α (mdy p)=g at *
  --> g : Fn;  G : (BK g) g ≤ ∑ i ∈ range (dim 12), α i ^ 2
  --> B : ∑ k ∈ range (dim 9), (BK (fxi k)) (u - 1 • g) ^ 2 ≤ (BK (u - 1 • g)) (u - 1 • g)
  --> o : ∀ (k : ℕ), (dot (dim 12) α fun q => nO p q k) = (BK (fxi k)) g
  --> i1 : … = ∑ q ∈ range (dim 12), α q ^ 2 - ∑ k ∈ range (dim 9), nw k * (BK (fxi k)) g ^ 2
  --> i2 : … = (BK g) u - ∑ k ∈ range (dim 9), dot (dim 4) c (nC k) * (BK (fxi k)) g
  rw [bsq BK BK_comm] at B
  --> B : ∑ k ∈ range (dim 9), (BK (fxi k)) (u - 1 • g) ^ 2 ≤ (BK u) u - 2 * 1 * (BK g) u + 1 ^ 2 * (BK g) g
  have K := sum_le_sum (s:=range (dim 9)) (f:=fun k => nap 0*(nw k*BK (fxi k) g^2-2*(dot (dim 4) c (nC k)*BK (fxi k) g)-BK (fxi k) (u-(1:ℝ)•g)^2+BK (fxi k) u^2)) (g:=fun k => nr k*(BK (fxi k) u-dot (dim 4) c (nC k))^2) fun k h => by
    --> k : ℕ;  h : k ∈ range (dim 9)
    --> ⊢ nap 0 * (nw k * (BK (fxi k)) g ^ 2 - 2 * (dot (dim 4) c (nC k) * (BK (fxi k)) g) - (BK (fxi k)) (u - 1 • g) ^ 2 + (BK (fxi k)) u ^ 2) ≤ …
    have r := r0 k (mem_range.1 h)
    --> r : 0 < nr k
    refine sub_nonneg.1 ((div_nonneg (sq_nonneg (nr k*(BK (fxi k) u-dot (dim 4) c (nC k))-nap 0*BK (fxi k) g)) r.le).trans_eq ?_)
    --> ⊢ (nr k * … - nap 0 * (BK (fxi k)) g) ^ 2 / nr k = nr k * ((BK (fxi k)) u - dot (dim 4) c (nC k)) ^ 2 - nap 0 * (nw k * (BK (fxi k)) g ^ 2 - 2 * (dot (dim 4) c (nC k) * (BK (fxi k)) g) - (BK (fxi k)) (u - 1 • g) ^ 2 + (BK (fxi k)) u ^ 2)
    simp only [nw,one_smul,map_sub]; field_simp; /-> ⊢ … = nr k ^ 2 * … - nap 0 * ((BK (fxi k)) g * ((BK (fxi k)) g * (nr k - nap 0) - nr k * dot (dim 4) c (nC k) * 2) - nr k * ((BK (fxi k)) u - (BK (fxi k)) g) ^ 2 + nr k * (BK (fxi k)) u ^ 2) -/ ring
  --> K : ∑ i ∈ range (dim 9), nap 0 * (nw i * (BK (fxi i)) g ^ 2 - 2 * (dot (dim 4) c (nC i) * (BK (fxi i)) g) - (BK (fxi i)) (u - 1 • g) ^ 2 + (BK (fxi i)) u ^ 2) ≤ ∑ i ∈ range (dim 9), nr i * ((BK (fxi i)) u - dot (dim 4) c (nC i)) ^ 2
  rw [← mul_sum,sum_add_distrib,sum_sub_distrib,sum_sub_distrib,← mul_sum] at K
  --> K : nap 0 * (∑ x ∈ range (dim 9), nw x * (BK (fxi x)) g ^ 2 - 2 * ∑ i ∈ range (dim 9), dot (dim 4) c (nC i) * (BK (fxi i)) g - ∑ x ∈ range (dim 9), (BK (fxi x)) (u - 1 • g) ^ 2 + ∑ x ∈ range (dim 9), (BK (fxi x)) u ^ 2) ≤ …
  linarith [mul_le_mul_of_nonneg_left B a0,mul_le_mul_of_nonneg_left G a0,congrArg (nap 0*·) i1,congrArg (nap 0*·) i2]
def lam (p : ℕ) (u : Fn) := ∑ k∈range (nln p), dot (dim 4) (cf u) (nV (nlo p+k))^2
lemma nA_e {p} {S : Fn} (h : ∀ e, nS p e=PV S (ca (ta e)) (ca (tb e))) (t u) :
    QF (dim 4) (nA t p) (cf u)=QF (dim 4) (nK t) (cf u)-QF (dim 4) oY (cf u)-nbe t*PV S (ff u) (ff u)+lam p u := by
  have s (c d) : nS p (tri c d)=PV S (ca c) (ca d) := by rw [h]; /-> ⊢ ((PV S) (ca (ta (tri c d)))) (ca (tb (tri c d))) = ((PV S) (ca c)) (ca d) -/ exact sym2 (fun c d => PV S (ca c) (ca d)) (fun _ _ => by rw [PV_comm]) c d
  unfold nA
  --> ⊢ QF (dim 4) (fun i j => nK t i j - oY i j - nbe t * ∑ c ∈ range (dim 2), tR i c * nH p j c + ∑ k ∈ range (nln p), nV (nlo p + k) i * nV (nlo p + k) j) (cf u) = …
  rw [QF_add,QF_sub,QF_sub,QF_mul,QF_sum _ (nln p),ff,QF_lc]
  --> ⊢ … - nbe t * QF (dim 4) (fun i j => ∑ c ∈ range (dim 2), tR i c * nH p j c) (cf u) + ∑ k ∈ range (nln p), QF (dim 4) (fun i j => nV (nlo p + k) i * nV (nlo p + k) j) (cf u) = QF (dim 4) (nK t) (cf u) - QF (dim 4) oY (cf u) - nbe t * QF (dim 4) (fun i j => ((PV S) (fti i)) (fti j)) (cf u) + lam p u
  simp only [QF_r1,lam,sq,fti,lc2,nH,s]
lemma finE (H : AH) (s y p) (h : ∀ u : Fn, H1 u → QF (dim 4) oY (cf u) ≤ AF 0 2 u u+(AL-par 16)*BK u u-PV (fun x => GS s (‖x-y‖^2)) u u+lam p u) : EB (VE s y) (nEP p) := by
  refine sdp H.s1 H.s2 H.s3 H.s4 H.kp (VE_c s y) (AL*par 13+par 14) (nln p) (fun k => nl (nlo p+k)) fun u hu => (h u hu.h1).trans_eq (congrArg (·+lam p u) ?_)
  --> u : Space → ℝ;  hu : Cc u
  --> ⊢ ((AF 0 2) u) u + (AL - par 16) * (BK u) u - ((PV fun x => GS s (‖x - y‖ ^ 2)) u) u = AL * (TT u) u + ((PV (VE s y)) u) u + (AL * par 13 + par 14) * (ip u) u
  have g := (ite1 H.n1).2.2.2.2.2.2.2.1
  --> g : ∀ a < 4, gn (8 + a) = gn 8 ∧ gn (16 + a) = gn 16
  have U (x) : UV 0 x=∑ a∈range 4, GS (8+a) (‖x-NP a‖^2) := by
    rw [UV_e]; /-> ⊢ ∑ a ∈ range (if 0 % 4 = 0 then 4 else 1), ∑ i ∈ range (gn (vg 0)), gc (vg 0 + a) i * rexp (-gt (vg 0 + a) i * rq (if 0 % 4 = 0 then RN a else 0) x) = … -/ exact sum_congr rfl fun a h => by rw [GS,(g a (mem_range.1 h)).1,NP_rq]; /-> a : ℕ;  h : a ∈ range 4  ⊢ … = ∑ i ∈ range (gn 8), gc (8 + a) i * rexp (-gt (8 + a) i * rq (RN a) x) -/ rfl
  have P : PV (VE s y) u u=PV (UV 0) u u-PV (fun x => GS s (‖x-y‖^2)) u u := by
    rw [PV_def,PV_def,PV_def,← II_sub]; /-> ⊢ (II fun x => VE s y x * (u x * u x)) = II fun x => UV 0 x * (u x * u x) - GS s (‖x - y‖ ^ 2) * (u x * u x) -/ exact IIc fun x => by rw [U,VE]; /-> x : Space  ⊢ (∑ a ∈ range 4, GS (8 + a) (‖x - NP a‖ ^ 2) - GS s (‖x - y‖ ^ 2)) * (u x * u x) = (∑ a ∈ range 4, GS (8 + a) (‖x - NP a‖ ^ 2)) * (u x * u x) - GS s (‖x - y‖ ^ 2) * (u x * u x) -/ ring
  rw [P,AF_e,BK_e]; simp [kk0,kk1,kk2]; /-> ⊢ (par 16 * par 13 + par 14) * (ip u) u + par 16 * (TT u) u + ((PV (UV 0)) u) u + (AL - par 16) * (par 13 * (ip u) u + (TT u) u) - … = AL * (TT u) u + (((PV (UV 0)) u) u - ((PV fun x => GS s (‖x - y‖ ^ 2)) u) u) + (AL * par 13 + par 14) * (ip u) u -/ ring
lemma nbe_e {t} (h : 0<par (15+11*t)) (X : ℝ) : par (15+11*t)*nbe t*X=(par (15+11*t)+1)*X := by rw [nbe]; /-> ⊢ par (15 + 11 * t) * (1 + 1 / par (15 + 11 * t)) * X = (par (15 + 11 * t) + 1) * X -/ field_simp
lemma near (H : AH) {p} (hp : p<dim 13) : EB (VE 6 (yp p)) (nEP p) := by
  refine finE H 6 _ p fun u hu => ?_
  --> u : Fn;  hu : H1 u
  --> ⊢ QF (dim 4) oY (cf u) ≤ ((AF 0 2) u) u + (AL - par 16) * (BK u) u - ((PV fun x => GS 6 (‖x - yp p‖ ^ 2)) u) u + lam p u
  obtain ⟨-,η,-,ε,-⟩ := ite1 H.n1
  --> η : 0 < par 15;  ε : 0 < par 30
  obtain ⟨α,hα⟩ := pdsolve (n:=dim 12) (M:=fun q r => nE p q (dim 4+r)) ε (fun x => by
    --> x : ℕ → ℝ  ⊢ ∑ i ∈ range (dim 12), par 30 * x i ^ 2 ≤ QF (dim 12) (fun q r => nE p q (dim 4 + r)) x
    have P := QF_ps (H.pp p hp).1 x
    --> P : 0 ≤ QF (dim 12) (fun i j => nE p i (dim 4 + j) - par 30 * kd i j) x
    rwa [QF_sub,QF_mul,QF_kd,sub_nonneg,mul_sum] at P) (fun q => BK (mdy p q) u-dot (dim 4) (cf u) (nE p q))
  --> α : ℕ → ℝ
  --> hα : ∀ i < dim 12, ∑ j ∈ range (dim 12), α j * nE p i (dim 4 + j) = (BK (mdy p i)) u - dot (dim 4) (cf u) (nE p i)
  have R := reserve H hp hu (cf u) α hα
  --> R : nap 0 * QF (dim 12) (fun q r => nE p q (dim 4 + r)) α ≤ nap 0 * ((BK u) u - ∑ k ∈ range (dim 9), (BK (fxi k)) u ^ 2) + ∑ k ∈ range (dim 9), nr k * ((BK (fxi k)) u - dot (dim 4) (cf u) (nC k)) ^ 2
  have Z (t) : QF (dim 4+dim 12) (nF1 p t) (cat (dim 4) (cf u) α)=QF (dim 12) (zL (1+t)) (fun q => BK (mdy p q) (u-nbe 0^t•ff u)) := by
    refine (QF_tr _ _ (zL (1+t)) _ (nZ p t)).symm.trans (QF_cg (fun q hq => ?_) fun _ _ _ _ => rfl)
    --> q : ℕ;  hq : q < dim 12
    --> ⊢ ∑ i ∈ range (dim 4 + dim 12), cat (dim 4) (cf u) α i * nZ p t q i = (BK (mdy p q)) (u - nbe 0 ^ t • ff u)
    have z (r) : nZ p t q (dim 4+r)=nE p q (dim 4+r) := by simp [nZ]
    have d (i) (h : i∈range (dim 4)) : cf u i*nZ p t q i=cf u i*nE p q i-nbe 0^t*(cf u i*BK (mdy p q) (fti i)) := by
      rw [nZ,if_pos (mem_range.1 h),BK_comm,fti,lcL]; simp only [nD,nBM_e H hp]; /-> ⊢ cf u i * (nE p q i - nbe 0 ^ t * ∑ x ∈ range (dim 2), tR i x * (BK (ca x)) (mdy p q)) = cf u i * nE p q i - nbe 0 ^ t * (cf u i * ∑ i_1 ∈ range (dim 2), tR i i_1 * (BK (ca i_1)) (mdy p q)) -/ ring
    rw [cat_sum,sum_congr rfl d,sum_sub_distrib,← mul_sum,map_sub,map_smul,ff,lcR]
    --> ⊢ ∑ x ∈ range (dim 4), cf u x * nE p q x - nbe 0 ^ t * ∑ i ∈ range (dim 4), cf u i * (BK (mdy p q)) (fti i) + ∑ j ∈ range (dim 12), α j * nZ p t q (dim 4 + j) = (BK (mdy p q)) u - nbe 0 ^ t • ∑ i ∈ range (dim 4), cf u i * (BK (mdy p q)) (fti i)
    simp only [z,hα q hq,dot,smul_eq_mul]; /-> ⊢ … + ((BK (mdy p q)) u - ∑ x ∈ range (dim 4), cf u x * nE p q x) = (BK (mdy p q)) u - nbe 0 ^ t * … -/ ring
  have P := QF_ps (H.pp p hp).2 (cat (dim 4) (cf u) α)
  --> P : 0 ≤ QF (dim 4 + dim 12) (fun i j => nF p i j) (cat (dim 4) (cf u) α)
  unfold nF at P
  --> P : 0 ≤ QF (dim 4 + dim 12) (fun i j => nF0 p i j + (1 + par 15) * nF1 p 0 i j + par 15 * nF1 p 1 i j) (cat (dim 4) (cf u) α)
  rw [QF_add,QF_add,QF_mul,QF_mul,Z,Z,QF_bl (nA 0 p) (fun _ _ => 0) (fun q r => nap 0*nE p q (dim 4+r)) _ _ (by intro i hi j hj; simp [nF0,hi,hj]) (by intro i hi j; simp [nF0,hi]) (by intro i j; simp [nF0]),QF_mul,
    nA_e (S:=fun x => GS 6 (‖x-yp p‖^2)) fun e => by
      --> P : 0 ≤ (QF (dim 4) (nA 0 p) (cf u) + ∑ i ∈ range (dim 4), cf u i * ∑ j ∈ range (dim 12), α j * 0 + nap 0 * QF (dim 12) (fun q r => nE p q (dim 4 + r)) α + (1 + par 15) * QF (dim 12) (zL (1 + 0)) fun q => (BK (mdy p q)) (u - nbe 0 ^ 0 • ff u)) + par 15 * QF (dim 12) (zL (1 + 1)) fun q => (BK (mdy p q)) (u - nbe 0 ^ 1 • ff u)
      --> e : ℕ  ⊢ nS p e = ((PV fun x => GS 6 (‖x - yp p‖ ^ 2)) (ca (ta e))) (ca (tb e))
      rw [nS,if_pos hp,ca,ca,yp,cg_PV (sep _) (sep _)]
      --> ⊢ ∑ i ∈ range (gn 6), gc 6 i * ∏ k ∈ range 3, n1 (pg p k) e i = ∑ i ∈ range (gn 6), gc 6 i * ∏ k ∈ range 3, i1 (se (csh (ta e))) (ax (sz (csh (ta e))) k) (cn (ta e) k) (se (csh (tb e))) (ax (sz (csh (tb e))) k) (cn (tb e) k) (gt 6 i) (gv (pg p k))
      simp only [n1,c1,prod_range_succ,prod_range_zero,gk_e H hp]] at P
  --> P : 0 ≤ (QF (dim 4) (nK 0) (cf u) - QF (dim 4) oY (cf u) - nbe 0 * ((PV fun x => GS 6 (‖x - yp p‖ ^ 2)) (ff u)) (ff u) + lam p u + ∑ i ∈ range (dim 4), cf u i * ∑ j ∈ range (dim 12), α j * 0 + nap 0 * QF (dim 12) (fun q r => nE p q (dim 4 + r)) α + (1 + par 15) * QF (dim 12) (zL (1 + 0)) fun q => (BK (mdy p q)) (u - nbe 0 ^ 0 • ff u)) + par 15 * QF (dim 12) (zL (1 + 1)) fun q => (BK (mdy p q)) (u - nbe 0 ^ 1 • ff u)
  have M := mkk H (t:=0) (by omega) hu
  --> M : QF (dim 4) (nK 0) (cf u) + ∑ k ∈ range (dim 9 * (1 - 0)), nr k * ((BK (fxi k)) u - dot (dim 4) (cf u) (nC k)) ^ 2 ≤ ((AF 0 2) u) u + 2 * ng 0 1 * (BK (ff u)) u - ng 0 2 * (BK (ff u)) (ff u) + nap 0 * ∑ k ∈ range (dim 9), (BK (fxi k)) u ^ 2
  have S1 : QF (dim 12) (zL (1+0)) (fun q => BK (mdy p q) (u-nbe 0^0•ff u)) ≤ _ := oneS H.o (I:=1) (by omega) (by omega) (yp p) (hu.sm (nbe 0^0) (ff_h1 u))
  --> S1 : (QF (dim 12) (zL (1 + 0)) fun q => (BK (mdy p q)) (u - nbe 0 ^ 0 • ff u)) ≤ par (16 + 1) * (BK (u - nbe 0 ^ 0 • ff u)) (u - nbe 0 ^ 0 • ff u) + kk2 (1 + 2) * ((PV fun x => GS (vg 1) (‖x - yp p‖ ^ 2)) (u - nbe 0 ^ 0 • ff u)) (u - nbe 0 ^ 0 • ff u)
  have S2 : QF (dim 12) (zL (1+1)) (fun q => BK (mdy p q) (u-nbe 0^1•ff u)) ≤ _ := oneS H.o (I:=2) (by omega) (by omega) (yp p) (hu.sm (nbe 0^1) (ff_h1 u))
  --> S2 : (QF (dim 12) (zL (1 + 1)) fun q => (BK (mdy p q)) (u - nbe 0 ^ 1 • ff u)) ≤ par (16 + 2) * (BK (u - nbe 0 ^ 1 • ff u)) (u - nbe 0 ^ 1 • ff u) + kk2 (2 + 2) * ((PV fun x => GS (vg 2) (‖x - yp p‖ ^ 2)) (u - nbe 0 ^ 1 • ff u)) (u - nbe 0 ^ 1 • ff u)
  have k : kk2 (1+2)=-1 ∧ kk2 (2+2)=1 ∧ vg 1=6 ∧ vg 2=6 := by simp [kk2,vg]
  rw [bsq BK BK_comm,bsq (PV _) fun _ _ => by rw [PV_comm]] at S1 S2
  --> S1 : … ≤ par (16 + 1) * ((BK u) u - 2 * nbe 0 ^ 0 * (BK (ff u)) u + (nbe 0 ^ 0) ^ 2 * (BK (ff u)) (ff u)) + kk2 (1 + 2) * ((… u) u - 2 * nbe 0 ^ 0 * ((PV fun x => GS (vg 1) (‖x - yp p‖ ^ 2)) (ff u)) u + (nbe 0 ^ 0) ^ 2 * ((PV fun x => GS (vg 1) (‖x - yp p‖ ^ 2)) (ff u)) (ff u))
  --> S2 : … ≤ par (16 + 2) * ((BK u) u - 2 * nbe 0 ^ 1 * (BK (ff u)) u + (nbe 0 ^ 1) ^ 2 * (BK (ff u)) (ff u)) + kk2 (2 + 2) * ((… u) u - 2 * nbe 0 ^ 1 * ((PV fun x => GS (vg 2) (‖x - yp p‖ ^ 2)) (ff u)) u + (nbe 0 ^ 1) ^ 2 * ((PV fun x => GS (vg 2) (‖x - yp p‖ ^ 2)) (ff u)) (ff u))
  rw [k.1,k.2.2.1] at S1
  --> S1 : … ≤ … + -1 * (((PV fun x => GS 6 (‖x - yp p‖ ^ 2)) u) u - 2 * nbe 0 ^ 0 * ((PV fun x => GS 6 (‖x - yp p‖ ^ 2)) (ff u)) u + (nbe 0 ^ 0) ^ 2 * ((PV fun x => GS 6 (‖x - yp p‖ ^ 2)) (ff u)) (ff u))
  rw [k.2.1,k.2.2.2] at S2
  --> S2 : … ≤ … + 1 * (((PV fun x => GS 6 (‖x - yp p‖ ^ 2)) u) u - 2 * nbe 0 ^ 1 * ((PV fun x => GS 6 (‖x - yp p‖ ^ 2)) (ff u)) u + (nbe 0 ^ 1) ^ 2 * ((PV fun x => GS 6 (‖x - yp p‖ ^ 2)) (ff u)) (ff u))
  generalize QF (dim 12) (zL (1+0)) _=Z0 at *
  --> Z0 : ℝ;  P : 0 ≤ … + (1 + par 15) * Z0 + …
  --> S1 : Z0 ≤ par (16 + 1) * ((BK u) u - 2 * nbe 0 ^ 0 * (BK (ff u)) u + (nbe 0 ^ 0) ^ 2 * (BK (ff u)) (ff u)) + -1 * (((PV fun x => GS 6 (‖x - yp p‖ ^ 2)) u) u - 2 * nbe 0 ^ 0 * ((PV fun x => GS 6 (‖x - yp p‖ ^ 2)) (ff u)) u + (nbe 0 ^ 0) ^ 2 * ((PV fun x => GS 6 (‖x - yp p‖ ^ 2)) (ff u)) (ff u))
  generalize QF (dim 12) (zL (1+1)) _=Z1 at *
  --> Z1 : ℝ
  --> S2 : Z1 ≤ par (16 + 2) * ((BK u) u - 2 * nbe 0 ^ 1 * (BK (ff u)) u + (nbe 0 ^ 1) ^ 2 * (BK (ff u)) (ff u)) + 1 * (((PV fun x => GS 6 (‖x - yp p‖ ^ 2)) u) u - 2 * nbe 0 ^ 1 * ((PV fun x => GS 6 (‖x - yp p‖ ^ 2)) (ff u)) u + (nbe 0 ^ 1) ^ 2 * ((PV fun x => GS 6 (‖x - yp p‖ ^ 2)) (ff u)) (ff u))
  --> P : 0 ≤ … + par 15 * Z1
  generalize PV (fun x => GS 6 (‖x-yp p‖^2))=S at *
  --> S : BF
  --> S1 : Z0 ≤ … + -1 * ((S u) u - 2 * nbe 0 ^ 0 * (S (ff u)) u + (nbe 0 ^ 0) ^ 2 * (S (ff u)) (ff u))
  --> S2 : Z1 ≤ … + 1 * ((S u) u - 2 * nbe 0 ^ 1 * (S (ff u)) u + (nbe 0 ^ 1) ^ 2 * (S (ff u)) (ff u))
  --> P : 0 ≤ … - nbe 0 * (S (ff u)) (ff u) + lam p u + … + … + (1 + par 15) * Z0 + par 15 * Z1
  --> ⊢ QF (dim 4) oY (cf u) ≤ ((AF 0 2) u) u + (AL - par 16) * (BK u) u - (S u) u + lam p u
  have e := nbe_e (t:=0) η ((nbe 0+1)*S (ff u) (ff u)-2*S (ff u) u)
  --> e : par (15 + 11 * 0) * nbe 0 * ((nbe 0 + 1) * (S (ff u)) (ff u) - 2 * (S (ff u)) u) = (par (15 + 11 * 0) + 1) * ((nbe 0 + 1) * (S (ff u)) (ff u) - 2 * (S (ff u)) u)
  have a : nap 0*BK u u=(AL-par 16-ng 0 0)*BK u u := rfl
  simp only [ng,if_true,mul_zero,sum_const_zero,add_zero,Nat.sub_zero,mul_one,Nat.reduceAdd] at P M S1 S2 e a
  --> S1 : Z0 ≤ par 17 * … + …;  S2 : Z1 ≤ par 18 * … + …;  P : 0 ≤ … + … + (1 + par 15) * Z0 + par 15 * Z1
  --> M : QF (dim 4) (nK 0) (cf u) + ∑ x ∈ range (dim 9), nr x * ((BK (fxi x)) u - dot (dim 4) (cf u) (nC x)) ^ 2 ≤ ((AF 0 2) u) u + 2 * ((1 + par 15) * par 17 + par 15 * par 18 * nbe 0 ^ 1) * (BK (ff u)) u - ((1 + par 15) * par 17 + par 15 * par 18 * nbe 0 ^ 2) * (BK (ff u)) (ff u) + …
  --> e : par 15 * nbe 0 * … = (par 15 + 1) * …
  --> a : nap 0 * (BK u) u = (AL - par 16 - ((1 + par 15) * par 17 + par 15 * par 18 * nbe 0 ^ 0)) * (BK u) u
  linarith [mul_le_mul_of_nonneg_left S1 η.le,mul_le_mul_of_nonneg_left S2 η.le]
def vd (j : ℕ) (x : Space) := fv j 0*x 0+fv j 1*x 1+fv j 2*x 2
lemma lin3 {t : ℝ} (h : 0<t) (j x) : vd j x ≤ t*‖x‖^2+(fv j 0^2+fv j 1^2+fv j 2^2)/(4*t) := by
  rw [← sub_le_iff_le_add',le_div_iff₀ (by positivity),nsq3,vd]
  --> ⊢ (fv j 0 * x.ofLp 0 + fv j 1 * x.ofLp 1 + fv j 2 * x.ofLp 2 - t * (x.ofLp 0 ^ 2 + x.ofLp 1 ^ 2 + x.ofLp 2 ^ 2)) * (4 * t) ≤ fv j 0 ^ 2 + fv j 1 ^ 2 + fv j 2 ^ 2
  linarith [sq_nonneg (fv j 0-2*t*x 0),sq_nonneg (fv j 1-2*t*x 1),sq_nonneg (fv j 2-2*t*x 2)]
lemma vd_tm (j) : Tm fun x => fC j*exp (vd j x) :=
  (Po.c _).tm.mul ⟨by unfold vd; fun_prop,fun a h => ⟨exp ((fv j 0^2+fv j 1^2+fv j 2^2)/(4*a)),fun x => by
    --> ⊢ |(fun x => rexp (vd j x)) x| ≤ rexp ((fv j 0 ^ 2 + fv j 1 ^ 2 + fv j 2 ^ 2) / (4 * a)) * rexp (a * ‖x‖ ^ 2)
    rw [abs_exp,← exp_add,add_comm _ (a*_)]; /-> ⊢ rexp (vd j x) ≤ rexp (a * ‖x‖ ^ 2 + (fv j 0 ^ 2 + fv j 1 ^ 2 + fv j 2 ^ 2) / (4 * a)) -/ exact exp_le_exp.2 (lin3 h j x)⟩⟩
lemma fi1_e {a b : ℝ} (ha : 0<a) (hb : 0<b) (A i B j v) : ∫ t, exp (v*t)*(g1 a A i t*g1 b B j t)=fi1 a A i b B j v := by
  have := i1_spec (half_pos ha) hb (half_pos ha).le A B (A+v/a) i j
  --> this : (II fun x => rexp (-(a / 2) * (x - (A + v / a)) ^ 2) * g1 (a / 2) A i x * g1 b B j x) = i1 (a / 2) A i b B j (a / 2) (A + v / a)
  rw [fi1]
  --> ⊢ … = rexp (v * A + v ^ 2 / (2 * a)) * i1 (a / 2) A i b B j (a / 2) (A + v / a)
  first | rw [← this] | rw [this]
  --> ⊢ … = rexp (v * A + v ^ 2 / (2 * a)) * II fun x => rexp (-(a / 2) * (x - (A + v / a)) ^ 2) * g1 (a / 2) A i x * g1 b B j x
  have D : Dec fun x => exp (-(a/2)*(x-(A+v/a))^2)*g1 (a/2) A i x*g1 b B j x := by
    simpa [g1] using ((g1_dec (half_pos ha) (A+v/a) 0).mul (g1_dec (half_pos ha) A i)).mul (g1_dec hb B j)
  rw [D.II,← integral_const_mul]
  --> ⊢ … = ∫ (a_1 : ℝ), rexp (v * A + v ^ 2 / (2 * a)) * (rexp (-(a / 2) * (a_1 - (A + v / a)) ^ 2) * g1 (a / 2) A i a_1 * g1 b B j a_1)
  refine congrArg _ (funext fun t => ?_)
  --> t : ℝ
  --> ⊢ … = rexp (v * A + v ^ 2 / (2 * a)) * (rexp (-(a / 2) * (t - (A + v / a)) ^ 2) * g1 (a / 2) A i t * g1 b B j t)
  have e : exp (v*t)*exp (-a*(t-A)^2)=exp (v*A+v^2/(2*a))*exp (-(a/2)*(t-A)^2)*exp (-(a/2)*(t-(A+v/a))^2) := by
    simp only [← exp_add]; congr 1; field_simp; /-> ⊢ a * (v * t + -(a * (t - A) ^ 2)) * 2 = v * (a * A * 2 + v) + -(a ^ 2 * (t - A) ^ 2) + -(t * a - (a * A + v)) ^ 2 -/ ring
  simp only [g1]; /-> ⊢ rexp (v * t) * ((t - A) ^ i * rexp (-a * (t - A) ^ 2) * ((t - B) ^ j * rexp (-b * (t - B) ^ 2))) = rexp (v * A + v ^ 2 / (2 * a)) * (… * ((t - A) ^ i * rexp (-(a / 2) * (t - A) ^ 2)) * ((t - B) ^ j * rexp (-b * (t - B) ^ 2))) -/ linear_combination (t-A)^i*(t-B)^j*exp (-b*(t-B)^2)*e
lemma fS_e (j c d) : fS j c d=PV (fun x => fC j*exp (vd j x)) (ca c) (ca d) := by
  rw [PV_def,(Dec.tmul (vd_tm j) ((ca_h1 c).d0.mul (ca_h1 d).d0)).II]
  --> ⊢ fS j c d = ∫ (x : Space), fC j * rexp (vd j x) * (ca c x * ca d x)
  simp only [fS,prod_range_succ,prod_range_zero,one_mul,← fi1_e (sep _) (sep _)]
  --> ⊢ fC j * (((∫ (t : ℝ), rexp (fv j 0 * t) * (g1 (se (csh c)) (ax (sz (csh c)) 0) (cn c 0) t * g1 (se (csh d)) (ax (sz (csh d)) 0) (cn d 0) t)) * ∫ (t : ℝ), rexp (fv j 1 * t) * (g1 (se (csh c)) (ax (sz (csh c)) 1) (cn c 1) t * g1 (se (csh d)) (ax (sz (csh d)) 1) (cn d 1) t)) * ∫ (t : ℝ), rexp (fv j 2 * t) * (g1 (se (csh c)) (ax (sz (csh c)) 2) (cn c 2) t * g1 (se (csh d)) (ax (sz (csh d)) 2) (cn d 2) t)) = …
  rw [← p3_int,← integral_const_mul]
  --> ⊢ ∫ (a : Space), fC j * p3 (fun t => …) (fun t => …) (fun t => …) a = …
  refine congrArg _ (funext fun x => ?_)
  --> x : Space  ⊢ fC j * p3 … … … x = …
  simp only [ca,cg,p3,vd,exp_add]; ring
lemma farG (H : AH) {j} (hj : j<dim 16+dim 22) {y : Space} {S : Space → ℝ} (tS : Tm S)
    (eS : ∀ e, nS (dim 13+j) e=PV S (ca (ta e)) (ca (tb e))) (lS : ∀ x, GS 5 (‖x-y‖^2) ≤ S x) : EB (VE 5 y) (nEP (dim 13+j)) := by
  refine finE H 5 _ _ fun u hu => ?_
  --> u : Fn;  hu : H1 u
  --> ⊢ QF (dim 4) oY (cf u) ≤ ((AF 0 2) u) u + (AL - par 16) * (BK u) u - ((PV fun x => GS 5 (‖x - y‖ ^ 2)) u) u + lam (dim 13 + j) u
  obtain ⟨-,-,η,-,-,a0,-,-,g,-⟩ := ite1 H.n1
  --> η : 0 < par 26;  a0 : 0 ≤ nap 1;  g : ∀ i < gn 5, 0 ≤ gc 5 i ∧ 0 < gt 5 i
  have T := tmGS 5 (continuous_sub_right y)
  --> T : Tm fun x => GS 5 (‖x - y‖ ^ 2)
  have P := QF_ps (H.pf j hj) (cf u)
  --> P : 0 ≤ QF (dim 4) (fun i j_1 => nA 1 (dim 13 + j) i j_1) (cf u)
  rw [nA_e (S:=S) fun e => by simp [eS]] at P
  --> P : 0 ≤ QF (dim 4) (nK 1) (cf u) - QF (dim 4) oY (cf u) - nbe 1 * ((PV S) (ff u)) (ff u) + lam (dim 13 + j) u
  have M := mkk H (t:=1) (by omega) hu
  --> M : QF (dim 4) (nK 1) (cf u) + ∑ k ∈ range (dim 9 * (1 - 1)), nr k * ((BK (fxi k)) u - dot (dim 4) (cf u) (nC k)) ^ 2 ≤ ((AF 0 2) u) u + 2 * ng 1 1 * (BK (ff u)) u - ng 1 2 * (BK (ff u)) (ff u) + nap 1 * ∑ k ∈ range (dim 9), (BK (fxi k)) u ^ 2
  have B := mul_le_mul_of_nonneg_left (bessB H hu) a0
  --> B : nap 1 * ∑ k ∈ range (dim 9), (BK (fxi k)) u ^ 2 ≤ nap 1 * (BK u) u
  have S1 := oneS H.o (I:=3) (by omega) (by omega) y (hu.sm 1 (ff_h1 u))
  --> S1 : (QF (zn 3) (zL 3) fun q => (BK ((shf (-y)) (fmd q))) (u - 1 • ff u)) ≤ par (16 + 3) * (BK (u - 1 • ff u)) (u - 1 • ff u) + kk2 (3 + 2) * ((PV fun x => GS (vg 3) (‖x - y‖ ^ 2)) (u - 1 • ff u)) (u - 1 • ff u)
  rw [show zn 3=0 by simp [zn],QF,sum_range_zero] at S1
  --> S1 : 0 ≤ par (16 + 3) * (BK (u - 1 • ff u)) (u - 1 • ff u) + kk2 (3 + 2) * ((PV fun x => GS (vg 3) (‖x - y‖ ^ 2)) (u - 1 • ff u)) (u - 1 • ff u)
  have S2 : 0≤PV (fun x => GS 5 (‖x-y‖^2)) (u-nbe 1•ff u) (u-nbe 1•ff u) := by
    have d := (hu.sm (nbe 1) (ff_h1 u)).d0
    --> d : Dec (u - nbe 1 • ff u)
    rw [PV_def]; /-> ⊢ 0 ≤ II fun x => GS 5 (‖x - y‖ ^ 2) * ((u - nbe 1 • ff u) x * (u - nbe 1 • ff u) x) -/ exact (Dec.tmul T (d.mul d)).pos fun x => mul_nonneg (sum_nonneg fun i h => mul_nonneg (g i (mem_range.1 h)).1 (exp_pos _).le) (mul_self_nonneg _)
  have U : PV (fun x => GS 5 (‖x-y‖^2)) (ff u) (ff u) ≤ PV S (ff u) (ff u) := by
    have d := (ff_h1 u).d0
    --> d : Dec (ff u)
    rw [PV_def,PV_def]
    --> ⊢ (II fun x => GS 5 (‖x - y‖ ^ 2) * (ff u x * ff u x)) ≤ II fun x => S x * (ff u x * ff u x)
    exact II_mono (Dec.tmul T (d.mul d)) (Dec.tmul tS (d.mul d)) fun x => mul_le_mul_of_nonneg_right (lS x) (mul_self_nonneg _)
  have k : kk2 (3+2)=-1 ∧ vg 3=5 := by simp [kk2,vg]
  rw [k.1,k.2,bsq BK BK_comm] at S1
  --> S1 : 0 ≤ par (16 + 3) * ((BK u) u - 2 * 1 * (BK (ff u)) u + 1 ^ 2 * (BK (ff u)) (ff u)) + -1 * ((PV fun x => GS 5 (‖x - y‖ ^ 2)) (u - 1 • ff u)) (u - 1 • ff u)
  rw [bsq (PV _) fun _ _ => by rw [PV_comm]] at S1 S2
  --> S1 : 0 ≤ … + -1 * (((PV fun x => GS 5 (‖x - y‖ ^ 2)) u) u - 2 * 1 * ((PV fun x => GS 5 (‖x - y‖ ^ 2)) (ff u)) u + 1 ^ 2 * ((PV fun x => GS 5 (‖x - y‖ ^ 2)) (ff u)) (ff u))
  --> S2 : 0 ≤ ((PV fun x => GS 5 (‖x - y‖ ^ 2)) u) u - 2 * nbe 1 * ((PV fun x => GS 5 (‖x - y‖ ^ 2)) (ff u)) u + nbe 1 ^ 2 * ((PV fun x => GS 5 (‖x - y‖ ^ 2)) (ff u)) (ff u)
  generalize PV (fun x => GS 5 (‖x-y‖^2))=S at *
  --> tS : Tm S✝;  eS : ∀ (e : ℕ), nS (dim 13 + j) e = ((PV S✝) (ca (ta e))) (ca (tb e))
  --> lS : ∀ (x : Space), GS 5 (‖x - y‖ ^ 2) ≤ S✝ x
  --> P : 0 ≤ QF (dim 4) (nK 1) (cf u) - QF (dim 4) oY (cf u) - nbe 1 * ((PV S✝) (ff u)) (ff u) + lam (dim 13 + j) u
  --> S : BF;  S1 : 0 ≤ … + -1 * ((S u) u - 2 * 1 * (S (ff u)) u + 1 ^ 2 * (S (ff u)) (ff u))
  --> S2 : 0 ≤ (S u) u - 2 * nbe 1 * (S (ff u)) u + nbe 1 ^ 2 * (S (ff u)) (ff u)
  --> U : (S (ff u)) (ff u) ≤ ((PV S✝) (ff u)) (ff u)
  --> ⊢ QF (dim 4) oY (cf u) ≤ ((AF 0 2) u) u + (AL - par 16) * (BK u) u - (S u) u + lam (dim 13 + j) u
  have e := nbe_e (t:=1) η ((nbe 1+1)*S (ff u) (ff u)-2*S (ff u) u)
  --> e : par (15 + 11 * 1) * nbe 1 * ((nbe 1 + 1) * (S (ff u)) (ff u) - 2 * (S (ff u)) u) = (par (15 + 11 * 1) + 1) * ((nbe 1 + 1) * (S (ff u)) (ff u) - 2 * (S (ff u)) u)
  have a : nap 1*BK u u=(AL-par 16-ng 1 0)*BK u u := rfl
  have b : 0≤nbe 1 := add_nonneg zero_le_one (one_div_pos.2 η).le
  simp only [ng,one_ne_zero,if_false,Nat.sub_self,mul_zero,sum_range_zero,add_zero,mul_one,Nat.reduceAdd] at M S1 e a
  --> M : QF (dim 4) (nK 1) (cf u) ≤ ((AF 0 2) u) u + 2 * ((1 + par 26) * par 19) * (BK (ff u)) u - (1 + par 26) * par 19 * (BK (ff u)) (ff u) + …
  --> S1 : 0 ≤ par 19 * ((BK u) u - 2 * (BK (ff u)) u + 1 ^ 2 * (BK (ff u)) (ff u)) + -1 * ((S u) u - 2 * (S (ff u)) u + 1 ^ 2 * (S (ff u)) (ff u))
  --> e : par 26 * nbe 1 * … = (par 26 + 1) * …
  --> a : nap 1 * (BK u) u = (AL - par 16 - (1 + par 26) * par 19) * (BK u) u
  linarith [mul_le_mul_of_nonneg_left S1 η.le,mul_le_mul_of_nonneg_left S2 η.le,mul_le_mul_of_nonneg_left U b]
lemma jens {x z h a b w} (c : CC x z h a b w) {t : ℝ} (t0 : 0≤t) (X Y Z : ℝ) :
    exp (-t*((X-a)^2+Y^2+(Z-b)^2)) ≤ exp (t*h^2/2)*∑ e∈range 4, w e*exp (-t*((X-(x+h*(e%2:ℕ)))^2+Y^2+(Z-(z+h*(e/2:ℕ)))^2)) := by
  have m : ∑ e∈range 4, w e*((X-(x+h*(e%2:ℕ)))^2+Y^2+(Z-(z+h*(e/2:ℕ)))^2) ≤ (X-a)^2+Y^2+(Z-b)^2+h^2/2 := by
    have p := c.ln 1 0
    --> p : ∑ e ∈ range 4, w e * (1 * (x + h * ↑(e % 2)) + 0 * (z + h * ↑(e / 2))) = 1 * a + 0 * b
    have q := c.ln 0 1
    --> q : ∑ e ∈ range 4, w e * (0 * (x + h * ↑(e % 2)) + 1 * (z + h * ↑(e / 2))) = 0 * a + 1 * b
    have o := c.wt.2
    --> o : ∑ e ∈ range 4, w e = 1
    norm_num [sum_range_succ] at p q o ⊢
    --> p : w 0 * x + w 1 * (x + h) + w 2 * x + w 3 * (x + h) = a
    --> q : w 0 * z + w 1 * z + w 2 * (z + h) + w 3 * (z + h) = b;  o : w 0 + w 1 + w 2 + w 3 = 1
    --> ⊢ w 0 * ((X - x) ^ 2 + Y ^ 2 + (Z - z) ^ 2) + w 1 * ((X - (x + h)) ^ 2 + Y ^ 2 + (Z - z) ^ 2) + w 2 * ((X - x) ^ 2 + Y ^ 2 + (Z - (z + h)) ^ 2) + w 3 * ((X - (x + h)) ^ 2 + Y ^ 2 + (Z - (z + h)) ^ 2) ≤ …
    have e : w 0=1-w 1-w 2-w 3 := by linarith
    rw [← p,← q,e]
    --> ⊢ (1 - w 1 - w 2 - w 3) * ((X - x) ^ 2 + Y ^ 2 + (Z - z) ^ 2) + … + … + … ≤ (X - ((1 - w 1 - w 2 - w 3) * x + w 1 * (x + h) + w 2 * x + w 3 * (x + h))) ^ 2 + Y ^ 2 + (Z - ((1 - w 1 - w 2 - w 3) * z + w 1 * z + w 2 * (z + h) + w 3 * (z + h))) ^ 2 + h ^ 2 / 2
    linarith [sq_nonneg (h*(w 1+w 3-1/2)),sq_nonneg (h*(w 2+w 3-1/2))]
  have J := convexOn_exp.map_sum_le (t:=range 4) (w:=w) (p:=fun e => -t*((X-(x+h*(e%2:ℕ)))^2+Y^2+(Z-(z+h*(e/2:ℕ)))^2)) (fun e _ => c.wt.1 e) c.wt.2 (fun _ _ => trivial)
  --> J : rexp (∑ i ∈ range 4, w i • (-t * ((X - (x + h * ↑(i % 2))) ^ 2 + Y ^ 2 + (Z - (z + h * ↑(i / 2))) ^ 2))) ≤ ∑ i ∈ range 4, w i • rexp (-t * ((X - (x + h * ↑(i % 2))) ^ 2 + Y ^ 2 + (Z - (z + h * ↑(i / 2))) ^ 2))
  refine le_trans ?_ (mul_le_mul_of_nonneg_left J (exp_pos _).le)
  --> ⊢ … ≤ rexp (t * h ^ 2 / 2) * rexp (∑ i ∈ range 4, w i • (-t * ((X - (x + h * ↑(i % 2))) ^ 2 + Y ^ 2 + (Z - (z + h * ↑(i / 2))) ^ 2)))
  rw [← exp_add,exp_le_exp]
  --> ⊢ -t * ((X - a) ^ 2 + Y ^ 2 + (Z - b) ^ 2) ≤ t * h ^ 2 / 2 + ∑ i ∈ range 4, …
  simp only [smul_eq_mul,mul_left_comm (w _) (-t),← mul_sum]
  --> ⊢ … ≤ t * h ^ 2 / 2 + -t * ∑ i ∈ range 4, w i * …
  linarith [mul_le_mul_of_nonneg_left m t0]
lemma far (H : AH) {j} (hj : j<dim 16) {y : Space} (hy : fO j≤vd j y) : EB (VE 5 y) (nEP (dim 13+j)) := by
  obtain ⟨-,-,-,-,-,-,-,-,g,-⟩ := ite1 H.n1
  --> g : ∀ i < gn 5, 0 ≤ gc 5 i ∧ 0 < gt 5 i
  refine farG H (by omega) (vd_tm j) (fun e => by simp [nS,fS_e,hj]) fun x => ?_
  --> x : Space  ⊢ GS 5 (‖x - y‖ ^ 2) ≤ fC j * rexp (vd j x)
  rw [fC,sum_mul]
  --> ⊢ GS 5 (‖x - y‖ ^ 2) ≤ ∑ i ∈ range (gn 5), gc 5 i * rexp ((fv j 0 ^ 2 + fv j 1 ^ 2 + fv j 2 ^ 2) / (4 * gt 5 i) - fO j) * rexp (vd j x)
  refine sum_le_sum fun i h => ?_
  --> i : ℕ;  h : i ∈ range (gn 5)  ⊢ gc 5 i * rexp (-gt 5 i * ‖x - y‖ ^ 2) ≤ …
  obtain ⟨c,t⟩ := g i (mem_range.1 h)
  --> c : 0 ≤ gc 5 i;  t : 0 < gt 5 i
  rw [mul_assoc,← exp_add]
  --> ⊢ … ≤ gc 5 i * rexp (… - fO j + vd j x)
  have : vd j (y-x)=vd j y-vd j x := by simp only [vd,PiLp.sub_apply]; /-> ⊢ fv j 0 * (y.ofLp 0 - x.ofLp 0) + fv j 1 * (y.ofLp 1 - x.ofLp 1) + fv j 2 * (y.ofLp 2 - x.ofLp 2) = fv j 0 * y.ofLp 0 + fv j 1 * y.ofLp 1 + fv j 2 * y.ofLp 2 - (fv j 0 * x.ofLp 0 + fv j 1 * x.ofLp 1 + fv j 2 * x.ofLp 2) -/ ring
  exact mul_le_mul_of_nonneg_left (exp_le_exp.2 (by rw [norm_sub_rev]; linarith [lin3 t j (y-x)])) c
def bld (b : ℕ) (x : Space) := (x 0-blc b 0)^2+(x 1-blc b 1)^2+(x 2-blc b 2)^2
def blF (b : ℕ) (x : Space) := ∑ i ∈ range (gn 5), blC b i*exp (-bls b i*bld b x)
lemma bls0 {i} (h : 0<gt 5 i) (b) : 0<bls b i := by unfold bls; /-> ⊢ 0 < gt 5 i * rexp (blt b i) / (gt 5 i + rexp (blt b i)) -/ positivity
lemma bl_le {s a : ℝ} (h : 0<s) (ha : 0<a) (b x) : |exp (-s*bld b x)| ≤ exp (a*‖x‖^2) := by
  have : 0≤ s*bld b x+a*‖x‖^2 := by unfold bld; /-> ⊢ 0 ≤ s * ((x.ofLp 0 - blc b 0) ^ 2 + (x.ofLp 1 - blc b 1) ^ 2 + (x.ofLp 2 - blc b 2) ^ 2) + a * ‖x‖ ^ 2 -/ positivity
  rw [abs_exp]; /-> ⊢ rexp (-s * bld b x) ≤ rexp (a * ‖x‖ ^ 2) -/ exact exp_le_exp.2 (by linarith)
lemma bl_tm {s : ℝ} (h : 0<s) (b) (c : ℝ) : Tm fun x => c*exp (-s*bld b x) :=
  (Po.c _).tm.mul ⟨by unfold bld; fun_prop,fun a ha => ⟨1,fun x => by rw [one_mul]; /-> ⊢ |(fun x => rexp (-s * bld b x)) x| ≤ rexp (a * ‖x‖ ^ 2) -/ exact bl_le h ha b x⟩⟩
lemma blF_tm (g : ∀ i ∈ range (gn 5), 0<gt 5 i) (b) : Tm (blF b) :=
  ⟨by unfold blF bld; fun_prop,fun a ha => ⟨∑ i ∈ range (gn 5), |blC b i|,fun x => by
    --> ⊢ |blF b x| ≤ (∑ i ∈ range (gn 5), |blC b i|) * rexp (a * ‖x‖ ^ 2)
    rw [sum_mul]
    --> ⊢ |blF b x| ≤ ∑ i ∈ range (gn 5), |blC b i| * rexp (a * ‖x‖ ^ 2)
    refine (abs_sum_le_sum_abs _ _).trans (sum_le_sum fun i h => ?_)
    --> i : ℕ;  h : i ∈ range (gn 5)
    --> ⊢ |blC b i * rexp (-bls b i * bld b x)| ≤ |blC b i| * rexp (a * ‖x‖ ^ 2)
    rw [abs_mul]
    --> ⊢ |blC b i| * |rexp (-bls b i * bld b x)| ≤ |blC b i| * rexp (a * ‖x‖ ^ 2)
    exact mul_le_mul_of_nonneg_left (bl_le (bls0 (g i h) b) ha b x) (abs_nonneg _)⟩⟩
lemma bi1_e {a b s : ℝ} (ha : 0<a) (hb : 0<b) (hs : 0<s) (A i B j C) : ∫ t, exp (-s*(t-C)^2)*g1 a A i t*g1 b B j t=i1 a A i b B j s C := by
  have D : Dec fun x => exp (-s*(x-C)^2)*g1 a A i x*g1 b B j x := by
    simpa [g1] using ((g1_dec hs C 0).mul (g1_dec ha A i)).mul (g1_dec hb B j)
  rw [← i1_spec ha hb hs.le,D.II]
lemma blS_e (g : ∀ i ∈ range (gn 5), 0<gt 5 i) (b c d) : blS b c d=PV (blF b) (ca c) (ca d) := by
  have D := (ca_h1 c).d0.mul (ca_h1 d).d0
  --> D : Dec fun x => ca c x * ca d x
  rw [PV_def,(Dec.tmul (blF_tm g b) D).II]
  --> ⊢ blS b c d = ∫ (x : Space), blF b x * (ca c x * ca d x)
  simp only [blF,sum_mul]
  --> ⊢ blS b c d = ∫ (x : Space), ∑ i ∈ range (gn 5), blC b i * rexp (-bls b i * bld b x) * (ca c x * ca d x)
  rw [integral_finset_sum _ fun i h => (Dec.tmul (bl_tm (bls0 (g i h) b) b (blC b i)) D).int]
  --> ⊢ blS b c d = ∑ i ∈ range (gn 5), ∫ (a : Space), blC b i * rexp (-bls b i * bld b a) * (ca c a * ca d a)
  refine sum_congr rfl fun i h => ?_
  --> i : ℕ;  h : i ∈ range (gn 5)
  --> ⊢ blC b i * ∏ k ∈ range 3, i1 (se (csh c)) (ax (sz (csh c)) k) (cn c k) (se (csh d)) (ax (sz (csh d)) k) (cn d k) (bls b i) (blc b k) = …
  simp only [prod_range_succ,prod_range_zero,one_mul,← bi1_e (sep _) (sep _) (bls0 (g i h) b)]
  rw [← p3_int,← integral_const_mul]
  refine congrArg _ (funext fun x => ?_)
  --> x : Space  ⊢ (long)
  simp only [ca,cg,p3,bld,mul_add,exp_add]; ring
lemma farB (H : AH) {b} (hb : b<dim 22) {y : Space} (hy : bld b y≤blr b) : EB (VE 5 y) (nEP (dim 13+(dim 16+b))) := by
  obtain ⟨-,-,-,-,-,-,-,-,g,-⟩ := ite1 H.n1
  --> g : ∀ i < gn 5, 0 ≤ gc 5 i ∧ 0 < gt 5 i
  have g' (i) (h : i ∈ range (gn 5)) := (g i (mem_range.1 h)).2
  --> g' : ∀ i ∈ range (gn 5), 0 < gt 5 i
  refine farG H (by omega) (blF_tm g' b) (fun e => by simp [nS,blS_e g']) fun x => sum_le_sum fun i h => ?_
  --> x : Space;  i : ℕ;  h : i ∈ range (gn 5)
  --> ⊢ gc 5 i * rexp (-gt 5 i * ‖x - y‖ ^ 2) ≤ blC b i * rexp (-bls b i * bld b x)
  obtain ⟨c,t⟩ := g i (mem_range.1 h)
  --> c : 0 ≤ gc 5 i;  t : 0 < gt 5 i
  rw [blC,mul_assoc,← exp_add]
  --> ⊢ gc 5 i * rexp (-gt 5 i * ‖x - y‖ ^ 2) ≤ gc 5 i * rexp (rexp (blt b i) * blr b + -bls b i * bld b x)
  have τ := exp_pos (blt b i)
  --> τ : 0 < rexp (blt b i)
  have K (k l) : bls b i*(x k-blc b l)^2 ≤ gt 5 i*(x k-y k)^2+exp (blt b i)*(y k-blc b l)^2 := by
    rw [bls,div_mul_eq_mul_div,div_le_iff₀ (by positivity)]
    --> ⊢ gt 5 i * rexp (blt b i) * (x.ofLp k - blc b l) ^ 2 ≤ (gt 5 i * (x.ofLp k - y.ofLp k) ^ 2 + …) * (gt 5 i + rexp (blt b i))
    linarith [sq_nonneg (gt 5 i*(x k-y k)-exp (blt b i)*(y k-blc b l))]
  have m := mul_le_mul_of_nonneg_left hy τ.le
  --> m : rexp (blt b i) * bld b y ≤ rexp (blt b i) * blr b
  refine mul_le_mul_of_nonneg_left (exp_le_exp.2 ?_) c
  --> ⊢ -gt 5 i * ‖x - y‖ ^ 2 ≤ rexp (blt b i) * blr b + -bls b i * bld b x
  simp only [bld,nsq3,PiLp.sub_apply] at m ⊢
  --> m : rexp (blt b i) * ((y.ofLp 0 - blc b 0) ^ 2 + (y.ofLp 1 - blc b 1) ^ 2 + (y.ofLp 2 - blc b 2) ^ 2) ≤ rexp (blt b i) * blr b
  --> ⊢ -gt 5 i * ((x.ofLp 0 - y.ofLp 0) ^ 2 + (x.ofLp 1 - y.ofLp 1) ^ 2 + (x.ofLp 2 - y.ofLp 2) ^ 2) ≤ rexp (blt b i) * blr b + -bls b i * ((x.ofLp 0 - blc b 0) ^ 2 + (x.ofLp 1 - blc b 1) ^ 2 + (x.ofLp 2 - blc b 2) ^ 2)
  linarith [K 0 0,K 1 1,K 2 2]
lemma bldd_le {x a : ℝ} (h0 : x≤a) (h1 : a≤x+par 27) (b k) : (a-blc b k)^2≤bldd b k x := by
  rw [bldd]; /-> ⊢ (a - blc b k) ^ 2 ≤ (|x + par 27 / 2 - blc b k| + par 27 / 2) ^ 2 -/ exact sq_le_sq' (by linarith [neg_abs_le (x+par 27/2-blc b k)]) (by linarith [le_abs_self (x+par 27/2-blc b k)])
lemma net (H : AH) (y : Space) : ∃ m<2, EB (VE (4+m) y) (par 29-PC m-VP m y) := by
  obtain ⟨n6,g6,F,C⟩ := ite1 H.n2
  --> n6 : gn 6 = gn 4
  --> g6 : ∀ i < gn 4, gtd 6 i = gtd 4 i ∧ 0 ≤ gc 4 i ∧ gc 4 i * rexp (gt 4 i * par 27 ^ 2 / 2) ≤ gc 6 i
  --> F : ∀ j < dim 16 + dim 22, par 29 - PC 1 - (par 25 - kk0 6) ≤ nEP (dim 13 + j)
  let y' : Space := !₂[rho y,0,y 2]
  have a0 : 0≤rho y := sqrt_nonneg _
  have n : ‖y'‖=‖y‖ := by
    rw [← sq_eq_sq₀ (norm_nonneg _) (norm_nonneg _),nsq3,nsq3]; /-> ⊢ y'.ofLp 0 ^ 2 + y'.ofLp 1 ^ 2 + y'.ofLp 2 ^ 2 = y.ofLp 0 ^ 2 + y.ofLp 1 ^ 2 + y.ofLp 2 ^ 2 -/ simpa [y',rq] using rho_rq 0 y
  have key (f : Far (rho y) (y 2)) (j) (E : EB (VE 5 y') (nEP (dim 13+j))) (hj : j<dim 16+dim 22) : ∃ m<2, EB (VE (4+m) y) (par 29-PC m-VP m y) := by
    have Q := (quad3 H.o.x H.o.q (I:=4) (by omega) y fun _ => f)
    --> Q : -kk1 (4 + 2) ≤ ∑ w ∈ range (xn 4), -xa 4 w * gz (2 * xt 4 w) (xz 4 w) y ∧ par (21 + 4) - kk0 (4 + 2) ≤ ∑ w ∈ range (xn 4), (xc 4 w - xb 4 w * rq (xz 4 w) y) * gz (2 * xt 4 w) (xz 4 w) y + kk2 (4 + 2) * UV 4 y
    refine ⟨1,by omega,EB_rot n rfl (E.mono ?_)⟩
    --> ⊢ par 29 - PC 1 - VP 1 y ≤ nEP (dim 13 + j)
    have g := (ite1 H.n1).2.2.2.2.2.2.2.1
    --> g : ∀ a < 4, gn (8 + a) = gn 8 ∧ gn (16 + a) = gn 16
    have U : UV 4 y=VP 1 y := by
      rw [UV_e]; /-> ⊢ ∑ a ∈ range (if 4 % 4 = 0 then 4 else 1), ∑ i ∈ range (gn (vg 4)), gc (vg 4 + a) i * rexp (-gt (vg 4 + a) i * rq (if 4 % 4 = 0 then RN a else 0) y) = VP 1 y -/ exact sum_congr rfl fun a h => by rw [GS,show 12+4*1+a=16+a by omega,(g a (mem_range.1 h)).2,NP_rq]; /-> a : ℕ;  h : a ∈ range 4  ⊢ … = ∑ i ∈ range (gn 16), gc (16 + a) i * rexp (-gt (16 + a) i * rq (RN a) y) -/ rfl
    have Q := Q.2
    --> Q : par (21 + 4) - kk0 (4 + 2) ≤ ∑ w ∈ range (xn 4), (xc 4 w - xb 4 w * rq (xz 4 w) y) * gz (2 * xt 4 w) (xz 4 w) y + kk2 (4 + 2) * UV 4 y
    rw [(ite1 H.n3).1,U,show kk2 (4+2)=1 by simp [kk2],sum_range_zero] at Q
    --> Q : par (21 + 4) - kk0 (4 + 2) ≤ 0 + 1 * VP 1 y
    simp only [Nat.reduceAdd] at Q
    --> Q : par 25 - kk0 6 ≤ 0 + 1 * VP 1 y
    linarith [F j hj]
  by_cases f : ∃ j<dim 16, fO j<fv j 0*rho y+fv j 2*y 2
  --> f : ∃ j < dim 16, fO j < fv j 0 * rho y + fv j 2 * y.ofLp 2
  · obtain ⟨j,hj,l⟩ := f
    --> j : ℕ;  hj : j < dim 16;  l : fO j < fv j 0 * rho y + fv j 2 * y.ofLp 2
    exact key ⟨j,hj,by rw [fO] at l; linarith [sq_nonneg (fOd j)]⟩ j (far H hj (y:=y') (by simpa [vd,y'] using l.le)) (by omega)
  --> f : ¬∃ j < dim 16, fO j < fv j 0 * rho y + fv j 2 * y.ofLp 2
  obtain ⟨-,d,v0,v1,v2,p0,p1,p2,r0,r1,r2⟩ := ite1 H.n3
  --> d : 2 < dim 16;  v0 : fv 0 2 = 0;  v1 : fv 1 0 = 0;  v2 : fv 2 0 = 0;  p0 : 0 < fv 0 0
  --> p1 : 0 < fv 1 2;  p2 : fv 2 2 < 0;  r0 : fO 0 < fv 0 0 * (par 27 * ↑(dim 17))
  --> r1 : fO 1 < fv 1 2 * (par 27 * ↑(dim 18) + par 28);  r2 : fO 2 < fv 2 2 * par 28
  have N (j) (h : j<dim 16) : fv j 0*rho y+fv j 2*y 2≤fO j := not_lt.1 fun l => f ⟨j,h,l⟩
  have N0 := N 0 (by omega)
  --> N0 : fv 0 0 * rho y + fv 0 2 * y.ofLp 2 ≤ fO 0
  have N1 := N 1 (by omega)
  --> N1 : fv 1 0 * rho y + fv 1 2 * y.ofLp 2 ≤ fO 1
  have N2 := N 2 d
  --> N2 : fv 2 0 * rho y + fv 2 2 * y.ofLp 2 ≤ fO 2
  rw [v0] at N0; rw [v1] at N1; rw [v2] at N2
  --> N0 : fv 0 0 * rho y + 0 * y.ofLp 2 ≤ fO 0;  N1 : 0 * rho y + fv 1 2 * y.ofLp 2 ≤ fO 1
  --> N2 : 0 * rho y + fv 2 2 * y.ofLp 2 ≤ fO 2
  obtain ⟨i,hi,i0,i1⟩ := ivt (fun i => par 27*i) (r:=rho y) (n:=dim 17) (by simpa) (lt_of_mul_lt_mul_left (by linarith) p0.le)
  --> i : ℕ;  hi : i < dim 17;  i0 : par 27 * ↑i ≤ rho y;  i1 : rho y ≤ par 27 * ↑(i + 1)
  obtain ⟨j,hj,j0,j1⟩ := ivt (fun j => par 27*j+par 28) (r:=y 2) (n:=dim 18) (le_of_mul_le_mul_left (by push_cast; linarith) (neg_pos.2 p2)) (lt_of_mul_lt_mul_left (by linarith) p1.le)
  --> j : ℕ;  hj : j < dim 18;  j0 : par 27 * ↑j + par 28 ≤ y.ofLp 2
  --> j1 : y.ofLp 2 ≤ par 27 * ↑(j + 1) + par 28
  push_cast at i1 j1
  --> i1 : rho y ≤ par 27 * (↑i + 1);  j1 : y.ofLp 2 ≤ par 27 * (↑j + 1) + par 28
  obtain ⟨w,c⟩ := Inc.cc (x:=par 27*i) (z:=par 27*j+par 28) (h:=par 27) (a:=rho y) (b:=y 2) ⟨i0,by linarith,j0,by linarith⟩
  --> w : ℕ → ℝ;  c : CC (par 27 * ↑i) (par 27 * ↑j + par 28) (par 27) (rho y) (y.ofLp 2) w
  rcases C i hi j hj with ⟨hb,s,r,o⟩|⟨s,o⟩|o
  --> hb : nbl i j < dim 22;  s : nfar i j < dim 16
  --> r : bldd (nbl i j) 0 (par 27 * ↑i) + blc (nbl i j) 1 ^ 2 + bldd (nbl i j) 2 (par 27 * ↑j + par 28) ≤ blr (nbl i j)
  --> o : ∀ e < 4, fR (nfar i j) + par 30 ≤ fdot (nfar i j) (par 27 * ↑i) (par 27 * ↑j + par 28) (par 27) e
  · have m := c.wt.le (L:=fun _ => fR (nfar i j)+par 30) o
    --> m : ∑ e ∈ range 4, w e * (fR (nfar i j) + par 30) ≤ ∑ e ∈ range 4, w e * fdot (nfar i j) (par 27 * ↑i) (par 27 * ↑j + par 28) (par 27) e
    rw [← sum_mul,c.wt.2] at m
    --> m : 1 * (fR (nfar i j) + par 30) ≤ …
    simp only [fdot] at m
    --> m : 1 * (fR (nfar i j) + par 30) ≤ ∑ e ∈ range 4, w e * (fv (nfar i j) 0 * (par 27 * ↑i + par 27 * ↑(e % 2)) + fv (nfar i j) 2 * (par 27 * ↑j + par 28 + par 27 * ↑(e / 2)))
    refine key ⟨_,s,by linarith [c.ln (fv (nfar i j) 0) (fv (nfar i j) 2),(ite1 H.n1).2.2.2.1]⟩ _ (farB H hb ?_) (by omega)
    --> ⊢ bld (nbl i j) y' ≤ blr (nbl i j)
    have e : bld (nbl i j) y'=(rho y-blc (nbl i j) 0)^2+blc (nbl i j) 1^2+(y 2-blc (nbl i j) 2)^2 := by simp [bld,y']
    linarith [bldd_le (x:=par 27*i) (a:=rho y) i0 (by linarith) (nbl i j) 0,bldd_le (x:=par 27*j+par 28) (a:=y 2) j0 (by linarith) (nbl i j) 2]
  --> s : nfar i j < dim 16
  --> o : ∀ e < 4, fO (nfar i j) + par 30 ≤ fdot (nfar i j) (par 27 * ↑i) (par 27 * ↑j + par 28) (par 27) e
  · have m := c.wt.le (L:=fun _ => fO (nfar i j)+par 30) o
    --> m : ∑ e ∈ range 4, w e * (fO (nfar i j) + par 30) ≤ ∑ e ∈ range 4, w e * fdot (nfar i j) (par 27 * ↑i) (par 27 * ↑j + par 28) (par 27) e
    rw [← sum_mul,c.wt.2] at m
    --> m : 1 * (fO (nfar i j) + par 30) ≤ …
    simp only [fdot] at m
    --> m : 1 * (fO (nfar i j) + par 30) ≤ ∑ e ∈ range 4, w e * (fv (nfar i j) 0 * (par 27 * ↑i + par 27 * ↑(e % 2)) + fv (nfar i j) 2 * (par 27 * ↑j + par 28 + par 27 * ↑(e / 2)))
    linarith [c.ln (fv (nfar i j) 0) (fv (nfar i j) 2),N _ s,(ite1 H.n1).2.2.2.1]
  --> o : ∀ e < 4, ncor i j e (npt (i + e % 2) (j + e / 2)) = 1
  obtain ⟨P,o⟩ : ∃ P : ℕ → ℕ, ∀ e<4, ncor i j e (P e)=1 := ⟨_,o⟩
  have O (e h) := ite1 (o e h)
  --> O : ∀ e < 4, P e < dim 13 ∧ gi (pg (P e) 0) = i + e % 2 ∧ gi (pg (P e) 1) = 0 ∧ gi (pg (P e) 2) = j + e / 2 ∧ par 29 - PC 0 ≤ nEP (P e) + ∑ a ∈ range 4, ∑ k ∈ range (gn (12 + a)), cterm (par 27 * ↑i) (par 27 * ↑j + par 28) (par 27) e (gc (12 + a) k) (gt (12 + a) k) (RN a)
  refine ⟨0,by omega,EB_rot n rfl ((EB_avg (W:=fun e => VE 6 (yp (P e))) (w:=w) (E:=fun e => nEP (P e)) (VE_c _ y') (fun _ => VE_c _ _) (fun e _ => c.wt.1 e) c.wt.2 (fun x => ?_) fun e h => near H (O e h).1).mono ?_)⟩
  --> x : Space  ⊢ ∑ e ∈ range 4, w e * VE 6 (yp (P e)) x ≤ VE (4 + 0) y' x
  · simp only [VE,mul_sub,sum_sub_distrib]
    --> ⊢ ∑ x_1 ∈ range 4, w x_1 * ∑ a ∈ range 4, GS (8 + a) (‖x - NP a‖ ^ 2) - ∑ x_1 ∈ range 4, w x_1 * GS 6 (‖x - yp (P x_1)‖ ^ 2) ≤ ∑ a ∈ range 4, GS (8 + a) (‖x - NP a‖ ^ 2) - GS (4 + 0) (‖x - y'‖ ^ 2)
    rw [← sum_mul,c.wt.2,one_mul,sub_le_sub_iff_left]
    --> ⊢ GS (4 + 0) (‖x - y'‖ ^ 2) ≤ ∑ x_1 ∈ range 4, w x_1 * GS 6 (‖x - yp (P x_1)‖ ^ 2)
    simp only [GS,mul_sum,add_zero,n6]
    --> ⊢ ∑ x_1 ∈ range (gn 4), gc 4 x_1 * rexp (-gt 4 x_1 * ‖x - y'‖ ^ 2) ≤ ∑ x_1 ∈ range 4, ∑ i ∈ range (gn 4), w x_1 * (gc 6 i * rexp (-gt 6 i * ‖x - yp (P x_1)‖ ^ 2))
    rw [sum_comm]
    --> ⊢ … ≤ ∑ y ∈ range (gn 4), ∑ x_1 ∈ range 4, w x_1 * (gc 6 y * rexp (-gt 6 y * ‖x - yp (P x_1)‖ ^ 2))
    refine sum_le_sum fun k hk => ?_
    --> k : ℕ;  hk : k ∈ range (gn 4)
    --> ⊢ gc 4 k * rexp (-gt 4 k * ‖x - y'‖ ^ 2) ≤ ∑ x_1 ∈ range 4, w x_1 * (gc 6 k * rexp (-gt 6 k * ‖x - yp (P x_1)‖ ^ 2))
    obtain ⟨t,c0,c1⟩ := g6 k (mem_range.1 hk)
    --> t : gtd 6 k = gtd 4 k;  c0 : 0 ≤ gc 4 k;  c1 : gc 4 k * rexp (gt 4 k * par 27 ^ 2 / 2) ≤ gc 6 k
    have J : exp (-gt 4 k*‖x-y'‖^2) ≤ exp (gt 4 k*par 27^2/2)*∑ e∈range 4, w e*exp (-gt 6 k*‖x-yp (P e)‖^2) := by
      refine le_trans (le_of_eq (by rw [nsq3]; simp [y'])) ((jens c (show 0≤gt 4 k from abs_nonneg _) (x 0) (x 1) (x 2)).trans_eq (congrArg _ (sum_congr rfl fun e h => ?_)))
      --> e : ℕ;  h : e ∈ range 4
      --> ⊢ w e * rexp (-gt 4 k * ((x.ofLp 0 - (par 27 * ↑i + par 27 * ↑(e % 2))) ^ 2 + x.ofLp 1 ^ 2 + (x.ofLp 2 - (par 27 * ↑j + par 28 + par 27 * ↑(e / 2))) ^ 2)) = …
      obtain ⟨hp,g0,g1,g2,-⟩ := O e (mem_range.1 h)
      --> hp : P e < dim 13;  g0 : gi (pg (P e) 0) = i + e % 2;  g1 : gi (pg (P e) 1) = 0
      --> g2 : gi (pg (P e) 2) = j + e / 2
      have q (C) : pt C 0=C 0 ∧ pt C 1=C 1 ∧ pt C 2=C 2 := ⟨rfl,rfl,rfl⟩
      rw [nsq3,show gt 6 k=gt 4 k by simp only [gt,t]]
      --> ⊢ … = w e * rexp (-gt 4 k * ((x - yp (P e)).ofLp 0 ^ 2 + (x - yp (P e)).ofLp 1 ^ 2 + (x - yp (P e)).ofLp 2 ^ 2))
      simp only [PiLp.sub_apply,yp,q,gv,g0,g1,g2,gk_e H hp,Nat.cast_add,Nat.cast_zero,if_true,Nat.reduceEqDiff,if_false]
      --> ⊢ … = w e * rexp (-gt 4 k * ((x.ofLp 0 - (par 27 * (↑i + ↑(e % 2)) + 0)) ^ 2 + (x.ofLp 1 - (par 27 * 0 + 0)) ^ 2 + (x.ofLp 2 - (par 27 * (↑j + ↑(e / 2)) + par 28)) ^ 2))
      congr 3; /-> ⊢ (x.ofLp 0 - (par 27 * ↑i + par 27 * ↑(e % 2))) ^ 2 + x.ofLp 1 ^ 2 + (x.ofLp 2 - (par 27 * ↑j + par 28 + par 27 * ↑(e / 2))) ^ 2 = (x.ofLp 0 - (par 27 * (↑i + ↑(e % 2)) + 0)) ^ 2 + (x.ofLp 1 - (par 27 * 0 + 0)) ^ 2 + (x.ofLp 2 - (par 27 * (↑j + ↑(e / 2)) + par 28)) ^ 2 -/ ring
    simp only [mul_left_comm (w _) (gc 6 k),← mul_sum]
    --> ⊢ gc 4 k * rexp (-gt 4 k * ‖x - y'‖ ^ 2) ≤ gc 6 k * ∑ i ∈ range 4, w i * rexp (-gt 6 k * ‖x - yp (P i)‖ ^ 2)
    refine (mul_le_mul_of_nonneg_left J c0).trans ?_
    --> ⊢ gc 4 k * (rexp (gt 4 k * par 27 ^ 2 / 2) * ∑ e ∈ range 4, w e * rexp (-gt 6 k * ‖x - yp (P e)‖ ^ 2)) ≤ …
    rw [← mul_assoc]
    --> ⊢ gc 4 k * rexp (gt 4 k * par 27 ^ 2 / 2) * … ≤ …
    exact mul_le_mul_of_nonneg_right c1 (sum_nonneg fun e _ => mul_nonneg (c.wt.1 e) (exp_pos _).le)
  --> ⊢ par 29 - PC 0 - VP 0 y ≤ ∑ e ∈ range 4, w e * nEP (P e)
  have G := Gd.sum (m:=4) (L:=fun e a => ∑ k∈range (gn (12+a)), cterm (par 27*i) (par 27*j+par 28) (par 27) e (gc (12+a) k) (gt (12+a) k) (RN a)) fun a _ =>
    Gd.sum (L:=fun e k => cterm (par 27*i) (par 27*j+par 28) (par 27) e (gc (12+a) k) (gt (12+a) k) (RN a)) fun k _ => c.tm (gc (12+a) k) (gt (12+a) k) (RN a) (abs_nonneg _)
  --> G : Gd 4 w (fun e => ∑ i_1 ∈ range 4, ∑ k ∈ range (gn (12 + i_1)), cterm (par 27 * ↑i) (par 27 * ↑j + par 28) (par 27) e (gc (12 + i_1) k) (gt (12 + i_1) k) (RN i_1)) (∑ i ∈ range 4, ∑ i_1 ∈ range (gn (12 + i)), gc (12 + i) i_1 * rexp (-gt (12 + i) i_1 * (rho y ^ 2 + (y.ofLp 2 - RN i) ^ 2)))
  have m := c.wt.le (L:=fun _ => par 29-PC 0) fun e h => (O e h).2.2.2.2
  --> m : ∑ e ∈ range 4, w e * (par 29 - PC 0) ≤ ∑ e ∈ range 4, w e * (nEP (P e) + ∑ a ∈ range 4, ∑ k ∈ range (gn (12 + a)), cterm (par 27 * ↑i) (par 27 * ↑j + par 28) (par 27) e (gc (12 + a) k) (gt (12 + a) k) (RN a))
  rw [← sum_mul,c.wt.2] at m
  --> m : 1 * (par 29 - PC 0) ≤ …
  simp only [mul_add (w _),sum_add_distrib] at m
  --> m : 1 * (par 29 - PC 0) ≤ ∑ x ∈ range 4, w x * nEP (P x) + ∑ x ∈ range 4, w x * ∑ a ∈ range 4, ∑ k ∈ range (gn (12 + a)), cterm (par 27 * ↑i) (par 27 * ↑j + par 28) (par 27) x (gc (12 + a) k) (gt (12 + a) k) (RN a)
  simp only [Gd,rho_rq] at G
  --> G : ∑ x ∈ range 4, w x * ∑ i_1 ∈ range 4, ∑ k ∈ range (gn (12 + i_1)), cterm (par 27 * ↑i) (par 27 * ↑j + par 28) (par 27) x (gc (12 + i_1) k) (gt (12 + i_1) k) (RN i_1) ≤ ∑ x ∈ range 4, ∑ x_1 ∈ range (gn (12 + x)), gc (12 + x) x_1 * rexp (-gt (12 + x) x_1 * rq (RN x) y)
  simp only [VP,GS,NP_rq,mul_zero,add_zero]
  --> ⊢ par 29 - PC 0 - ∑ a ∈ range 4, ∑ x ∈ range (gn (12 + a)), gc (12 + a) x * rexp (-gt (12 + a) x * rq (RN a) y) ≤ ∑ e ∈ range 4, w e * nEP (P e)
  linarith
lemma final (H : AH) (k1 : POK1=1) (k2 : POK2=1) (k3 : POK3=1) (k4 : POK4=1) (k5 : POK5=1) (u1 : UOK1=1) (u2 : UOK2=1) {a b : ℝ} (l : a≤par 29) (u : EUP<b) : Claim a ∧ ¬Claim b := by
  have L : ∀ e∈particles.energy '' {ψ | particles.IsState ψ}, a≤e := by
    rintro _ ⟨ψ,h,rfl⟩; /-> ψ : (Fin 14 → Space) → ℝ;  h : ψ ∈ {ψ | particles.IsState ψ}  ⊢ a ≤ particles.energy ψ -/ exact l.trans (lower k1 k2 k3 k4 k5 (net H) h)
  obtain ⟨ψ,h,e⟩ := upper u1 u2 u
  --> ψ : (Fin 14 → Space) → ℝ;  h : particles.IsState ψ;  e : particles.energy ψ < b
  exact ⟨le_csInf ⟨_,ψ,h,rfl⟩ L,not_le.2 (lt_of_le_of_lt (csInf_le ⟨a,L⟩ ⟨ψ,h,rfl⟩) e)⟩

end MNet
theorem main : Facts → Claim (-57.9804) ∧ ¬Claim (-53.6798) :=
  fun ⟨x,q,m,w,z,pw,pl,s1,s2,s3,s4,kp,n1,n2,n3,gx,gm,pm,pp,pf,k1,k2,k3,k4,k5,u1,u2,l,u,_⟩ =>
  final ⟨⟨x,q,m,w,z,pw,pl⟩,s1,s2,s3,s4,kp,n1,n2,n3,gx,gm,pm,pp,pf⟩ k1 k2 k3 k4 k5 u1 u2 (le_trans (by norm_num) l) (lt_of_lt_of_le u (by norm_num))
```
